# Ti¹³⁺: excitation energy: bounds proved in Lean

## Problem

I want rigorous lower and upper bounds on an excitation energy, in hartree, of the titanium ion Ti¹³⁺. It is the lowest energy among states with the symmetry ²P (total spin 1/2, total orbital angular momentum 1 and even parity), minus the lowest among states with the symmetry ²P° (total spin 1/2, total orbital angular momentum 1 and odd parity). The Hamiltonian is the nonrelativistic Coulomb one, with a fixed point nucleus.

## Result

The exact value is between 17.93841 and 18.80142. The bounds differ by 4.6% of the upper one.

## The claim in Lean 4

```lean
import Mathlib

open MeasureTheory

abbrev Space := EuclideanSpace ℝ (Fin 3)

/-- `N` quantum particles: their masses, their potential energy, and a condition on their wave function. -/
structure Particles (N : ℕ) where
  mass : Fin N → ℝ
  potential : (Fin N → Space) → ℝ
  Allowed : ((Fin N → Space) → ℝ) → Prop

def Particles.IsState {N : ℕ} (S : Particles N) (ψ : (Fin N → Space) → ℝ) : Prop :=
  ContDiff ℝ (⊤ : ℕ∞) ψ ∧ HasCompactSupport ψ ∧ S.Allowed ψ ∧ ∫ x, ψ x ^ 2 = 1

noncomputable def kinetic {N : ℕ} (mass : Fin N → ℝ) (ψ : (Fin N → Space) → ℝ)
    (x : Fin N → Space) : ℝ :=
  ∑ i, ∑ k, fderiv ℝ ψ x (Pi.single i (EuclideanSpace.single k 1)) ^ 2 / (2 * mass i)

noncomputable def Particles.energy {N : ℕ} (S : Particles N) (ψ : (Fin N → Space) → ℝ) : ℝ :=
  ∫ x, (kinetic S.mass ψ x + S.potential x * ψ x ^ 2)

noncomputable def Particles.groundEnergy {N : ℕ} (S : Particles N) : ℝ :=
  sInf (S.energy '' {ψ | S.IsState ψ})

/-- The Pauli principle for electrons, of which the first `up` have spin up and the rest spin down. -/
def Pauli {N : ℕ} (up : ℕ) (ψ : (Fin N → Space) → ℝ) : Prop :=
  ∀ i j : Fin N, i ≠ j → (i.val < up ↔ j.val < up) → ∀ x, ψ (x ∘ Equiv.swap i j) = -ψ x

/-- The Coulomb energy of electrons at `x`, among nuclei given as (charge, position). -/
noncomputable def coulomb {N : ℕ} (nuclei : List (ℝ × Space)) (x : Fin N → Space) : ℝ :=
  ∑ i, ((∑ j ∈ Finset.Iio i, 1 / ‖x i - x j‖) - (nuclei.map fun n => n.1 / ‖x i - n.2‖).sum)

/-- The Coulomb repulsion of the nuclei, with each pair counted once. -/
noncomputable def nuclearRepulsion : List (ℝ × Space) → ℝ
  | [] => 0
  | n :: rest => (rest.map fun m => n.1 * m.1 / ‖n.2 - m.2‖).sum + nuclearRepulsion rest

/-- `N` electrons, `up` of them with spin up, among fixed nuclei. -/
noncomputable def molecule (N up : ℕ) (nuclei : List (ℝ × Space)) : Particles N where
  mass _ := 1
  potential x := coulomb nuclei x + nuclearRepulsion nuclei
  Allowed := Pauli up

/-- The same particles, with a further condition on their wave function. -/
def Particles.restrict {N : ℕ} (S : Particles N) (P : ((Fin N → Space) → ℝ) → Prop) : Particles N :=
  { S with Allowed := fun ψ => S.Allowed ψ ∧ P ψ }

/-- The same particles, with `V` added to their potential energy. -/
def Particles.perturb {N : ℕ} (S : Particles N) (V : (Fin N → Space) → ℝ) : Particles N :=
  { S with potential := fun x => S.potential x + V x }

/-- The energy levels, by the min-max principle. They are counted from 0, with multiplicity. -/
noncomputable def Particles.level {N : ℕ} (S : Particles N) (k : ℕ) : ℝ :=
  sInf {E | ∃ ψ : Fin (k + 1) → (Fin N → Space) → ℝ, ∀ c : Fin (k + 1) → ℝ, ∑ a, c a ^ 2 = 1 →
    S.IsState (∑ a, c a • ψ a) ∧ S.energy (∑ a, c a • ψ a) ≤ E}

noncomputable def mean {N : ℕ} (f ψ : (Fin N → Space) → ℝ) : ℝ :=
  ∫ x, f x * ψ x ^ 2

/-- The value of `A` in the ground state, or its least value if there are several: the lower limit of
`A ψ` as the energy of `ψ` tends to the lowest. -/
noncomputable def Particles.groundValue {N : ℕ} (S : Particles N) (A : ((Fin N → Space) → ℝ) → ℝ) : ℝ :=
  sSup {a | ∃ ε > 0, ∀ ψ, S.IsState ψ → S.energy ψ ≤ S.groundEnergy + ε → a ≤ A ψ}

/-- Fock's condition that the spin can't be raised. With `Pauli up`, it makes the total spin exactly `up - N / 2`. -/
def PureSpin {N : ℕ} (up : ℕ) (ψ : (Fin N → Space) → ℝ) : Prop :=
  ∀ j : Fin N, up ≤ j.val → ∀ x, ψ x = ∑ i : Fin N with i.val < up, ψ (x ∘ Equiv.swap i j)

/-- Applying `g` to all the positions at once multiplies `ψ` by `s`. -/
def HasSign {N : ℕ} (g : Space → Space) (s : ℝ) (ψ : (Fin N → Space) → ℝ) : Prop :=
  ∀ x, ψ (g ∘ x) = s * ψ x

/-- The rate of change of `ψ` as all the positions turn from axis `a` towards axis `b`. -/
noncomputable def turn {N : ℕ} (a b : Fin 3) (ψ : (Fin N → Space) → ℝ) (x : Fin N → Space) : ℝ :=
  fderiv ℝ ψ x fun i => EuclideanSpace.single b (x i a) - EuclideanSpace.single a (x i b)

/-- `ψ` has the total orbital angular momentum `L`. -/
def HasOrbitalMomentum {N : ℕ} (L : ℕ) (ψ : (Fin N → Space) → ℝ) : Prop :=
  ∀ x, turn 0 1 (turn 0 1 ψ) x + turn 1 2 (turn 1 2 ψ) x + turn 2 0 (turn 2 0 ψ) x =
    -((L : ℝ) * (L + 1)) * ψ x

noncomputable def nuclei : List (ℝ × Space) :=
  [(22, !₂[0, 0, 0])]

noncomputable def reference : Particles 9 :=
  (molecule 9 5 nuclei).restrict fun ψ =>
    PureSpin 5 ψ ∧
    HasOrbitalMomentum 1 ψ ∧
    HasSign (fun r => -r) (-1) ψ

noncomputable def states : Particles 9 :=
  (molecule 9 5 nuclei).restrict fun ψ =>
    PureSpin 5 ψ ∧
    HasOrbitalMomentum 1 ψ ∧
    HasSign (fun r => -r) 1 ψ

noncomputable def quantity : ℝ :=
  states.groundEnergy - reference.groundEnergy

def Claim (bound : ℝ) : Prop :=
  bound ≤ quantity
```

## Numerical facts

These assertions were checked in ball arithmetic. The proof assumes them, as the proposition `Facts` about exact real numbers, with their definitions in the namespace `Numerics`. A body of `...` stands for an array in the certificate.

```python
bits = 128
def NL_() -> Nat: ...
NL = NL_()
def NB_() -> Nat: ...
NB = NB_()
def NSH_() -> Nat: ...
NSH = NSH_()
def NHP_() -> Nat: ...
NHP = NHP_()
def NRP_() -> Nat: ...
NRP = NRP_()
def NRP0_() -> Nat: ...
NRP0 = NRP0_()
def NRI_() -> Nat: ...
NRI = NRI_()
def NRI0_() -> Nat: ...
NRI0 = NRI0_()
def NKEY_() -> Nat: ...
NKEY = NKEY_()
def NQ_() -> Nat: ...
NQ = NQ_()
def NJ_() -> Nat: ...
NJ = NJ_()
def NTY_() -> Nat: ...
NTY = NTY_()
def NAL_() -> Nat: ...
NAL = NAL_()
def NBL_() -> Nat: ...
NBL = NBL_()
def NCH_() -> Nat: ...
NCH = NCH_()
def ML_() -> Nat: ...
ML = ML_()
def MH_() -> Nat: ...
MH = MH_()
def NX1_() -> Nat: ...
NX1 = NX1_()
def NX2_() -> Nat: ...
NX2 = NX2_()
def ND_() -> Nat: ...
ND = ND_()
def NDL_() -> Nat: ...
NDL = NDL_()
def NU_() -> Nat: ...
NU = NU_()
def NMX_() -> Nat: ...
NMX = NMX_()
def I0_() -> Nat: ...
I0 = I0_()
def hl(i0: Nat) -> Nat: ...
def nt(i0: Nat) -> Nat: ...
def he(i0: Nat, i1: Nat, i2: Nat) -> Nat: ...
def hp(i0: Nat, i1: Nat) -> Nat: ...
def hpa(i0: Nat) -> Nat: ...
def hpb(i0: Nat) -> Nat: ...
def nb(i0: Nat) -> Nat: ...
def ns(i0: Nat, i1: Nat) -> Nat: ...
def no(i0: Nat) -> Nat: ...
def om(i0: Nat, i1: Nat) -> Nat: ...
def on(i0: Nat, i1: Nat) -> Nat: ...
def oi(i0: Nat, i1: Nat, i2: Nat) -> Nat: ...
def sid(i0: Nat, i1: Nat, i2: Nat) -> Nat: ...
def su(i0: Nat) -> Nat: ...
def sl(i0: Nat) -> Nat: ...
def sn(i0: Nat) -> Nat: ...
def pid(i0: Nat, i1: Nat) -> Nat: ...
def pa(i0: Nat) -> Nat: ...
def pb(i0: Nat) -> Nat: ...
def ro(i0: Nat) -> Nat: ...
def rx(i0: Nat) -> Nat: ...
def rk(i0: Nat) -> Nat: ...
def hc(i0: Nat, i1: Nat) -> Real: ...
def lm(i0: Nat, i1: Nat, i2: Nat) -> Real: ...
def eb(i0: Nat, i1: Nat) -> Real: ...
def raw(i0: Nat, i1: Nat, i2: Nat, i3: Nat) -> Real: ...
def phi(i0: Nat, i1: Nat, i2: Nat) -> Real: ...
def bm(i0: Nat, i1: Nat, i2: Nat) -> Real: ...
def hr(i0: Nat, i1: Nat, i2: Nat) -> Real: ...
def MU_() -> Real: ...
MU = MU_()
def ETA_() -> Real: ...
ETA = ETA_()
def EPS_() -> Real: ...
EPS = EPS_()
def LAM_() -> Real: ...
LAM = LAM_()
def EL(i0: Nat) -> Real: ...
def EU(i0: Nat) -> Real: ...
def PEN_() -> Real: ...
PEN = PEN_()
def qn(i0: Nat) -> Nat: ...
def ql(i0: Nat, i1: Nat) -> Nat: ...
def ja(i0: Nat) -> Nat: ...
def jt(i0: Nat) -> Nat: ...
def ab(i0: Nat) -> Nat: ...
def tb(i0: Nat) -> Nat: ...
def nch(i0: Nat) -> Nat: ...
def c1(i0: Nat, i1: Nat) -> Nat: ...
def c2(i0: Nat, i1: Nat) -> Nat: ...
def xp(i0: Nat, i1: Nat) -> Nat: ...
def xq(i0: Nat, i1: Nat) -> Nat: ...
def kj(i0: Nat, i1: Nat, i2: Nat, i3: Nat) -> Nat: ...
def orb(i0: Nat, i1: Nat) -> Nat: ...
def kp(i0: Nat, i1: Nat, i2: Nat) -> Nat: ...
def key(i0: Nat, i1: Nat) -> Nat: ...
def lw0(i0: Nat, i1: Nat) -> Nat: ...
def l0(i0: Nat) -> Nat: ...
def ln(i0: Nat) -> Nat: ...
def li(i0: Nat, i1: Nat, i2: Nat) -> Nat: ...
def nbk(i0: Nat) -> Nat: ...
def b0(i0: Nat, i1: Nat) -> Nat: ...
def bn(i0: Nat, i1: Nat) -> Nat: ...
def kc(i0: Nat, i1: Nat) -> Nat: ...
def k1(i0: Nat, i1: Nat) -> Nat: ...
def k2(i0: Nat, i1: Nat, i2: Nat) -> Nat: ...
def GA(i0: Nat, i1: Nat, i2: Nat) -> Real: ...
def GR(i0: Nat, i1: Nat, i2: Nat) -> Real: ...
def Nd(i0: Nat, i1: Nat) -> Real: ...
def wr(i0: Nat, i1: Nat, i2: Nat) -> Real: ...
def rr(i0: Nat, i1: Nat, i2: Nat) -> Real: ...
def al(i0: Nat, i1: Nat) -> Real: ...
def be(i0: Nat, i1: Nat) -> Real: ...
def ew(i0: Nat) -> Real: ...
def fw(i0: Nat) -> Real: ...
def dc(i0: Nat, i1: Nat) -> Real: ...
def kk(i0: Nat, i1: Nat, i2: Nat, i3: Nat) -> Real: ...
def cz(i0: Nat) -> Real: ...
def ZH_() -> Nat: ...
ZH = ZH_()
def ZR0_() -> Nat: ...
ZR0 = ZR0_()
def ZR_() -> Nat: ...
ZR = ZR_()
def ZI_() -> Nat: ...
ZI = ZI_()
def ZM_() -> Nat: ...
ZM = ZM_()
def ZO_() -> Nat: ...
ZO = ZO_()
def eH(i0: Nat) -> Nat: ...
def dH(i0: Nat, i1: Nat) -> Nat: ...
def eR(i0: Nat) -> Nat: ...
def dR(i0: Nat, i1: Nat) -> Nat: ...
def eI(i0: Nat) -> Nat: ...
def dI(i0: Nat, i1: Nat) -> Nat: ...
def eM(i0: Nat) -> Nat: ...
def dM(i0: Nat, i1: Nat) -> Nat: ...
def eO(i0: Nat) -> Nat: ...
def dO(i0: Nat, i1: Nat) -> Nat: ...
def cO(i0: Nat) -> Nat: ...
def xo(i0: Nat, i1: Nat) -> Nat: ...
NH = NL*NL
M = no(2)
M2 = 2*M
def dl(a: Nat, b: Nat) -> Real: return 1 if a == b else 0
# ---- sparse index lists
@table(NKEY, NQ)
def mult(k: Nat, q: Nat) -> Nat: return sum(1 if ql(k,y) == q else 0 for y in range(qn(k)))
@table(NKEY)
def qtop(k: Nat) -> Nat: return sum((ql(k,y)+1) if y+1 == qn(k) else 0 for y in range(qn(k)))
assert all(ql(k,y) < qtop(k) for k in range(NKEY) for y in range(qn(k)))  # A_ql
def kok(k: Nat, n: Nat) -> Nat: return 1 if k < NKEY and qtop(k) <= n else 0
# ---- solid harmonics
@table(80)
def gm(n: Nat) -> Real: return 1 if n == 0 else 0 if n == 1 else (real(n)-1)/2*gm(n-2)
@table(80)
def gh(n: Nat) -> Real: return 0 if n == 0 else sqrt(pi) if n == 1 else 1 if n == 2 else (real(n)-2)/2*gh(n-2)
@table(40,40)
def ch(n: Nat, k: Nat) -> Real: return choose(n,k)
def E1(m: Nat, n: Nat, a: Nat, b: Nat, c: Nat) -> Real: return sum(hc(m,t)*hc(n,s)*(gm(he(m,t,0)+he(n,s,0)+a)*gm(he(m,t,1)+he(n,s,1)+b)*gm(he(m,t,2)+he(n,s,2)+c)) for t in range(nt(m)) for s in range(nt(n)))
@table(40,40)
def cg(n: Nat, a: Nat) -> Real: return ch(n,a)*gm(n-a)
def E2(m: Nat, n: Nat, a: Nat, b: Nat, c: Nat) -> Real: return sum(hc(m,t)*hc(n,s)*(cg(he(m,t,0)+he(n,s,0),a)*cg(he(m,t,1)+he(n,s,1),b)*cg(he(m,t,2)+he(n,s,2),c)) for t in range(nt(m)) for s in range(nt(n)))
assert all(hl(m) < NL and hl(m)*hl(m) <= m and m < hl(m)*hl(m)+(2*hl(m)+1) and 0 < E1(m,m,0,0,0) and all(he(m,t,0)+he(m,t,1)+he(m,t,2) == hl(m) for t in range(nt(m))) for m in range(NH))  # A_hl
assert all(l*l+i < NH and hl(l*l+i) == l for l in range(NL) for i in range(2*l+1))  # A_hi
assert all(m == n or E1(m,n,0,0,0) == 0 for m in range(NH) for n in range(NH))  # A_ho
def sh(m: Nat, t: Nat, a: Nat, d: Nat, b: Nat, e: Nat, x: Nat) -> Nat: return he(m,t,x) - (d if x == a else 0) + (e if x == b else 0)
def ism(m: Nat, t: Nat, a: Nat, d: Nat, b: Nat, e: Nat, x: Nat, y: Nat, z: Nat) -> Real: return 1 if sh(m,t,a,d,b,e,0) == x and sh(m,t,a,d,b,e,1) == y and sh(m,t,a,d,b,e,2) == z else 0
assert all(sum(hc(m,t)*(he(m,t,a)*(he(m,t,a)-1))*ism(m,t,a,2,0,0,x,y,z) for t in range(nt(m)) for a in range(3)) == 0 for m in range(NH) for x in range(NL+1) for y in range(NL+1) for z in range(NL+1))  # A_lap
@table(NH,NL+1,NL+1,NL+1)
def hd(m: Nat, x: Nat, y: Nat, z: Nat) -> Real: return sum(hc(m,t)*ism(m,t,0,0,0,0,x,y,z) for t in range(nt(m)))
assert all(sum(hc(m,t)*(he(m,t,(a+1)%3)*ism(m,t,(a+1)%3,1,a,1,x,y,z)-he(m,t,a)*ism(m,t,a,1,(a+1)%3,1,x,y,z)) for t in range(nt(m))) == sum(lm(a,m,n)*hd(n,x,y,z) for n in range(NH)) for m in range(NH) for a in range(3) for x in range(NL+1) for y in range(NL+1) for z in range(NL+1))  # A_turn
assert all(hl(m) == hl(n) or lm(a,m,n) == 0 for a in range(3) for m in range(NH) for n in range(NH))  # A_lm
@table(NH)
def hn(m: Nat) -> Real: return 1/sqrt(E1(m,m,0,0,0))
assert all((hpa(hp(m,n)) == m and hpb(hp(m,n)) == n) or (hpa(hp(m,n)) == n and hpb(hp(m,n)) == m) for m in range(NH) for n in range(NH))  # A_hp
def okN(a: Nat, b: Nat) -> Nat: return 1 if b <= a and (a+b)%2 == 0 else 0
@table(NHP)
def hN(x: Nat) -> Nat: return hl(hpa(x))+hl(hpb(x))
@table(NHP,NL,2*NL,2*NL)
def F1(x: Nat, j: Nat, a: Nat, b: Nat) -> Real: return hn(hpa(x))*hn(hpb(x))*E1(hpa(x),hpb(x),a,b,hN(x)-2*j-a-b) if a+b+2*j <= hN(x) else 0
@table(NHP,NL,2*NL,2*NL)
def F2(x: Nat, j: Nat, a: Nat, b: Nat) -> Real: return hn(hpa(x))*hn(hpb(x))*E2(hpa(x),hpb(x),a,b,hN(x)-2*j-a-b) if a+b+2*j <= hN(x) else 0
def AT_f(x: Nat, y: Nat, j: Nat) -> Real: return sum(F1(x,j+(hN(x)-hN(y))//2,a,b)*F2(y,j,a,b) for a in range(hN(y)-2*j+1) for b in range(hN(y)-2*j+1-a)) if okN(hN(x),hN(y)) == 1 and 2*j <= hN(y) else 0
@table(NHP,ZH,NL)
def AT_t(x: Nat, y: Nat, j: Nat) -> Real: return AT_f(x, dH(hN(x)%2,y), j)
def AT(x: Nat, y: Nat, j: Nat) -> Real: return AT_t(x, eH(y), j) if dH(hN(x)%2,eH(y)) == y else AT_f(x, y, j)
def ang(p: Nat, q: Nat, r: Nat, s: Nat, j: Nat) -> Real: return AT(hp(p,r),hp(q,s),j) if hl(q)+hl(s) <= hl(p)+hl(r) else AT(hp(q,s),hp(p,r),j)
def kn(a: Nat, b: Nat) -> Nat: return min(a,b)//2+1 if (a+b)%2 == 0 else 0
# ---- radial functions and orbitals
assert all(ns(2,l) <= nb(l) and all(0 < eb(l,b) for b in range(nb(l))) for l in range(NL))  # A_eb
sp = sqrt(pi)
def rm(l: Nat, k: Nat,  a: Real) -> Real: return sp**3*gh(2*l+k+1)/gh(2*l+3)*(1/sqrt(a))**(2*l+k+1)
@table(NL,7,NB,NB)
def RM(l: Nat, k: Nat, a: Nat, b: Nat) -> Real: return rm(l,k,eb(l,a)+eb(l,b))
@table(3,NL,NMX,NMX)
def S0(u: Nat, l: Nat, m: Nat, n: Nat) -> Real: return sum(raw(u,l,m,a)*raw(u,l,n,b)*RM(l,2,a,b) for a in range(ns(2,l)) for b in range(ns(2,l)))
@table(3,NL,NMX,NMX)
def GS(u: Nat, l: Nat, n: Nat, i: Nat) -> Real: return dl(n,i) - sum(sum(dl(n,a)*GS(u,l,k,b)*S0(u,l,a,b) for a in range(ns(u,l)) for b in range(ns(u,l)))/sum(GS(u,l,k,a)*GS(u,l,k,b)*S0(u,l,a,b) for a in range(ns(u,l)) for b in range(ns(u,l)))*GS(u,l,k,i) for k in range(n)) if n < ns(u,l) else 0
@table(3,NL,NMX)
def GN(u: Nat, l: Nat, n: Nat) -> Real: return sum(GS(u,l,n,a)*GS(u,l,n,b)*S0(u,l,a,b) for a in range(ns(u,l)) for b in range(ns(u,l)))
assert all(0 < GN(u,l,n) for u in range(3) for l in range(NL) for n in range(ns(u,l)))  # A_gn
@table(3,NL,NMX,NMX)
def cf(u: Nat, l: Nat, n: Nat, b: Nat) -> Real: return sum(GS(u,l,n,i)/sqrt(GN(u,l,n))*raw(u,l,i,b) for i in range(ns(u,l))) if n < ns(u,l) else 0
@table(3,M)
def ol(u: Nat, p: Nat) -> Nat: return hl(om(u,p))
@table(3,M)
def os(u: Nat, p: Nat) -> Nat: return sid(u,ol(u,p),on(u,p))
assert all(om(u,p) < NH and on(u,p) < ns(u,ol(u,p)) and oi(u,om(u,p),on(u,p)) == p for u in range(3) for p in range(no(u)))  # A_o
assert all(oi(u,m,n) < no(u) and om(u,oi(u,m,n)) == m and on(u,oi(u,m,n)) == n for u in range(3) for m in range(NH) for n in range(ns(u,hl(m))))  # A_oi
assert all(sid(u,l,n) < NSH and su(sid(u,l,n)) == u and sl(sid(u,l,n)) == l and sn(sid(u,l,n)) == n for u in range(3) for l in range(NL) for n in range(ns(u,l)))  # A_sid
assert all(su(m) != su(n) or (((pa(pid(m,n)) == m and pb(pid(m,n)) == n) or (pa(pid(m,n)) == n and pb(pid(m,n)) == m)) and all(rx(ro(pid(m,n))+j) == pid(m,n) and rk(ro(pid(m,n))+j) == j for j in range((sl(m)+sl(n))//2+1))) for m in range(NSH) for n in range(NSH))  # A_pid
# ---- one-electron integrals
def ac(l: Nat, k: Nat, b: Nat) -> Real: return -22 if k == 0 else eb(l,b)*(2*l+3)+9.68 if k == 1 else 0 if k == 2 else -2*eb(l,b)**2
@table(2,NL,NMX,NMX)
def hur(u: Nat, l: Nat, m: Nat, n: Nat) -> Real: return sum(cf(u,l,m,a)*(cf(u,l,n,b)*ac(l,k,b))*RM(l,1+k,a,b) for a in range(ns(2,l)) for k in range(4) for b in range(ns(2,l)))
def nf(l: Nat) -> Nat: return ns(2,l)+(4-l)
@table(3,NL,NMX+4,4,NB)
def co(f: Nat, l: Nat, n: Nat, k: Nat, b: Nat) -> Real: return (phi(l,n,b) if k == 1 else 0) if f == 0 else phi(l,n,b)*ac(l,k,b) if f == 1 else phi(l,n,b)*ac(l,k,b) - sum(bm(l,n,i)*(cf(2,l,i,b) if k == 1 and b < ns(2,l) else 0) for i in range(ns(2,l)))
@table(3,NL,NMX+4,4,NB)
def coh(f: Nat, l: Nat, n: Nat, k: Nat, a: Nat) -> Real: return sum(co(f,l,n,j,b)*RM(l,k+j,a,b) for j in range(4) for b in range(nb(l)))
def ipc(f: Nat, g: Nat, l: Nat, m: Nat, n: Nat) -> Real: return sum(co(f,l,m,k,a)*coh(g,l,n,k,a) for k in range(4) for a in range(nb(l)))
assert 9.68 < MU and 4 <= NL and 5 <= M and 0 < EPS and 0 <= ETA  # A_mu
assert all(psd(nf(l), lambda m, n: (2*bm(l,m,n) if n < ns(2,l) else 0) - ipc(0,1,l,m,n) - ipc(2,2,l,m,n)/(MU-9.68) - (hr(l,m,n) if m < ns(2,l) and n < ns(2,l) else 0) - (0.000001 if m == n and ns(2,l) <= m else 0)) for l in range(NL))  # A_one
def h1(p: Nat, q: Nat) -> Real: return hr(ol(2,p),on(2,p),on(2,q)) if p < M and q < M and om(2,p) == om(2,q) else 0
assert all(h1(p,q) == h1(q,p) for p in range(M) for q in range(M))  # A_hsym
# ---- two-electron integrals of 1/r (e=0) and r (e=1)
def mt0(e: Nat, n: Nat) -> Real: return 1/(2*real(n)+1) if e == 0 else -1/(2*real(n)-1)
@table(2,4*NL,NL)
def mt(e: Nat, n: Nat, j: Nat) -> Real: return sum(ch(j+e,i)*(-1)**i*mt0(e,n+i) for i in range(j+e+1))
def R0(e: Nat, m: Nat, n: Nat, j: Nat,  a: Real,  b: Real) -> Real:
    g = -(b/(a+b))
    s = sqrt(a*b/(a+b))
    return (2*s/sp if e == 0 else 1/(sp*s))*(sp**6*(a/(a+b))**(n-2*j)*(1/sqrt(a))**(m+(n-2*j)+3)*(1/sqrt(b))**(2*j+3))*sum(ch((m-n)//2,i)*g**i*mt(e,n-2*j+i,j) for i in range((m-n)//2+1))
@table(NRP)
def pN(x: Nat) -> Nat: return sl(pa(x))+sl(pb(x))
@table(NRP)
def pe(x: Nat) -> Real: return eb(sl(pa(x)),sn(pa(x)))+eb(sl(pb(x)),sn(pb(x)))
def T0_f(e: Nat, i: Nat, x: Nat) -> Real: return R0(e,pN(x),pN(rx(i)),rk(i),pe(x),pe(rx(i))) if okN(pN(x),pN(rx(i))) == 1 else 0
@table(2,NRI0,ZR0)
def T0_t(e: Nat, i: Nat, x: Nat) -> Real: return T0_f(e, i, dR(pN(rx(i))%2,x))
def T0(e: Nat, i: Nat, x: Nat) -> Real: return T0_t(e, i, eR(x)) if dR(pN(rx(i))%2,eR(x)) == x else T0_f(e, i, x)
@table(NSH,NMX)
def cs(s: Nat, b: Nat) -> Real: return cf(su(s),sl(s),sn(s),b)
def U1(e: Nat, i: Nat, s: Nat, t: Nat) -> Real: return sum(cs(s,a)*sum(cs(t,b)*T0(e,i,pid(sid(2,sl(s),a),sid(2,sl(t),b))) for b in range(ns(2,sl(t)))) for a in range(ns(2,sl(s))))
def T1_f(i: Nat, x: Nat) -> Real: return U1(su(pa(x))//2,i,pa(x),pb(x)) if okN(pN(x),pN(rx(i))) == 1 else 0
@table(NRI0,ZR)
def T1_t(i: Nat, x: Nat) -> Real: return T1_f(i, dR(pN(rx(i))%2,x))
def T1(i: Nat, x: Nat) -> Real: return T1_t(i, eR(x)) if dR(pN(rx(i))%2,eR(x)) == x else T1_f(i, x)
def U2(x: Nat, j: Nat, s: Nat, t: Nat) -> Real: return sum(cs(s,a)*sum(cs(t,b)*T1(ro(pid(sid(2,sl(s),a),sid(2,sl(t),b)))+j,x) for b in range(ns(2,sl(t)))) for a in range(ns(2,sl(s))))
def T2_f(x: Nat, i: Nat) -> Real: return U2(x,rk(i),pa(rx(i)),pb(rx(i))) if okN(pN(x),pN(rx(i))) == 1 and su(pa(x)) == su(pa(rx(i))) else 0
@table(NRP,ZI)
def T2_t(x: Nat, i: Nat) -> Real: return T2_f(x, dI(pN(x)%2,i))
def T2(x: Nat, i: Nat) -> Real: return T2_t(x, eI(i)) if dI(pN(x)%2,eI(i)) == i else T2_f(x, i)
def rad(p: Nat, q: Nat, r: Nat, s: Nat, j: Nat) -> Real: return T2(pid(p,r),ro(pid(q,s))+j) if sl(q)+sl(s) <= sl(p)+sl(r) else T2(pid(q,s),ro(pid(p,r))+j)
def eri(u: Nat, p: Nat, q: Nat, r: Nat, s: Nat) -> Real: return sum(ang(om(u,p),om(u,q),om(u,r),om(u,s),j)*rad(os(u,p),os(u,q),os(u,r),os(u,s),j) for j in range(kn(ol(u,p)+ol(u,r),ol(u,q)+ol(u,s))))
# ---- the minorant of the repulsion
assert all(jt(j) < NTY and ab(ja(j)) == tb(jt(j)) and all(c1(ab(ja(j)),c) < NL and c2(ab(ja(j)),c) < NL for c in range(nch(ab(ja(j))))) for j in range(NJ))  # A_j
@table(NAL,NH,NH)
def GB(a: Nat, m: Nat, n: Nat) -> Real: return sum(GA(a,m,n) if hl(m) == c1(ab(a),c) and hl(n) == c2(ab(a),c) else 0 for c in range(nch(ab(a))))
def G(j: Nat, p: Nat, q: Nat) -> Real: return GB(ja(j),om(2,p),om(2,q))*GR(jt(j),os(2,p),os(2,q))
def AY0(a: Nat, l: Nat, k: Nat, m: Nat, n: Nat, j: Nat) -> Real: return sum(0 if GA(a,l*l+x,k*k+y) == 0 else GA(a,l*l+x,k*k+y)*ang(m,n,l*l+x,k*k+y,j) for x in range(2*l+1) for y in range(2*k+1))
def AY_f(a: Nat, c: Nat, m: Nat, n: Nat, j: Nat) -> Real: return AY0(a,c1(ab(a),c),c2(ab(a),c),m,n,j) if c < nch(ab(a)) and j < kn(hl(m)+c1(ab(a),c),hl(n)+c2(ab(a),c)) else 0
@table(NAL,NCH,NH,ZM,NL)
def AY_t(a: Nat, c: Nat, m: Nat, n: Nat, j: Nat) -> Real: return AY_f(a, c, m, dM((hl(m)+c1(ab(a),c)+c2(ab(a),c))%2,n), j)
def AY(a: Nat, c: Nat, m: Nat, n: Nat, j: Nat) -> Real: return AY_t(a, c, m, eM(n), j) if dM((hl(m)+c1(ab(a),c)+c2(ab(a),c))%2,eM(n)) == n else AY_f(a, c, m, n, j)
def AA0(a: Nat, c: Nat, b: Nat, l: Nat, k: Nat, j: Nat) -> Real: return sum(GA(b,l*l+x,k*k+y)*AY(a,c,l*l+x,k*k+y,j) for x in range(2*l+1) for y in range(2*k+1))
def kc2(a: Nat, c: Nat, b: Nat, d: Nat) -> Nat: return kn(c1(b,d)+c1(a,c),c2(b,d)+c2(a,c))
@table(NAL,NAL,NCH,NCH,NL)
def AA(a: Nat, b: Nat, c: Nat, d: Nat, j: Nat) -> Real: return AA0(a,c,b,c1(ab(b),d),c2(ab(b),d),j) if c < nch(ab(a)) and d < nch(ab(b)) and j < kc2(ab(a),c,ab(b),d) else 0
def X0(t: Nat, l: Nat, k: Nat, p: Nat, q: Nat, j: Nat) -> Real: return sum(GR(t,sid(2,l,x),sid(2,k,y))*rad(p,q,sid(2,l,x),sid(2,k,y),j) for x in range(ns(2,l)) for y in range(ns(2,k)))
def err(t: Nat) -> Real:
    @table(nch(tb(t)),NL,NL,NL,NMX,NMX)
    def X(c: Nat, j: Nat, l: Nat, k: Nat, x: Nat, y: Nat) -> Real: return X0(t,c1(tb(t),c),c2(tb(t),c),sid(2,l,x),sid(2,k,y),j) if x < ns(2,l) and y < ns(2,k) and j < kn(l+c1(tb(t),c),k+c2(tb(t),c)) else 0
    @table(NTY,nch(tb(t)),NCH,NL)
    def XX(s: Nat, c: Nat, d: Nat, j: Nat) -> Real: return sum(GR(s,sid(2,c1(tb(s),d),x),sid(2,c2(tb(s),d),y))*X(c,j,c1(tb(s),d),c2(tb(s),d),x,y) for x in range(ns(2,c1(tb(s),d))) for y in range(ns(2,c2(tb(s),d)))) if d < nch(tb(s)) and j < kc2(tb(t),c,tb(s),d) else 0
    def n11(a: Nat, b: Nat) -> Real: return sum(AA(ja(a),ja(b),c,d,j)*XX(jt(b),c,d,j) for d in range(nch(tb(jt(b)))) for c in range(nch(tb(t))) for j in range(kc2(tb(t),c,tb(jt(b)),d)))
    def n12(a: Nat, p: Nat, q: Nat) -> Real: return sum(AY(ja(a),c,om(2,p),om(2,q),j)*X(c,j,ol(2,p),ol(2,q),on(2,p),on(2,q)) for c in range(nch(tb(t))) for j in range(kn(ol(2,p)+c1(tb(t),c),ol(2,q)+c2(tb(t),c))))
    return sum(sum((n11(a,b)-dl(a,b))**2 for b in range(NJ)) + sum((n12(a,xp(1,x),xq(1,x))-Nd(a,x))**2 for x in range(NX2)) if jt(a) == t else 0 for a in range(NJ))
assert show(sum(err(t) for t in range(NTY))) <= EPS**2  # A_err
def nx(e: Nat) -> Nat: return NX1 if e == 0 else NX2
@table(2,M,M)
def mx(e: Nat, p: Nat, q: Nat) -> Nat: return sum(1 if xp(e,x) == p and xq(e,x) == q else 0 for x in range(nx(e)))
assert all(xp(e,x) < M and xq(e,x) < M for e in range(2) for x in range(nx(e)))  # A_x
def lw(u: Nat, p: Nat) -> Nat: return lw0(u,p) if p < M else 17
assert all((p < 5 or 10 <= lw(u,p)) and all((16 < lw(u,p)+lw(u,q) and (5 <= p or 5 <= q)) or mx(0,p,q) == 1 for q in range(M)) for u in range(2) for p in range(M))  # A_lw
def ws(c: Nat, p: Nat, q: Nat) -> Real: return wr(c,os(2,p),os(2,q)) if 5 <= p and 5 <= q and om(2,p) == om(2,q) else 0
def rs(c: Nat, p: Nat, q: Nat) -> Real: return rr(c,os(2,p),os(2,q)) if 5 <= p and 5 <= q and om(2,p) == om(2,q) else 0
assert all((mx(1,c,p) == 1 and mx(1,p,c) == 1) or ws(min(c,2),p,q) == 0 for c in range(5) for p in range(M) for q in range(M))  # A_ws
def rK(p: Nat, q: Nat, r: Nat, s: Nat) -> Real: return (rs(min(p,2),q,s) if p == r and p < 5 else 0) + (rs(min(q,2),p,r) if q == s and q < 5 else 0)
@table(NX1,NJ)
def G1(x: Nat, j: Nat) -> Real: return G(j,xp(0,x),xq(0,x))
def P11(x: Nat, y: Nat) -> Real: return ETA*dl(x,y) - 2*EPS*sum(G1(x,j)*G1(y,j) for j in range(NJ))
def P12(x: Nat, y: Nat) -> Real: return 2*((1 if xp(1,y) == xp(0,x) and xq(1,y) == xq(0,x) else 0) - sum(G1(x,j)*Nd(j,y) for j in range(NJ)))
def P22(x: Nat, y: Nat) -> Real: return rK(xp(1,x),xq(1,x),xp(1,y),xq(1,y)) - eri(2,xp(1,x),xq(1,x),xp(1,y),xq(1,y)) - EPS*dl(x,y)
assert psd(NX1+NX2, lambda x, y: (P11(x,y) if y < NX1 else P12(x,y-NX1)) if x < NX1 else (0 if y < NX1 else P22(x-NX1,y-NX1)))  # A_two
@table(3,M,M)
def rw(c: Nat, p: Nat, q: Nat) -> Real: return sum(rs(c,p,r)*ws(c,r,q) for r in range(M))
@table(3,M,M)
def we(c: Nat, p: Nat, q: Nat) -> Real: return 2*ws(c,p,q) - sum(ws(c,r,p)*rw(c,r,q) for r in range(M))
assert all(kok(kj(r,s,p,q),NJ) == 1 and all(mult(kj(r,s,p,q),j) == 1 or GB(ja(j),r,s) == 0 or GB(ja(j),p,q) == 0 for j in range(NJ)) for r in range(MH) for s in range(MH) for p in range(NH) for q in range(NH))  # A_kj
@table(ML,ML,NJ)
def GL(r: Nat, s: Nat, j: Nat) -> Real: return G(j,r,s)
def Wm0(k: Nat, r: Nat, s: Nat, p: Nat, q: Nat) -> Real: return sum(GL(r,s,ql(k,y))*G(ql(k,y),p,q) for y in range(qn(k)))
def Wm(r: Nat, s: Nat, p: Nat, q: Nat) -> Real: return Wm0(kj(om(2,r),om(2,s),om(2,p),om(2,q)),r,s,p,q) if om(2,r) < MH and om(2,s) < MH else sum(G(j,r,s)*G(j,p,q) for j in range(NJ))
def Ws(r: Nat, s: Nat, p: Nat, q: Nat) -> Real: return (Wm(r,s,p,q)+Wm(s,r,q,p))/2
def Wsp(r: Nat, s: Nat, p: Nat, q: Nat) -> Real: return (3 if p == s and q == r else 0) + (1 if p == r and q == s else 0)
def WL_f(r: Nat, s: Nat, p: Nat, q: Nat) -> Real: return Ws(r,s,p,q) + ((h1(p,r) if q == s else 0) + (h1(q,s) if p == r else 0))/8 - LAM*Wsp(r,s,p,q)
@table(5,ML,M,ZO)
def WL_t(r: Nat, s: Nat, p: Nat, q: Nat) -> Real: return WL_f(r, s, p, dO(xo(xo(cO(r),cO(s)),cO(p)),q))
def WL(r: Nat, s: Nat, p: Nat, q: Nat) -> Real: return WL_t(r, s, p, eO(q)) if dO(xo(xo(cO(r),cO(s)),cO(p)),eO(q)) == q else WL_f(r, s, p, q)
@table(5,5,M,M)
def WC(r: Nat, s: Nat, p: Nat, q: Nat) -> Real: return Ws(r,s,p,q)
# ---- two-body operators on determinants. Kind 0: energy, 1: orbital momentum, 2: spin
def hu(u: Nat, p: Nat, q: Nat) -> Real: return hur(u,ol(u,p),on(u,p),on(u,q)) if om(u,p) == om(u,q) else 0
def lo(u: Nat, a: Nat, r: Nat, p: Nat) -> Real: return lm(a,om(u,r),om(u,p)) if on(u,r) == on(u,p) else 0
@table(3,M,M)
def l2(u: Nat, r: Nat, p: Nat) -> Real: return sum(lo(u,a,r,s)*lo(u,a,s,p) for a in range(3) for s in range(no(u)))
def Wo(u: Nat, r: Nat, s: Nat, p: Nat, q: Nat) -> Real: return (18*sum(lm(a,om(u,r),om(u,p))*lm(a,om(u,s),om(u,q)) for a in range(3)) if on(u,r) == on(u,p) and on(u,s) == on(u,q) else 0) + ((9*((l2(u,r,p) if q == s else 0) + (l2(u,s,q) if p == r else 0))/8 + ((1/2 if u < 2 else 0) if p == r and q == s else 0)) if p == r or q == s else 0)
def WU(u: Nat, r: Nat, s: Nat, p: Nat, q: Nat) -> Real: return eri(u,p,q,r,s) + ((hu(u,p,r) if q == s else 0) + (hu(u,q,s) if p == r else 0))/8 - ((EU(u)+9*9.68)/36 if p == r and q == s else 0)
def Wk(u: Nat, k: Nat, r: Nat, s: Nat, p: Nat, q: Nat) -> Real: return (WL(r,s,p,q) if u == 2 else WU(u,r,s,p,q)) if k == 0 else Wo(u,r,s,p,q) if k == 1 else Wsp(r,s,p,q) if k == 2 else WC(r,s,p,q)
def wa(u: Nat, k: Nat, r: Nat, s: Nat, p: Nat, q: Nat) -> Real: return (Wk(u,k,r//2,s//2,p//2,q//2) if r%2 == p%2 and s%2 == q%2 else 0) - (Wk(u,k,r//2,s//2,q//2,p//2) if r%2 == q%2 and s%2 == p%2 else 0)
# ---- the bound outside the model space
def bit(i: Nat, K: Nat) -> Nat: return K//2**i%2
def sgn(n: Nat) -> Real: return 1 if n%2 == 0 else -1
def cbm(i: Nat, K: Nat) -> Nat: return sum(bit(j,K) for j in range(i))
def up(i: Nat, K: Nat) -> Nat: return K if bit(i,K) == 1 else K+2**i
def dw(i: Nat, K: Nat) -> Nat: return K-2**i if bit(i,K) == 1 else K
def sa(i: Nat, K: Nat) -> Real: return 0 if bit(i,K) == 1 else sgn(cbm(i,K))
def sc(i: Nat, K: Nat) -> Real: return sgn(cbm(i,K)) if bit(i,K) == 1 else 0
def sn2(m: Nat, K: Nat) -> Real: return sa(m%10,K)*sa(m//10,up(m%10,K))
def tg2(m: Nat, K: Nat) -> Nat: return up(m//10,up(m%10,K))
def nm(f: Nat) -> Nat: return 1010 if f == 0 else 100
@table(2,1024,1010)
def ms(f: Nat, K: Nat, m: Nat) -> Real: return (sa(m,K) if m < 10 else sc((m-10)//100,K)*sn2((m-10)%100,dw((m-10)//100,K))) if f == 0 else sn2(m%100,K)
@table(2,1024,1010)
def tg(f: Nat, K: Nat, m: Nat) -> Nat: return (up(m,K) if m < 10 else tg2((m-10)%100,dw((m-10)//100,K))) if f == 0 else tg2(m%100,K)
def hs(p: Nat, q: Nat) -> Real: return h1(p//2,q//2) if p%2 == q%2 else 0
def wc(m: Nat, p: Nat, q: Nat) -> Real: return wa(2,3,m//10,m%10,p,q) if m//10 < m%10 else 0
@table(1010,M2-10)
def cx(m: Nat, a: Nat) -> Real: return hs(10+a,m) if m < 10 else -wc((m-10)%100,(m-10)//100,10+a)
@table(1010,M2-10)
def cxe(m: Nat, a: Nat) -> Real: return cx(m,a)/ew(10+a)
@table(1010,1010)
def Gx(m: Nat, n: Nat) -> Real: return sum(cxe(m,a)*cx(n,a) for a in range(M2-10))
assert all(kok(kc(m,p),M2) == 1 and all(mult(kc(m,p),q) == 1 or wc(m,p,q) == 0 for q in range(M2)) for m in range(100) for p in range(M2))  # A_kc
def gt(m: Nat, n: Nat, p: Nat, q: Nat) -> Real: return wc(m,p,q)*wc(n,p,q)/(fw(p)+fw(q)) if 10 <= p and p < q else 0
@table(100,100)
def Gt(m: Nat, n: Nat) -> Real: return sum(gt(m,n,p,ql(kc(m,p),y)) for p in range(M2) for y in range(qn(kc(m,p))))
def GG(f: Nat, v: Nat, K: Nat, m: Nat, n: Nat) -> Real: return (hs(m,n) if m < 10 and n < 10 else 0) - al(K,v)*Gx(m,n) if f == 0 else (wc(n,m//10,m%10) if m//10 < m%10 else 0) - be(K,v)*Gt(m,n)
def mz(f: Nat, K: Nat, S: Nat, m: Nat) -> Real: return ms(f,K,m) if tg(f,K,m) == S else 0
assert all(kok(k1(f,S),1024) == 1 and all(kok(k2(f,K,S),nm(f)) == 1 and all(tg(f,K,m) != S or (mult(k1(f,S),K) == 1 and mult(k2(f,K,S),m) == 1) or ms(f,K,m) == 0 for m in range(nm(f))) for K in range(1024)) for S in range(1024) for f in range(2))  # A_k
def cm2(f: Nat, v: Nat, K: Nat, S: Nat, m: Nat) -> Real: return sum(mz(f,K,S,ql(k2(f,K,S),y))*GG(f,v,K,m,ql(k2(f,K,S),y)) for y in range(qn(k2(f,K,S))))
def cm1(f: Nat, v: Nat, K: Nat, S: Nat, T: Nat) -> Real: return 0 if qn(k2(f,K,T)) == 0 else sum(mz(f,K,S,ql(k2(f,K,S),y))*cm2(f,v,K,T,ql(k2(f,K,S),y)) for y in range(qn(k2(f,K,S))))
def cm(f: Nat, v: Nat, S: Nat, T: Nat) -> Real: return sum(cm1(f,v,ql(k1(f,S),y),S,T) for y in range(qn(k1(f,S))))
assert all(psd(1024, lambda S, T: cm(0,v,S,T)+cm(1,v,S,T)-(dc(S,v) if S == T else 0)) for v in range(10))  # A_core
assert all(0 < al(K,v) and 0 < be(K,v) for K in range(1024) for v in range(10)) and all(0 < ew(p) and 0 < fw(p) for p in range(M2))  # A_pos
def wes(c: Nat, p: Nat, q: Nat) -> Real: return we(c,p//2,q//2) if p%2 == q%2 else 0
assert all(psd(M2-10, lambda p, q: hs(10+p,10+q)+a*wes(0,10+p,10+q)+b*wes(1,10+p,10+q)+c*wes(2,10+p,10+q)-(kk(a,b,c,10+p) if p == q else 0)) for a in range(3) for b in range(3) for c in range(7))  # A_virt
def kkm(K: Nat, p: Nat) -> Real: return kk(bit(0,K)+bit(1,K),bit(2,K)+bit(3,K),bit(4,K)+bit(5,K)+bit(6,K)+bit(7,K)+bit(8,K)+bit(9,K),p)
@table(1024,10,M2)
def kv(K: Nat, v: Nat, p: Nat) -> Real: return kkm(K,p) - ew(p)/al(K,v-1) - (real(v)-1)*fw(p)/be(K,v-2) if 10 <= p and p < M2 else 0
@table(2)
def EE(u: Nat) -> Real: return EL(u)+9*MU+72*ETA
@table(2,1024)
def lwm(u: Nat, K: Nat) -> Nat: return sum(bit(i,K)*lw(u,i//2) for i in range(10))
assert all(9 < cbm(10,K)+v or all(p < 10 or (cbm(10,K)+v == 9 and v <= 1 and lwm(u,K)+v*lw(u,p//2) <= 16) or EE(u)+0.01 <= dc(K,v)+v*kv(K,v,p) for p in range(M2)) for K in range(1024) for u in range(2) for v in range(10))  # A_gap
# ---- determinants
def mem0(I: Nat, p: Nat) -> Nat: return sum(1 if orb(I,i) == p else 0 for i in range(9))
@table(NDL,M2)
def mem1(I: Nat, p: Nat) -> Nat: return mem0(I,p)
@table(ND,NU)
def mem2(I: Nat, p: Nat) -> Nat: return mem0(I,p)
def mem(I: Nat, p: Nat) -> Nat: return mem1(I,p) if I < NDL else mem2(I,p)
def mA(I: Nat, r: Nat, s: Nat, p: Nat) -> Nat: return 0 if p == r or p == s else mem(I,p)
@table(ND,M2)
def cb0(I: Nat, p: Nat) -> Nat: return sum(1 if orb(I,i) < p else 0 for i in range(9))
def cbA(I: Nat, r: Nat, s: Nat, p: Nat) -> Nat: return cb0(I,p) - (1 if r < p else 0) - (1 if s < p else 0)
def xx(u: Nat, k: Nat, I: Nat, r: Nat, s: Nat, p: Nat, q: Nat) -> Real: return 0 if mA(I,r,s,p) != 0 or mA(I,r,s,q) != 0 or p == q else (wa(u,k,r,s,p,q) if (cbA(I,r,s,r)+cbA(I,r,s,s)+cbA(I,r,s,p)+cbA(I,r,s,q)+(1 if q < p else 0))%2 == 0 else -wa(u,k,r,s,p,q))
def dif(J: Nat, I: Nat) -> Nat: return sum(1 if mem(I,orb(J,i)) == 0 else 0 for i in range(9))
def dC(J: Nat, a: Nat, b: Nat, I: Nat, r: Nat, s: Nat) -> Nat: return sum(1 if orb(J,i) != a and orb(J,i) != b and mA(I,r,s,orb(J,i)) == 0 else 0 for i in range(9))
def dS(J: Nat, a: Nat, b: Nat, I: Nat, r: Nat, s: Nat, t: Nat) -> Nat: return sum(orb(J,i) if orb(J,i) != a and orb(J,i) != b and mA(I,r,s,orb(J,i)) == 0 and t <= 2*orb(J,i) else 0 for i in range(9))
def x2(u: Nat, k: Nat, I: Nat, r: Nat, s: Nat, J: Nat, a: Nat, b: Nat) -> Real:
    t = dS(J,a,b,I,r,s,0)
    q = dS(J,a,b,I,r,s,t)
    return xx(u,k,I,r,s,t-q,q)
def Hel(u: Nat, k: Nat, J: Nat, I: Nat) -> Real: return 0 if 2 < dif(I,J) else sum(x2(u,k,I,orb(I,i),orb(I,j),J,2*no(u),2*no(u)) if dC(I,orb(I,i),orb(I,j),J,2*no(u),2*no(u)) == 0 else 0 for j in range(9) for i in range(j))
def bt(p: Nat) -> Nat: return 2**p if p < 10 else 0
def vt(p: Nat) -> Nat: return 1 if 10 <= p and p < M2 else 0
def af0(f: Nat, p: Nat) -> Nat: return lw(f,p//2) if f < 2 else bt(p) if f == 2 else vt(p)
@table(4,M2)
def af(f: Nat, p: Nat) -> Nat: return af0(f,p)
@table(NDL,4)
def aI(I: Nat, f: Nat) -> Nat: return sum(af(f,orb(I,i)) for i in range(9))
def aK(f: Nat, I: Nat, r: Nat, s: Nat, p: Nat, q: Nat) -> Nat: return aI(I,f)-af(f,r)-af(f,s)+af(f,p)+af(f,q)
def og1(w: Nat, K: Nat, v: Nat, I: Nat, r: Nat, s: Nat, p: Nat, q: Nat) -> Real: return max(dc(K,v)+(kv(K,v,p)+(kv(K,v,q)+((kv(K,v,orb(I,8)) if orb(I,8) != r and orb(I,8) != s else 0) if orb(I,7) < 10 else sum(kv(K,v,orb(I,i)) if orb(I,i) != r and orb(I,i) != s else 0 for i in range(9)))))-EE(w),0.01)
def og(w: Nat, I: Nat, r: Nat, s: Nat, p: Nat, q: Nat,  z: Real) -> Real: return 0 if mA(I,r,s,p) != 0 or mA(I,r,s,q) != 0 or p == q else z if w == 2 else 0 if aK(w,I,r,s,p,q) <= 16 else z/og1(w,aK(2,I,r,s,p,q),aK(3,I,r,s,p,q),I,r,s,p,q)
def t1(u: Nat, k: Nat, w: Nat, I: Nat, r: Nat, s: Nat, J: Nat, a: Nat, b: Nat, p: Nat, o: Nat, q: Nat) -> Real: return og(w,I,r,s,p,q,xx(u,k,I,r,s,p,q)*xx(u,k,J,a,b,o,q))
def row(u: Nat, k: Nat, w: Nat, I: Nat, r: Nat, s: Nat, J: Nat, a: Nat, b: Nat, p: Nat, o: Nat, n: Nat) -> Real:
    e = key(kp(3*u+k,r,s),p)
    f = key(kp(3*u+k,a,b),o)
    return sum(t1(u,k,w,I,r,s,J,a,b,p,o,ql(e,y)) if ql(e,y) < n and mult(f,ql(e,y)) == 1 else 0 for y in range(qn(e)))
def t2(u: Nat, k: Nat, w: Nat, I: Nat, r: Nat, s: Nat, J: Nat, a: Nat, b: Nat) -> Real:
    t = dS(J,a,b,I,r,s,0)
    q = dS(J,a,b,I,r,s,t)
    return og(w,I,r,s,t-q,q,xx(u,k,I,r,s,t-q,q)*x2(u,k,J,a,b,I,r,s))
def TT(u: Nat, k: Nat, w: Nat, I: Nat, r: Nat, s: Nat, J: Nat, a: Nat, b: Nat) -> Real:
    d = dC(J,a,b,I,r,s)
    return sum(row(u,k,w,I,r,s,J,a,b,p,p,p) for p in range(2*no(u))) if d == 0 else row(u,k,w,I,r,s,J,a,b,dS(J,a,b,I,r,s,0),dS(I,r,s,J,a,b,0),2*no(u)) if d == 1 else t2(u,k,w,I,r,s,J,a,b) if d == 2 else 0
def NN(u: Nat, k: Nat, w: Nat, I: Nat, J: Nat) -> Real: return sum(TT(u,k,w,I,orb(I,i),orb(I,j),J,orb(J,a),orb(J,b)) for j in range(9) for i in range(j) for b in range(9) for a in range(b))
def bad(u: Nat, k: Nat, I: Nat) -> Nat: return sum((0 if orb(I,j) < 2*no(u) and orb(I,j) < NU else 1) + sum(0 if orb(I,i) < orb(I,j) and kp(3*u+k,orb(I,i),orb(I,j)) != 0 else 1 for i in range(j)) for j in range(9))
assert all(kp(3*u+k,r,s) == 0 or all(kok(key(kp(3*u+k,r,s),p),2*no(u)) == 1 and all(mult(key(kp(3*u+k,r,s),p),q) == 1 or wa(u,k,r,s,p,q) == 0 for q in range(2*no(u))) for p in range(2*no(u))) for u in range(3) for k in range(3) for r in range(NU) for s in range(NU))  # A_key
def inS(K: Nat, v: Nat, p: Nat) -> Nat: return bit(p,K) if p < 10 else (1 if p == v else 0)
def pf(p: Nat) -> Nat: return ol(2,p//2)
assert all(cbm(10,K)+(0 if v < 10 else 1) != 9 or 16 < lwm(u,K)+(0 if v < 10 else lw(u,v//2)) or sum(bit(i,K)*(i%2) for i in range(10))+(0 if v < 10 else v%2) != 4 or (sum(bit(i,K)*pf(i) for i in range(10))+(0 if v < 10 else pf(v)))%2 == u or (li(u,K,v) < ln(u) and all(inS(K,v,orb(l0(u)+li(u,K,v),i)) == 1 for i in range(9))) for K in range(1024) for v in range(M2) for u in range(2))  # A_list
assert all(bad(2,0,l0(u)+i) == 0 and all(dif(l0(u)+i,l0(u)+j) != 0 for j in range(i)) for u in range(2) for i in range(ln(u)))  # A_low
assert 5 < M and bad(2,1,I0) == 0 and sum(orb(I0,i)%2 for i in range(9)) == 4 and NN(2,1,2,I0,I0) == 0  # A_i0
assert all(psd(ln(u), lambda i, j: Hel(2,0,l0(u)+i,l0(u)+j) + ((PEN if l0(u)+i == I0 else 0) - EE(u) if i == j else 0) - (2*NN(2,0,u,l0(u)+i,l0(u)+j) if j < i else NN(2,0,u,l0(u)+i,l0(u)+j) if i == j else 0)) for u in range(2))  # A_schur
# ---- the trial functions
def spn(I: Nat) -> Nat: return sum(orb(I,i)%2 for i in range(9))
assert all(bad(u,1,b0(u,b)+i) == 0 and bad(u,2,b0(u,b)+i) == 0 and spn(b0(u,b)+i) == 4 and sum(ol(u,orb(b0(u,b)+i,j)//2) for j in range(9))%2 == 1-u and all(dif(b0(u,b)+i,b0(u,b)+j) != 0 for j in range(i)) for u in range(2) for b in range(nbk(u)) for i in range(bn(u,b)))  # A_det
assert all(sum(Hel(u,k+1,b0(u,b)+j,b0(u,b)+i)**2 for j in range(bn(u,b))) == NN(u,k+1,2,b0(u,b)+i,b0(u,b)+i) and sum(cz(b0(u,b)+j)*Hel(u,k+1,b0(u,b)+i,b0(u,b)+j) for j in range(bn(u,b))) == 0 for u in range(2) for k in range(2) for b in range(nbk(u)) for i in range(bn(u,b)))  # A_sym
@table(2,ND)
def cn(u: Nat, I: Nat) -> Real: return cz(I)*prod(1/hn(om(u,orb(I,i)//2)) for i in range(9))
def hrow(u: Nat, J: Nat) -> Real: return sum(0 if sum(3-dif(b0(u,b)+i,J) for i in range(bn(u,b))) == 0 else sum(cn(u,b0(u,b)+i)*Hel(u,0,J,b0(u,b)+i) for i in range(bn(u,b))) for b in range(nbk(u)))
assert all(show(sum(cn(u,b0(u,b)+i)*hrow(u,b0(u,b)+i) for b in range(nbk(u)) for i in range(bn(u,b)))) < 0 for u in range(2))  # A_up
assert 17.93841 <= EL(1)-EU(0) and EU(1)-EL(0) < 18.80142  # A_fin
```

The certificate's arrays, by value or by size: NL_ = 9; NB_ = 103; NSH_ = 137; NHP_ = 3321; NRP_ = 4242; NRP0_ = 3486; NRI_ = 15029; NRI0_ = 13177; NMX_ = 15; hl: 81; nt: 81; he: 81 × 15 × 3; hc: 81 × 15; hp: 81 × 81; hpa: 3321; hpb: 3321; nb = [103, 67, 52, 43, 50, 50, 48, 43, 41]; ns = [[7, 6, 5, 4, 3, 2, 0, 0, 0], [8, 7, 5, 4, 3, 0, 0, 0, 0], [15, 13, 12, 11, 8, 8, 7, 5, 4]]; no = [127, 109, 585]; om: 3 × 585; on: 3 × 585; oi: 3 × 81 × 15; sid: 3 × 9 × 15; su: 137; sl: 137; sn: 137; pid: 137 × 137; pa: 4242; pb: 4242; ro: 4242; rx: 15029; rk: 15029; lm: 3 × 81 × 81; eb: 9 × 103; raw: 3 × 9 × 15 × 15; phi: 9 × 19 × 103; bm: 9 × 19 × 15; hr: 9 × 15 × 15; MU_ = 10.98; ETA_ = 4e-06; EPS_ = 1e-07; LAM_ = 0.03333333333333333; EL = [-762.6209692882101, -744.2773449172469]; EU = [-762.2157654485609, -743.8195513674589]; PEN_ = 1000.0; NJ_ = 595; NTY_ = 145; NAL_ = 40; NBL_ = 8; NCH_ = 22; ML_ = 62; MH_ = 16; NX1_ = 595; NX2_ = 2580; ja: 595; jt: 595; ab: 40; tb: 145; nch = [9, 8, 16, 22, 14, 7, 10, 9]; c1: 8 × 22; c2: 8 × 22; xp: 2 × 2580; xq: 2 × 2580; kj: 16 × 16 × 81 × 81; GA: 40 × 81 × 81; GR: 145 × 83 × 83; Nd: 595 × 2580; wr: 3 × 83 × 83; rr: 3 × 83 × 83; NKEY_ = 8791; NQ_ = 1170; qn: 8791; ql: 8791 × 103; ND_ = 68050; NDL_ = 948; NU_ = 254; I0_ = 946; orb: 68050 × 9; kp: 9 × 254 × 254; key: 21342 × 1170; ….

The calls to `show` printed:

```text
[9.395792886336524541323677e-16 +/- 1.20e-34]
[-7.042836861073453197156870e-5 +/- 2.08e-30]
[-4.967813173382855706132423e-5 +/- 4.63e-30]
```

## Proof

Comments that start with `-->` or `/->` are Lean's own output: what is new in the first goal and its hypotheses before the next tactic, apart from very long entries. In them, … is a subterm that hasn't changed since that goal or hypothesis was last shown.

```lean
-- Left out here: 43 repetitive declarations (A_ql, A_hl, A_hi, …, ae0).
noncomputable section
open MeasureTheory Finset
lemma ic0 {f g : Space → ℝ} (h : ∀ x, x ≠ 0 → f x = g x) : ∫ x, f x = ∫ x, g x := integral_congr_ae (ae0.mono h)
lemma icg {α} [MeasurableSpace α] {μ : Measure α} {f g : α → ℝ} (h : ∀ x, f x = g x) : ∫ x, f x ∂μ = ∫ x, g x ∂μ := by simp_rw [h]
structure HI {α} [MeasureSpace α] (f : α → ℝ) (v : ℝ) : Prop where
  i : Integrable f
  e : ∫ x, f x = v
section
variable {α : Type} [MeasureSpace α] {f g : α → ℝ} {v w : ℝ}
lemma hi (h : Integrable f) : HI f (∫ x, f x) := ⟨h, rfl⟩
lemma HI.add (h : HI f v) (k : HI g w) : HI (fun x => f x+g x) (v+w) := ⟨h.1.add k.1, by rw [integral_add h.1 k.1, h.2, k.2]⟩
lemma HI.sub (h : HI f v) (k : HI g w) : HI (fun x => f x-g x) (v-w) := ⟨h.1.sub k.1, by rw [integral_sub h.1 k.1, h.2, k.2]⟩
lemma HI.cm (h : HI f v) (c : ℝ) : HI (fun x => c*f x) (c*v) := ⟨h.1.const_mul c, by rw [integral_const_mul, h.2]⟩
lemma HI.sum {ι} (s : Finset ι) {f : ι → α → ℝ} {v : ι → ℝ} (h : ∀ i ∈ s, HI (f i) (v i)) : HI (fun x => ∑ i ∈ s, f i x) (∑ i ∈ s, v i) := …  -- left out, as it's much like another proof
lemma HI.cg (h : HI f v) (a : ∀ x, g x = f x) (b : w = v) : HI g w := by rwa [funext a, b]
lemma HI.ae (h : HI f v) (a : ∀ᵐ x, f x = g x) (b : w = v) : HI g w := ⟨h.1.congr a, by rw [← integral_congr_ae a, b, h.2]⟩
lemma HI.nn (h : HI f v) (a : ∀ x, 0 ≤ f x) : 0 ≤ v := h.2 ▸ integral_nonneg a
lemma HI.zero : HI (fun _ : α => 0) 0 := ⟨integrable_zero _ _ _, by simp⟩
end
macro "sg " i:ident h:ident : tactic => `(tactic| refine Finset.sum_congr rfl fun $i $h => ?_)
lemma scg {ι} {s : Finset ι} {f g : ι → ℝ} (h : ∀ i ∈ s, f i = g i) : ∑ i ∈ s, f i = ∑ i ∈ s, g i := sum_congr rfl h
lemma mr {i n : ℕ} (h : i ∈ range n) : i < n := mem_range.1 h
lemma rm' {i n : ℕ} (h : i < n) : i ∈ range n := mem_range.2 h
macro "sr" : tactic => `(tactic| ((repeat' (first | with_reducible rfl | ((with_reducible apply scg); intro _ _))) <;> try ring1))
lemma axle (x : Space) (a) : |x a| ≤ ‖x‖ := PiLp.norm_apply_le x a
structure Bd (n : ℕ) (f : Space → ℝ) : Prop where
  m : AEStronglyMeasurable f volume
  b : ∀ k, n ≤ k → ∃ C, ∀ x, x ≠ 0 → |f x| * ‖x‖^k ≤ C*Real.exp (-‖x‖)
section
variable {n m : ℕ} {f g : Space → ℝ}
lemma Bd.cg (h : Bd n f) (e : ∀ x, x ≠ 0 → f x = g x) : Bd n g :=
  ⟨h.1.congr (ae0.mono e), fun k hk => (h.2 k hk).imp fun C H x hx => e x hx ▸ H x hx⟩
lemma Bd.up (h : Bd n f) (m) (e : n ≤ m := by omega) : Bd m f := ⟨h.1, fun k hk => h.2 k (by omega)⟩
lemma Bd.zero : Bd n fun _ => 0 := ⟨by fun_prop, fun _ _ => ⟨0, by simp⟩⟩
lemma Bd.add (h : Bd n f) (j : Bd n g) : Bd n fun x => f x+g x := by
  refine ⟨h.1.add j.1, fun k hk => ?_⟩
  --> k : ℕ;  hk : n ≤ k  ⊢ ∃ C, ∀ (x : Space), x ≠ 0 → |f x + g x| * ‖x‖ ^ k ≤ C * Real.exp (-‖x‖)
  obtain ⟨C, a⟩ := h.2 k hk; obtain ⟨D, b⟩ := j.2 k hk
  --> C : ℝ;  a : ∀ (x : Space), x ≠ 0 → |f x| * ‖x‖ ^ k ≤ C * Real.exp (-‖x‖);  D : ℝ
  --> b : ∀ (x : Space), x ≠ 0 → |g x| * ‖x‖ ^ k ≤ D * Real.exp (-‖x‖)
  refine ⟨C+D, fun x hx => ?_⟩
  --> x : Space;  hx : x ≠ 0  ⊢ |f x + g x| * ‖x‖ ^ k ≤ (C + D) * Real.exp (-‖x‖)
  grw [abs_add_le]; /-> ⊢ (|f x| + |g x|) * ‖x‖ ^ k ≤ (C + D) * Real.exp (-‖x‖) -/ linarith [a x hx, b x hx]
lemma Bd.tm (h : Bd n f) (hg : AEStronglyMeasurable g volume) (C : ℝ) (j i : ℕ) (hb : ∀ x, x ≠ 0 → |g x| * ‖x‖^j ≤ C*‖x‖^i) : Bd (n+j) fun x => g x*f x := by
  refine ⟨hg.mul h.1, fun k hk => ?_⟩
  --> k : ℕ;  hk : n + j ≤ k  ⊢ ∃ C, ∀ (x : Space), x ≠ 0 → |g x * f x| * ‖x‖ ^ k ≤ C * Real.exp (-‖x‖)
  obtain ⟨k, rfl⟩ : ∃ l, k = l+j := ⟨k-j, by omega⟩
  --> ⊢ ∃ C, ∀ (x : Space), x ≠ 0 → |g x * f x| * ‖x‖ ^ (k + j) ≤ C * Real.exp (-‖x‖)
  obtain ⟨D, a⟩ := h.2 (k+i) (by omega)
  --> D : ℝ;  a : ∀ (x : Space), x ≠ 0 → |f x| * ‖x‖ ^ (k + i) ≤ D * Real.exp (-‖x‖)
  refine ⟨|C| *D, fun x hx => ?_⟩
  --> x : Space;  hx : x ≠ 0  ⊢ |g x * f x| * ‖x‖ ^ (k + j) ≤ |C| * D * Real.exp (-‖x‖)
  calc _ = (|g x| * ‖x‖^j)*(|f x| * ‖x‖^k) := by rw [abs_mul]; /-> ⊢ |g x| * |f x| * ‖x‖ ^ (k + j) = |g x| * ‖x‖ ^ j * (|f x| * ‖x‖ ^ k) -/ ring
    _ ≤ (|C| * ‖x‖^i)*(|f x| * ‖x‖^k) := by grw [hb x hx, ← le_abs_self C]
    _ = |C| *(|f x| * ‖x‖^(k+i)) := by ring
    _ ≤ _ := by grw [a x hx, mul_assoc]
lemma Bd.cm (h : Bd n f) (c : ℝ) : Bd n fun x => c*f x := h.tm (by fun_prop) |c| 0 0 (by simp)
lemma Bd.sub (h : Bd n f) (j : Bd n g) : Bd n fun x => f x-g x := (h.add (j.cm (-1))).cg fun _ _ => by ring
lemma Bd.rp (h : Bd n f) (j : ℕ) : Bd n fun x => ‖x‖^j*f x := h.tm (by fun_prop) 1 0 j (by simp)
lemma Bd.dr (h : Bd n f) : Bd (n+1) fun x => ‖x‖⁻¹*f x := h.tm (by fun_prop) 1 1 0 (by intro x h; /-> x : Space;  h : x ≠ 0  ⊢ |‖x‖⁻¹| * ‖x‖ ^ 1 ≤ 1 * ‖x‖ ^ 0 -/ simp [h])
lemma Bd.un (h : Bd n f) (a) : Bd n fun x => x a/‖x‖*f x := h.tm (Measurable.aestronglyMeasurable (by fun_prop)) 1 0 0 (by intro x h; /-> x : Space;  h : x ≠ 0  ⊢ |x.ofLp a / ‖x‖| * ‖x‖ ^ 0 ≤ 1 * ‖x‖ ^ 0 -/ simpa [abs_div] using div_le_one_of_le₀ (axle x a) (by simp))
lemma Bd.xp (h : Bd n f) (a) (j : ℕ) : Bd n fun x => x a^j*f x := h.tm (Measurable.aestronglyMeasurable (by fun_prop)) 1 0 j (by intro x h; simp; /-> x : Space;  h : x ≠ 0  ⊢ |x.ofLp a| ^ j ≤ ‖x‖ ^ j -/ grw [axle])
lemma Bd.bdd (h : Bd n f) : ∃ C, ∀ x, x ≠ 0 → |f x| * ‖x‖^n ≤ C := by
  obtain ⟨C, a⟩ := h.2 n le_rfl
  --> C : ℝ;  a : ∀ (x : Space), x ≠ 0 → |f x| * ‖x‖ ^ n ≤ C * Real.exp (-‖x‖)
  refine ⟨|C|, fun x hx => (a x hx).trans ?_⟩
  --> x : Space;  hx : x ≠ 0  ⊢ C * Real.exp (-‖x‖) ≤ |C|
  exact (mul_le_mul (le_abs_self C) (by simp) (by positivity) (by simp)).trans (mul_one _).le
lemma Bd.mul (j : Bd m g) (h : Bd n f) : Bd (n+m) fun x => g x*f x := by
  obtain ⟨C, a⟩ := j.bdd; /-> C : ℝ;  a : ∀ (x : Space), x ≠ 0 → |g x| * ‖x‖ ^ m ≤ C -/ exact h.tm j.1 C m 0 (by simpa using a)
lemma Bd.sum {ι} (s : Finset ι) {f : ι → Space → ℝ} (h : ∀ i ∈ s, Bd n (f i)) : Bd n fun x => ∑ i ∈ s, f i x := by
  simpa only [Finset.sum_fn] using sum_induction f (Bd n) (fun _ _ => Bd.add) Bd.zero h
lemma Bd.int (h : Bd n f) (e : n ≤ 2 := by omega) : Integrable f := by
  obtain ⟨C, a⟩ := h.2 2 e
  --> C : ℝ;  a : ∀ (x : Space), x ≠ 0 → |f x| * ‖x‖ ^ 2 ≤ C * Real.exp (-‖x‖)
  have : Integrable fun x : Space => Real.exp (-‖x‖)/‖x‖^2 := by
    rw [integrable_fun_norm_addHaar volume (f := fun r => Real.exp (-r)/r^2)]
    --> ⊢ IntegrableOn (fun y => y ^ (Module.finrank ℝ Space - 1) • (Real.exp (-y) / y ^ 2)) (Set.Ioi 0) volume
    refine (integrableOn_exp_neg_Ioi 0).congr_fun (fun r (h : 0 < r) => ?_) measurableSet_Ioi
    --> r : ℝ;  h : 0 < r
    --> ⊢ (fun x => Real.exp (-x)) r = r ^ (Module.finrank ℝ Space - 1) • (Real.exp (-r) / r ^ 2)
    simp; /-> ⊢ Real.exp (-r) = r ^ 2 * (Real.exp (-r) / r ^ 2) -/ field_simp
  refine (this.const_mul C).mono' h.1 (ae0.mono fun x hx => ?_)
  --> x : Space;  hx : x ≠ 0  ⊢ ‖f x‖ ≤ C * (Real.exp (-‖x‖) / ‖x‖ ^ 2)
  rw [← mul_div_assoc, le_div_iff₀ (by positivity)]; /-> ⊢ ‖f x‖ * ‖x‖ ^ 2 ≤ C * Real.exp (-‖x‖) -/ exact a x hx
lemma Bd.of (hf : Continuous f) (C : ℝ) (h : ∀ x, |f x| ≤ C*Real.exp (-2*‖x‖)) : Bd 0 f := by
  refine ⟨hf.aestronglyMeasurable, fun k _ => ⟨C*k.factorial, fun x _ => ?_⟩⟩
  --> k : ℕ;  x✝¹ : 0 ≤ k;  x : Space;  x✝ : x ≠ 0  ⊢ |f x| * ‖x‖ ^ k ≤ C * ↑k.factorial * Real.exp (-‖x‖)
  have := Real.pow_div_factorial_le_exp _ (norm_nonneg x) k
  --> this : ‖x‖ ^ k / ↑k.factorial ≤ Real.exp ‖x‖
  rw [div_le_iff₀ (by positivity)] at this
  --> this : ‖x‖ ^ k ≤ Real.exp ‖x‖ * ↑k.factorial
  grw [this, h x]; rw [show -‖x‖ = -2*‖x‖+‖x‖ by ring, Real.exp_add]; /-> ⊢ C * Real.exp (-2 * ‖x‖) * (Real.exp ‖x‖ * ↑k.factorial) ≤ C * ↑k.factorial * (Real.exp (-2 * ‖x‖) * Real.exp ‖x‖) -/ linarith
lemma bdE {a : ℝ} (h : 2 ≤ a) : Bd 0 fun x => Real.exp (-a*‖x‖) := Bd.of (by fun_prop) 1 fun x => by simp; /-> ⊢ 2 * ‖x‖ ≤ a * ‖x‖ -/ gcongr
lemma bdG {a : ℝ} (h : 0 < a) : Bd 0 fun x => Real.exp (-a*‖x‖^2) := Bd.of (by fun_prop) (Real.exp (1/a)) fun x => by
  --> ⊢ |Real.exp (-a * ‖x‖ ^ 2)| ≤ Real.exp (1 / a) * Real.exp (-2 * ‖x‖)
  rw [Real.abs_exp, ← Real.exp_add, Real.exp_le_exp]; field_simp; /-> ⊢ -(a ^ 2 * ‖x‖ ^ 2) ≤ 1 + -(a * ‖x‖ * 2) -/ nlinarith [sq_nonneg (a*‖x‖-1)]
lemma bdC (h : Continuous f) (c : HasCompactSupport f) : Bd 0 f := by
  obtain ⟨C, a⟩ := (c.mul_right (f' := fun x => (Real.exp (-2*‖x‖))⁻¹)).exists_bound_of_continuous (h.mul (by fun_prop (disch := simp)))
  --> C : ℝ;  a : ∀ (x : Space), ‖(f * fun x => (Real.exp (-2 * ‖x‖))⁻¹) x‖ ≤ C
  exact Bd.of h C fun x => by rw [← mul_inv_le_iff₀ (by positivity)]; /-> x : Space  ⊢ |f x| * (Real.exp (-2 * ‖x‖))⁻¹ ≤ C -/ simpa using a x
end
def mo (k : Fin 3 → ℕ) (x : Space) : ℝ := x 0^k 0*(x 1^k 1*x 2^k 2)
lemma Bd.mo {n f} (h : Bd n f) (k) : Bd n fun x => mo k x*f x := (((h.xp 2 (k 2)).xp 1 (k 1)).xp 0 (k 0)).cg fun _ _ => by unfold _root_.mo; /-> ⊢ x✝¹.ofLp 0 ^ k 0 * (x✝¹.ofLp 1 ^ k 1 * (x✝¹.ofLp 2 ^ k 2 * f x✝¹)) = x✝¹.ofLp 0 ^ k 0 * (x✝¹.ofLp 1 ^ k 1 * x✝¹.ofLp 2 ^ k 2) * f x✝¹ -/ ring
def dec (a : Fin 3) (k : Fin 3 → ℕ) (i : Fin 3) : ℕ := k i - if i = a then 1 else 0
def dg (k : Fin 3 → ℕ) := k 0+k 1+k 2
section
variable {E : Type} [NormedAddCommGroup E] [NormedSpace ℝ E]
structure LD (f : E → ℝ) (x v : E) (d : ℝ) : Prop where
  h : HasDerivAt (fun t : ℝ => f (x+t•v)) d 0
variable {f g : E → ℝ} {x v : E} {d e : ℝ}
lemma LD.mul (h : LD f x v d) (k : LD g x v e) : LD (fun x => f x*g x) x v (d*g x+f x*e) := ⟨by simpa using h.1.fun_mul k.1⟩
lemma LD.add (h : LD f x v d) (k : LD g x v e) : LD (fun x => f x+g x) x v (d+e) := ⟨h.1.add k.1⟩
lemma LD.cm (h : LD f x v d) (c : ℝ) : LD (fun x => c*f x) x v (c*d) := ⟨h.1.const_mul c⟩
lemma LD.const (c : ℝ) : LD (fun _ => c) x v 0 := ⟨hasDerivAt_const _ _⟩
lemma LD.sum {ι} (s : Finset ι) {f : ι → E → ℝ} {d : ι → ℝ} (h : ∀ i ∈ s, LD (f i) x v (d i)) : LD (fun x => ∑ i ∈ s, f i x) x v (∑ i ∈ s, d i) := ⟨HasDerivAt.fun_sum fun i m => (h i m).1⟩
lemma LD.comp (h : LD f x v d) {p : ℝ → ℝ} (k : HasDerivAt p e (f x)) : LD (fun x => p (f x)) x v (e*d) := ⟨k.comp_of_eq 0 h.1 (by simp)⟩
lemma LD.cg (h : LD f x v d) (k : e = d) : LD f x v e := k ▸ h
lemma LD.eq (h : LD f x v d) : lineDeriv ℝ f x v = d := h.1.deriv
lemma LD.fd (h : LD f x v d) (k : DifferentiableAt ℝ f x) : fderiv ℝ f x v = d := by rw [← h.eq, k.lineDeriv_eq_fderiv]
lemma ldF (k : DifferentiableAt ℝ f x) : LD f x v (fderiv ℝ f x v) := ⟨k.hasFDerivAt.hasLineDerivAt v⟩
end
lemma ldX (x v : Space) (a) : LD (fun x : Space => x a) x v (v a) := ⟨by simpa using hasDerivAt_mul_const (v a)⟩
lemma ldM (k x v) : LD (mo k) x v (∑ a, v a*(k a*mo (dec a k) x)) := by
  have h := fun a => (ldX x v a).comp (hasDerivAt_pow (k a) _)
  --> h : ∀ (a : Fin 3), LD (fun x => x.ofLp a ^ k a) x v (↑(k a) * x.ofLp a ^ (k a - 1) * v.ofLp a)
  refine ((h 0).mul ((h 1).mul (h 2))).cg ?_
  --> ⊢ ∑ a, … = ↑(k 0) * x.ofLp 0 ^ (k 0 - 1) * v.ofLp 0 * (x.ofLp 1 ^ k 1 * x.ofLp 2 ^ k 2) + x.ofLp 0 ^ k 0 * (↑(k 1) * x.ofLp 1 ^ (k 1 - 1) * v.ofLp 1 * x.ofLp 2 ^ k 2 + x.ofLp 1 ^ k 1 * (↑(k 2) * x.ofLp 2 ^ (k 2 - 1) * v.ofLp 2))
  simp [Fin.sum_univ_three, mo, dec]; /-> ⊢ v.ofLp 0 * (↑(k 0) * (x.ofLp 0 ^ (k 0 - 1) * (x.ofLp 1 ^ k 1 * x.ofLp 2 ^ k 2))) + v.ofLp 1 * (↑(k 1) * (x.ofLp 0 ^ k 0 * (x.ofLp 1 ^ (k 1 - 1) * x.ofLp 2 ^ k 2))) + v.ofLp 2 * (↑(k 2) * (x.ofLp 0 ^ k 0 * (x.ofLp 1 ^ k 1 * x.ofLp 2 ^ (k 2 - 1)))) = … -/ ring
lemma ldMe (k x a) : LD (mo k) x (ee a) (k a*mo (dec a k) x) := (ldM k x _).cg (by simp [ee_ap])
lemma ldQ (x v : Space) : LD (fun x => ‖x‖^2) x v (2*∑ a, v a*x a) := by
  have h := fun a => (ldX x v a).comp (hasDerivAt_pow 2 _)
  --> h : ∀ (a : Fin 3), LD (fun x => x.ofLp a ^ 2) x v (↑2 * x.ofLp a ^ (2 - 1) * v.ofLp a)
  simp_rw [nsq]; refine (((h 0).add (h 1)).add (h 2)).cg ?_
  --> ⊢ 2 * ∑ x_1, v.ofLp x_1 * x.ofLp x_1 = ↑2 * x.ofLp 0 ^ (2 - 1) * v.ofLp 0 + ↑2 * x.ofLp 1 ^ (2 - 1) * v.ofLp 1 + ↑2 * x.ofLp 2 ^ (2 - 1) * v.ofLp 2
  simp [Fin.sum_univ_three]; /-> ⊢ 2 * (v.ofLp 0 * x.ofLp 0 + v.ofLp 1 * x.ofLp 1 + v.ofLp 2 * x.ofLp 2) = 2 * x.ofLp 0 * v.ofLp 0 + 2 * x.ofLp 1 * v.ofLp 1 + 2 * x.ofLp 2 * v.ofLp 2 -/ ring
lemma ldR {x : Space} (h : x ≠ 0) (a) : LD (fun x => ‖x‖) x (ee a) (x a/‖x‖) := by
  have := (ldQ x (ee a)).comp (Real.hasDerivAt_sqrt (by positivity))
  --> this : LD (fun x => √(‖x‖ ^ 2)) x (ee a) (1 / (2 * √(‖x‖ ^ 2)) * (2 * ∑ a_1, (ee a).ofLp a_1 * x.ofLp a_1))
  simp [ee_ap] at this; /-> this : LD (fun x => ‖x‖) x (ee a) (‖x‖⁻¹ * 2⁻¹ * (2 * x.ofLp a)) -/ exact this.cg (by ring)
lemma euler (k x a) : x a*(k a*mo (dec a k) x) = k a*mo k x := by
  rcases h : k a with _ | n
  --> h : k a = 0  ⊢ x.ofLp a * (↑0 * mo (dec a k) x) = ↑0 * mo k x
  · simp
  --> n : ℕ;  h : k a = n + 1  ⊢ x.ofLp a * (↑(n + 1) * mo (dec a k) x) = ↑(n + 1) * mo k x
  · fin_cases a <;> simp at h <;> simp [mo, dec, h] <;> ring
lemma fub {E : Type} [MeasureSpace E] [SigmaFinite (volume : Measure E)] {n} (i : Fin (n+1)) {f : (Fin (n+1) → E) → ℝ} (h : Integrable f) :
    (∀ᵐ y : Fin n → E, Integrable fun z => f (i.insertNth z y)) ∧ ∫ x, f x = ∫ y : Fin n → E, ∫ z, f (i.insertNth z y) := by
  have m := (volume_preserving_piFinSuccAbove (fun _ => E) i).symm
  --> m : MeasurePreserving (⇑(MeasurableEquiv.piFinSuccAbove (fun x => E) i).symm) volume volume
  have k := m.integrable_comp_of_integrable h
  --> k : Integrable (f ∘ ⇑(MeasurableEquiv.piFinSuccAbove (fun x => E) i).symm) volume
  exact ⟨k.prod_left_ae, (m.integral_comp' f).symm.trans (integral_prod_symm _ k)⟩
lemma toPi (f : Space → ℝ) : ∫ x, f x = ∫ y : Fin 3 → ℝ, f (WithLp.toLp 2 y) :=
  ((PiLp.volume_preserving_toLp (Fin 3)).integral_comp (MeasurableEquiv.toLp 2 _).measurableEmbedding f).symm
lemma ibp {f g : Space → ℝ} (a) (hf : Integrable f) (hg : Integrable g) (h : ∀ x, x ≠ 0 → LD f x (ee a) (g x)) : ∫ x, g x = 0 := by
  have m := PiLp.volume_preserving_toLp (Fin 3)
  --> m : MeasurePreserving (WithLp.toLp 2) volume volume
  have F := fub a (m.integrable_comp_of_integrable hf)
  --> F : (∀ᵐ (y : Fin 2 → ℝ), Integrable (fun z => (f ∘ WithLp.toLp 2) (a.insertNth z y)) volume) ∧ ∫ (x : Fin (2 + 1) → ℝ), (f ∘ WithLp.toLp 2) x = ∫ (y : Fin 2 → ℝ) (z : ℝ), (f ∘ WithLp.toLp 2) (a.insertNth z y)
  have G := fub a (m.integrable_comp_of_integrable hg)
  --> G : (∀ᵐ (y : Fin 2 → ℝ), Integrable (fun z => (g ∘ WithLp.toLp 2) (a.insertNth z y)) volume) ∧ ∫ (x : Fin (2 + 1) → ℝ), (g ∘ WithLp.toLp 2) x = ∫ (y : Fin 2 → ℝ) (z : ℝ), (g ∘ WithLp.toLp 2) (a.insertNth z y)
  rw [toPi]; refine G.2.trans (integral_eq_zero_of_ae ?_)
  --> ⊢ (fun y => ∫ (z : ℝ), (g ∘ WithLp.toLp 2) (a.insertNth z y)) =ᵐ[volume] 0
  filter_upwards [F.1, G.1, Measure.ae_ne volume 0] with y p q r
  --> y : Fin 2 → ℝ;  p : Integrable (fun z => (f ∘ WithLp.toLp 2) (a.insertNth z y)) volume
  --> q : Integrable (fun z => (g ∘ WithLp.toLp 2) (a.insertNth z y)) volume;  r : y ≠ 0
  --> ⊢ ∫ (z : ℝ), (g ∘ WithLp.toLp 2) (a.insertNth z y) = 0 y
  refine integral_eq_zero_of_hasDerivAt_of_integrable (fun z => ?_) q p
  --> z : ℝ
  --> ⊢ HasDerivAt (fun z => (f ∘ WithLp.toLp 2) (a.insertNth z y)) ((g ∘ WithLp.toLp 2) (a.insertNth z y)) z
  have := (h (WithLp.toLp 2 (a.insertNth z y)) (fun e => r (funext fun j => by simpa using congrArg (fun x : Space => x (a.succAbove j)) e))).1
  --> this : HasDerivAt (fun t => f (WithLp.toLp 2 (a.insertNth z y) + t • ee a)) (g (WithLp.toLp 2 (a.insertNth z y))) 0
  rw [← sub_self z] at this
  --> this : HasDerivAt … … (z - z)
  refine (this.comp_sub_const z z).congr_of_eventuallyEq (.of_forall fun t => congrArg f ?_)
  --> t : ℝ  ⊢ WithLp.toLp 2 (a.insertNth t y) = WithLp.toLp 2 (a.insertNth z y) + (t - z) • ee a
  ext j; /-> j : Fin 3  ⊢ (WithLp.toLp 2 (a.insertNth t y)).ofLp j = (WithLp.toLp 2 (a.insertNth z y) + (t - z) • ee a).ofLp j -/ induction j using Fin.succAboveCases a <;> simp [ee_ap]
def Dr (a : Fin 3) (f : Space → ℝ) (x : Space) := lineDeriv ℝ f x (ee a)
structure Ni (f : Space → ℝ) : Prop where
  b : Bd 0 f
  d : ∀ a, Bd 0 (Dr a f)
  l : ∀ a x, x ≠ 0 → LD f x (ee a) (Dr a f x)
section
variable {f g L K : Space → ℝ}
lemma Ni.of {d : Fin 3 → Space → ℝ} (b : Bd 0 f) (c : ∀ a, Bd 0 (d a)) (l : ∀ a x, x ≠ 0 → LD f x (ee a) (d a x)) : Ni f :=
  ⟨b, fun a => (c a).cg fun x h => (l a x h).eq.symm, fun a x h => (l a x h).cg (l a x h).eq⟩
lemma Ni.add (h : Ni f) (k : Ni g) : Ni fun x => f x+g x := .of (h.b.add k.b) (fun a => (h.d a).add (k.d a)) fun a x e => (h.l a x e).add (k.l a x e)
lemma Ni.cm (h : Ni f) (c : ℝ) : Ni fun x => c*f x := .of (h.b.cm c) (fun a => (h.d a).cm c) fun a x e => (h.l a x e).cm c
def XS : Submodule ℝ (Space → ℝ) where
  carrier := {f | Ni f}
  add_mem' := Ni.add
  zero_mem' := Ni.of Bd.zero (fun _ => Bd.zero) fun _ _ _ => LD.const 0
  smul_mem' c _ h := Ni.cm h c
def Tk (f g : Space → ℝ) := ∑ a, ∫ x, Dr a f x*Dr a g x
lemma Tk_c (f g) : Tk f g = Tk g f := by simp [Tk, mul_comm]
lemma Tk_add (h : Ni f) (k : Ni g) (j : Ni L) : Tk (fun x => f x+g x) L = Tk f L+Tk g L := by
  simp only [Tk, ← sum_add_distrib]; sg a ha
  --> a : Fin 3;  ha : a ∈ univ
  --> ⊢ ∫ (x : Space), Dr a (fun x => f x + g x) x * Dr a L x = (∫ (x : Space), Dr a f x * Dr a L x) + ∫ (x : Space), Dr a g x * Dr a L x
  rw [← integral_add ((h.d a).mul (j.d a)).int ((k.d a).mul (j.d a)).int]
  --> ⊢ … = ∫ (a_1 : Space), Dr a f a_1 * Dr a L a_1 + Dr a g a_1 * Dr a L a_1
  exact ic0 fun x e => by rw [Dr, ((h.l a x e).add (k.l a x e)).eq]; /-> x : Space;  e : x ≠ 0  ⊢ (Dr a f x + Dr a g x) * Dr a L x = Dr a f x * Dr a L x + Dr a g x * Dr a L x -/ ring
lemma Tk_cm (h : Ni f) (c : ℝ) : Tk (fun x => c*f x) L = c*Tk f L := by
  simp only [Tk, mul_sum, ← integral_const_mul]; sg a ha
  --> a : Fin 3;  ha : a ∈ univ
  --> ⊢ ∫ (x : Space), Dr a (fun x => c * f x) x * Dr a L x = ∫ (a_1 : Space), c * (Dr a f a_1 * Dr a L a_1)
  exact ic0 fun x e => by rw [Dr, ((h.l a x e).cm c).eq]; /-> x : Space;  e : x ≠ 0  ⊢ c * Dr a f x * Dr a L x = c * (Dr a f x * Dr a L x) -/ ring
structure Lap (f L : Space → ℝ) : Prop where
  n : Ni f
  b : Bd 1 L
  e : ∀ g, Ni g → HI (fun x => L x*g x) (-Tk f g)
lemma Lap.cg (h : Lap f L) (a : ∀ x, g x = f x) (b : ∀ x, x ≠ 0 → L x = K x) : Lap g K := by
  rw [funext a]; /-> ⊢ Lap f K -/ exact ⟨h.n, h.b.cg b, fun g k => (h.e g k).ae (ae0.mono fun x e => by rw [b x e]) rfl⟩
lemma Lap.cm (h : Lap f L) (c : ℝ) : Lap (fun x => c*f x) fun x => c*L x :=
  ⟨h.n.cm c, h.b.cm c, fun g k => ((h.e g k).cm c).cg (fun _ => by ring) (by rw [Tk_cm h.n]; /-> ⊢ -(c * Tk f g) = c * -Tk f g -/ ring)⟩
lemma Lap.sum {ι} (s : Finset ι) {f L : ι → Space → ℝ} (h : ∀ i ∈ s, Lap (f i) (L i)) : Lap (fun x => ∑ i ∈ s, f i x) fun x => ∑ i ∈ s, L i x := by
  induction s using Finset.cons_induction with
  --> h : ∀ i ∈ ∅, Lap (f i) (L i)  ⊢ Lap (fun x => ∑ i ∈ ∅, f i x) fun x => ∑ i ∈ ∅, L i x
  | empty => exact ⟨XS.zero_mem, Bd.zero, fun g _ => by simpa [Tk, Dr, lineDeriv] using HI.zero⟩
  | cons a s _ ih =>
    --> a : ι;  h✝ : a ∉ s
    --> ih : (∀ i ∈ s, Lap (f i) (L i)) → Lap (fun x => ∑ i ∈ s, f i x) fun x => ∑ i ∈ s, L i x
    --> h : ∀ i ∈ cons a s h✝, Lap (f i) (L i)
    --> ⊢ Lap (fun x => ∑ i ∈ cons a s h✝, f i x) fun x => ∑ i ∈ cons a s h✝, L i x
    rw [forall_mem_cons] at h; have j := ih h.2; simp only [sum_cons]
    --> h : Lap (f a) (L a) ∧ ∀ x ∈ s, Lap (f x) (L x)
    --> j : Lap (fun x => ∑ i ∈ s, f i x) fun x => ∑ i ∈ s, L i x
    --> ⊢ Lap (fun x => f a x + ∑ i ∈ s, f i x) fun x => L a x + ∑ i ∈ s, L i x
    exact ⟨h.1.n.add j.n, h.1.b.add j.b, fun g k => ((h.1.e g k).add (j.e g k)).cg (fun _ => by ring) (by rw [Tk_add h.1.n j.n k]; /-> g : Space → ℝ;  k : Ni g  ⊢ -(Tk (f a) g + Tk (fun x => ∑ i ∈ s, f i x) g) = -Tk (f a) g + -Tk (fun x => ∑ i ∈ s, f i x) g -/ ring)⟩
end
def lmo (k : Fin 3 → ℕ) (x : Space) := ∑ a, (k a : ℝ)*(dec a k a*mo (dec a (dec a k)) x)
lemma lapM (k) {p q s : ℝ → ℝ} (hp : ∀ r, HasDerivAt p (q r) r) (hq : ∀ r, HasDerivAt q (s r) r) (bp : Bd 0 fun x => p ‖x‖) (bq : Bd 0 fun x => q ‖x‖) (bs : Bd 0 fun x => s ‖x‖) :
    Lap (fun x => mo k x*p ‖x‖) fun x => lmo k x*p ‖x‖+mo k x*(s ‖x‖+2*(dg k+1)*q ‖x‖/‖x‖) := by
  let d (p q : ℝ → ℝ) (k : Fin 3 → ℕ) (a : Fin 3) (x : Space) := k a*(mo (dec a k) x*p ‖x‖)+x a/‖x‖*(mo k x*q ‖x‖)
  have l {p q : ℝ → ℝ} (h : ∀ r, HasDerivAt p (q r) r) (k a x) (e : x ≠ 0) : LD (fun x => mo k x*p ‖x‖) x (ee a) (d p q k a x) :=
    ((ldMe k x a).mul ((ldR e a).comp (h _))).cg (by simp only [d]; /-> hp : ∀ (r : ℝ), HasDerivAt p✝ (q✝ r) r;  hq : ∀ (r : ℝ), HasDerivAt q✝ (s r) r;  bp : Bd 0 fun x => p✝ ‖x‖;  bq : Bd 0 fun x => q✝ ‖x‖;  h : ∀ (r : ℝ), HasDerivAt p (q r) r;  a : Fin 3;  x : Space;  e : x ≠ 0  ⊢ ↑(k a) * (mo (dec a k) x * p ‖x‖) + x.ofLp a / ‖x‖ * (mo k x * q ‖x‖) = ↑(k a) * mo (dec a k) x * p ‖x‖ + mo k x * (q ‖x‖ * (x.ofLp a / ‖x‖)) -/ ring)
  have b {p q : ℝ → ℝ} (bp : Bd 0 fun x => p ‖x‖) (bq : Bd 0 fun x => q ‖x‖) (k a) : Bd 0 (d p q k a) := ((bp.mo _).cm _).add ((bq.mo _).un a)
  let w (a : Fin 3) (x : Space) := k a*d p q (dec a k) a x+x a/‖x‖*d q s k a x+‖x‖⁻¹*(mo k x*q ‖x‖-x a/‖x‖*(x a/‖x‖*(mo k x*q ‖x‖)))
  have bw (a) : Bd 1 (w a) := ((((b bp bq _ a).cm _).add ((b bq bs k a).un a)).up 1).add ((bq.mo k).sub (((bq.mo k).un a).un a)).dr
  have lw (a x) (e : x ≠ 0) : LD (d p q k a) x (ee a) (w a x) :=
    (((l hp _ a x e).cm _).add (((ldX x _ a).mul ((ldR e a).comp (hasDerivAt_inv (by simpa)))).mul (l hq k a x e))).cg (by simp [w, ee_ap]; /-> a : Fin 3;  x : Space;  e : x ≠ 0  ⊢ ↑(k a) * d p q (dec a k) a x + x.ofLp a / ‖x‖ * d q s k a x + ‖x‖⁻¹ * (mo k x * q ‖x‖ - x.ofLp a / ‖x‖ * (x.ofLp a / ‖x‖ * (mo k x * q ‖x‖))) = ↑(k a) * d p q (dec a k) a x + ((‖x‖⁻¹ + -(x.ofLp a * ((‖x‖ ^ 2)⁻¹ * (x.ofLp a / ‖x‖)))) * (mo k x * q ‖x‖) + x.ofLp a * ‖x‖⁻¹ * d q s k a x) -/ ring)
  refine Lap.cg (L := fun x => ∑ a, w a x) ⟨.of (bp.mo k) (b bp bq k) (l hp k), Bd.sum _ fun a _ => bw a, fun g h => ?_⟩ (fun _ => rfl) fun x e => ?_
  --> g : Space → ℝ;  h : Ni g  ⊢ HI (fun x => (∑ a, w a x) * g x) (-Tk (fun x => mo k x * p ‖x‖) g)
  · simp only [sum_mul, Tk, ← sum_neg_distrib]; refine HI.sum _ fun a _ => ?_
    --> a : Fin 3;  x✝ : a ∈ univ
    --> ⊢ HI (fun x => w a x * g x) (-∫ (x : Space), Dr a (fun x => mo k x * p ‖x‖) x * Dr a g x)
    have i := ((bw a).mul h.b).int; have j := ((b bp bq k a).mul (h.d a)).int
    --> i : Integrable (fun x => w a x * g x) volume;  j : Integrable (fun x => d p q k a x * Dr a g x) volume
    have := ibp a ((b bp bq k a).mul h.b).int (i.fun_add j) fun x e => (lw a x e).mul (h.l a x e)
    --> this : ∫ (x : Space), w a x * g x + d p q k a x * Dr a g x = 0
    rw [integral_add i j] at this
    --> this : (∫ (a_1 : Space), w a a_1 * g a_1) + ∫ (a_1 : Space), d p q k a a_1 * Dr a g a_1 = 0
    exact ⟨i, (eq_neg_of_add_eq_zero_left this).trans (congrArg _ (ic0 fun x e => by rw [← (l hp k a x e).eq]; /-> x : Space;  e : x ≠ 0  ⊢ lineDeriv ℝ (fun x => mo k x * p ‖x‖) x (ee a) * Dr a g x = Dr a (fun x => mo k x * p ‖x‖) x * Dr a g x -/ rfl))⟩
  --> x : Space;  e : x ≠ 0
  --> ⊢ ∑ a, w a x = lmo k x * p ‖x‖ + mo k x * (s ‖x‖ + 2 * (↑(dg k) + 1) * q ‖x‖ / ‖x‖)
  · have : (x 0^2+x 1^2+x 2^2)/‖x‖^2 = 1 := by rw [← nsq]; /-> ⊢ ‖x‖ ^ 2 / ‖x‖ ^ 2 = 1 -/ simp [e]
    simp only [Fin.sum_univ_three, w, d, lmo, dg]; push_cast
    linear_combination 2*q ‖x‖/‖x‖*(euler k x 0+euler k x 1+euler k x 2)+mo k x*(s ‖x‖-q ‖x‖/‖x‖)*this
end
noncomputable section
open MeasureTheory Finset
set_option maxHeartbeats 1000000
set_option maxRecDepth 10000
lemma fou0 {G : Space → ℝ} (i : Integrable G) (h : ∀ v : Space, ∫ x, (G x : ℂ)*Complex.exp ((inner ℝ x v : ℝ)*Complex.I) = 0) : ∀ᵐ x, G x = 0 := …  -- left out, as it's proved elsewhere
lemma mom0 {G : Space → ℝ} (m : AEStronglyMeasurable G volume) (i : ∀ n : ℕ, Integrable fun x => G x*(‖x‖^n*Real.exp ‖x‖)) (h : ∀ (v : Space) (n : ℕ), ∫ x, G x*(inner ℝ x v)^n = 0) : ∀ᵐ x, G x = 0 := by
  refine fou0 ((i 0).mono m (.of_forall fun x => by simp; exact le_mul_of_one_le_right (by simp) (by simp))) fun w => ?_
  --> w : Space  ⊢ ∫ (x : Space), ↑(G x) * Complex.exp (↑(inner ℝ x w) * Complex.I) = 0
  obtain ⟨N, hN⟩ := exists_nat_gt ‖w‖
  --> N : ℕ;  hN : ‖w‖ < ↑N
  have N0 : (0:ℝ) < N := (norm_nonneg w).trans_lt hN
  let X (x : Space) : ℝ := inner ℝ x ((N:ℝ)⁻¹•w)
  have cX : Continuous X := by fun_prop
  have hX (x) : |X x| ≤ ‖x‖ := (abs_real_inner_le_norm _ _).trans (mul_le_of_le_one_right (by simp) (by simpa [norm_smul] using inv_mul_le_one_of_le₀ hN.le N0.le))
  have key (t : ℕ) : ∀ n : ℕ, ∫ x, (G x : ℂ)*((X x : ℂ)^n*Complex.exp ((t*X x : ℝ)*Complex.I)) = 0 := by
    induction t with
    --> ⊢ ∀ (n : ℕ), ∫ (x : Space), ↑(G x) * (↑(X x) ^ n * Complex.exp (↑(↑0 * X x) * Complex.I)) = 0
    | zero => intro n; have := congrArg Complex.ofReal (h ((N:ℝ)⁻¹•w) n); rw [← integral_complex_ofReal] at this; /-> n : ℕ;  this : ∫ (x : Space), ↑(G x * inner ℝ x ((↑N)⁻¹ • w) ^ n) = ↑0 -/ simpa only [Nat.cast_zero, zero_mul, Complex.ofReal_zero, Complex.exp_zero, mul_one, Complex.ofReal_mul, Complex.ofReal_pow] using this
    | succ t ih =>
      --> ih : ∀ (n : ℕ), ∫ (x : Space), ↑(G x) * (↑(X x) ^ n * Complex.exp (↑(↑t * X x) * Complex.I)) = 0
      --> ⊢ ∀ (n : ℕ), ∫ (x : Space), ↑(G x) * (↑(X x) ^ n * Complex.exp (↑(↑(t + 1) * X x) * Complex.I)) = 0
      intro n
      --> n : ℕ
      have s (x : Space) : HasSum (fun j : ℕ => |G x| * ‖x‖^n*(‖x‖^j/j.factorial)) (|G x| * ‖x‖^n*Real.exp ‖x‖) := by
        have := NormedSpace.expSeries_div_hasSum_exp (‖x‖ : ℝ)
        --> this : HasSum (fun n => ‖x‖ ^ n / ↑n.factorial) (NormedSpace.exp ‖x‖)
        rw [← Real.exp_eq_exp_ℝ] at this; /-> this : HasSum (fun n => ‖x‖ ^ n / ↑n.factorial) (Real.exp ‖x‖) -/ exact this.mul_left _
      refine (hasSum_integral_of_dominated_convergence (F := fun (j : ℕ) x => Complex.I^j/j.factorial*((G x : ℂ)*((X x : ℂ)^(n+j)*Complex.exp ((t*X x : ℝ)*Complex.I)))) (fun j x => |G x| * ‖x‖^n*(‖x‖^j/j.factorial)) (fun j => by fun_prop) (fun j => .of_forall fun x => ?_) (.of_forall fun x => (s x).summable) ?_ (.of_forall fun x => ?_)).unique ?_
      --> j : ℕ;  x : Space
      --> ⊢ ‖Complex.I ^ j / ↑j.factorial * (↑(G x) * (↑(X x) ^ (n + j) * Complex.exp (↑(↑t * X x) * Complex.I)))‖ ≤ |G x| * ‖x‖ ^ n * (‖x‖ ^ j / ↑j.factorial)
      · simp only [norm_mul, Complex.norm_exp_ofReal_mul_I]; simp; grw [hX]; apply le_of_eq; /-> ⊢ (↑j.factorial)⁻¹ * (|G x| * ‖x‖ ^ (n + j)) = |G x| * ‖x‖ ^ n * (‖x‖ ^ j / ↑j.factorial) -/ ring
      --> ⊢ Integrable (fun a => ∑' (n_1 : ℕ), |G a| * ‖a‖ ^ n * (‖a‖ ^ n_1 / ↑n_1.factorial)) volume
      · simp_rw [(s _).tsum_eq]; /-> ⊢ Integrable (fun a => |G a| * ‖a‖ ^ n * Real.exp ‖a‖) volume -/ simpa [mul_assoc] using (i n).abs
      --> x : Space
      --> ⊢ HasSum (fun n_1 => Complex.I ^ n_1 / ↑n_1.factorial * (↑(G x) * (↑(X x) ^ (n + n_1) * Complex.exp (↑(↑t * X x) * Complex.I)))) (↑(G x) * …)
      · have := (NormedSpace.expSeries_div_hasSum_exp (X x*Complex.I)).mul_left ((G x : ℂ)*((X x : ℂ)^n*Complex.exp ((t*X x : ℝ)*Complex.I)))
        --> this : HasSum (fun i => ↑(G x) * (↑(X x) ^ n * Complex.exp (↑(↑t * X x) * Complex.I)) * ((↑(X x) * Complex.I) ^ i / ↑i.factorial)) (↑(G x) * (↑(X x) ^ n * Complex.exp (↑(↑t * X x) * Complex.I)) * NormedSpace.exp (↑(X x) * Complex.I))
        rw [← Complex.exp_eq_exp_ℂ] at this
        --> this : HasSum … (… * Complex.exp (↑(X x) * Complex.I))
        convert! this using 1
        --> ⊢ … = fun i => ↑(G x) * (↑(X x) ^ n * Complex.exp (↑(↑t * X x) * Complex.I)) * ((↑(X x) * Complex.I) ^ i / ↑i.factorial)
        · ext j; /-> j : ℕ  ⊢ Complex.I ^ j / ↑j.factorial * (↑(G x) * (↑(X x) ^ (n + j) * …)) = … * ((↑(X x) * Complex.I) ^ j / ↑j.factorial) -/ ring
        --> ⊢ ↑(G x) * … = ↑(G x) * (↑(X x) ^ n * Complex.exp (↑(↑t * X x) * Complex.I)) * Complex.exp (↑(X x) * Complex.I)
        · simp [add_mul, Complex.exp_add, mul_assoc]
      --> ⊢ HasSum (fun n_1 => ∫ (a : Space), Complex.I ^ n_1 / ↑n_1.factorial * (↑(G a) * (↑(X a) ^ (n + n_1) * Complex.exp (↑(↑t * X a) * Complex.I)))) 0
      · simp only [integral_const_mul, ih, mul_zero]; /-> ⊢ HasSum (fun n => 0) 0 -/ exact hasSum_zero
  simpa only [X, inner_smul_right, mul_inv_cancel_left₀ N0.ne', pow_zero, one_mul] using key N 0
def sla (j : ℕ) (r : ℝ) := r^j*Real.exp (-4.4*r)
lemma slaD (j r) : HasDerivAt (sla j) (j*sla (j-1) r-4.4*sla j r) r :=
  ((hasDerivAt_pow j r).mul ((hasDerivAt_id' r).const_mul (-4.4)).exp).congr_deriv (by unfold sla; /-> ⊢ ↑j * r ^ (j - 1) * Real.exp (-4.4 * r) + r ^ j * (Real.exp (-4.4 * r) * (-4.4 * 1)) = ↑j * (r ^ (j - 1) * Real.exp (-4.4 * r)) - 4.4 * (r ^ j * Real.exp (-4.4 * r)) -/ ring)
lemma slaB (j) : Bd 0 fun x => sla j ‖x‖ := (bdE (by norm_num)).rp j
lemma slaL (j : ℕ) (k) : Lap (fun x => mo k x*sla j ‖x‖) fun x => lmo k x*sla j ‖x‖+mo k x*(19.36*sla j ‖x‖+‖x‖⁻¹*(j*(j+1+2*dg k)*sla (j-1) ‖x‖-8.8*(j+dg k+1)*sla j ‖x‖)) := by
  have b (j : ℕ) := ((slaB (j-1)).cm j).sub ((slaB j).cm 4.4)
  --> b : ∀ (j : ℕ), Bd 0 fun x => ↑j * sla (j - 1) ‖x‖ - 4.4 * sla j ‖x‖
  refine (lapM k (slaD j) (fun r => ((slaD _ r).const_mul _).sub ((slaD j r).const_mul _)) (slaB j) (b j) (((b _).cm _).sub ((b j).cm _))).cg (fun _ => rfl) fun x e => ?_
  --> x : Space;  e : x ≠ 0
  --> ⊢ lmo k x * sla j ‖x‖ + mo k x * (↑j * (↑(j - 1) * sla (j - 1 - 1) ‖x‖ - 4.4 * sla (j - 1) ‖x‖) - 4.4 * (↑j * sla (j - 1) ‖x‖ - 4.4 * sla j ‖x‖) + 2 * (↑(dg k) + 1) * (↑j * sla (j - 1) ‖x‖ - 4.4 * sla j ‖x‖) / ‖x‖) = …
  have : ‖x‖ ≠ 0 := by simpa
  congr 2; /-> ⊢ … + … = 19.36 * sla j ‖x‖ + … -/ rcases j with _ | _ | j <;> simp [sla] <;> field_simp <;> ring
def st (j : ℕ) (k : Fin 3 → ℕ) : XS := ⟨_, (slaL j k).n⟩
lemma st_ap (j k x) : (st j k).1 x = mo k x*sla j ‖x‖ := rfl
lemma xni (f : XS) : Ni f.1 := f.2
lemma jsq (a b : ℝ) (x : Space) : a/√‖x‖*(b/√‖x‖) = ‖x‖⁻¹*(a*b) := by rw [div_mul_div_comm, Real.mul_self_sqrt (by simp)]; ring
lemma jm (f : XS) : MemLp (fun x => f.1 x/√‖x‖) 2 volume := by
  refine (memLp_two_iff_integrable_sq ((xni f).b.1.aemeasurable.div (by fun_prop)).aestronglyMeasurable).2 ?_
  --> ⊢ Integrable (fun x => (↑f / fun x => √‖x‖) x ^ 2) volume
  simp only [sq, Pi.div_apply, jsq]; /-> ⊢ Integrable (fun x => ‖x‖⁻¹ * (↑f x * ↑f x)) volume -/ exact ((xni f).b.mul (xni f).b).dr.int
def JJ : XS →ₗ[ℝ] Lp ℝ 2 (volume : Measure Space) where
  toFun f := (jm f).toLp _
  map_add' f g := by rw [← MemLp.toLp_add]; congr 1; ext x; simp [add_div]
  map_smul' c f := by rw [RingHom.id_apply, ← MemLp.toLp_const_smul]; congr 1; ext x; simp [mul_div_assoc]
lemma jae (f : XS) : ∀ᵐ x, JJ f x = f.1 x/√‖x‖ := (jm f).coeFn_toLp
lemma jin (f g : XS) : HI (fun x => ‖x‖⁻¹*(f.1 x*g.1 x)) (inner ℝ (JJ f) (JJ g)) := by
  refine ⟨((xni f).b.mul (xni g).b).dr.int, integral_congr_ae ?_⟩
  --> ⊢ (fun x => ‖x‖⁻¹ * (↑f x * ↑g x)) =ᵐ[volume] fun a => inner ℝ (↑↑(JJ f) a) (↑↑(JJ g) a)
  filter_upwards [jae f, jae g] with x a b
  --> x : Space;  a : ↑↑(JJ f) x = ↑f x / √‖x‖;  b : ↑↑(JJ g) x = ↑g x / √‖x‖
  --> ⊢ ‖x‖⁻¹ * (↑f x * ↑g x) = inner ℝ (↑↑(JJ f) x) (↑↑(JJ g) x)
  simp only [a, b, RCLike.inner_apply, conj_trivial, jsq]; /-> ⊢ ‖x‖⁻¹ * (↑f x * ↑g x) = ‖x‖⁻¹ * (↑g x * ↑f x) -/ ring
def mkB (B : XS → XS → ℝ) (s : ∀ f g, B f g = B g f) (a : ∀ f g h, B (f+g) h = B f h+B g h) (m : ∀ (c : ℝ) f g, B (c•f) g = c*B f g) : XS →ₗ[ℝ] XS →ₗ[ℝ] ℝ :=
  LinearMap.mk₂ ℝ B a m (fun f g h => by simp only [s f, a]) (fun c f g => by simp only [s f, m]; rfl)
def QB := mkB (fun f g => Tk f g/2+9.68*∫ x, f.1 x*g.1 x) (fun f g => by simp [Tk_c f, mul_comm])
  (fun f g h => by
    --> ⊢ Tk ↑(f + g) ↑h / 2 + 9.68 * ∫ (x : Space), ↑(f + g) x * ↑h x = (Tk ↑f ↑h / 2 + 9.68 * ∫ (x : Space), ↑f x * ↑h x) + (Tk ↑g ↑h / 2 + 9.68 * ∫ (x : Space), ↑g x * ↑h x)
    simp only [Submodule.coe_add, Pi.add_def, add_mul]
    --> ⊢ Tk (fun i => ↑f i + ↑g i) ↑h / 2 + 9.68 * ∫ (x : Space), ↑f x * ↑h x + ↑g x * ↑h x = …
    rw [Tk_add f.2 g.2 h.2, integral_add ((xni f).b.mul (xni h).b).int ((xni g).b.mul (xni h).b).int]; /-> ⊢ (Tk ↑f ↑h + Tk ↑g ↑h) / 2 + 9.68 * ((∫ (a : Space), ↑f a * ↑h a) + ∫ (a : Space), ↑g a * ↑h a) = … -/ ring)
  (fun c f g => by
    --> ⊢ Tk ↑(c • f) ↑g / 2 + 9.68 * ∫ (x : Space), ↑(c • f) x * ↑g x = c * (Tk ↑f ↑g / 2 + 9.68 * ∫ (x : Space), ↑f x * ↑g x)
    simp only [Submodule.coe_smul, Pi.smul_def, smul_eq_mul, mul_assoc]
    --> ⊢ Tk (fun i => c * ↑f i) ↑g / 2 + 9.68 * ∫ (x : Space), c * (↑f x * ↑g x) = …
    rw [Tk_cm f.2, integral_const_mul]; /-> ⊢ c * Tk ↑f ↑g / 2 + 9.68 * (c * ∫ (a : Space), ↑f a * ↑g a) = … -/ ring)
lemma QB_ap (f g) : QB f g = Tk f g/2+9.68*∫ x, f.1 x*g.1 x := rfl
lemma QB_c (f g) : QB f g = QB g f := by simp [QB_ap, Tk_c f, mul_comm]
lemma QB_lap {f : XS} {L} (h : Lap f.1 L) (g : XS) : HI (fun x => (9.68*f.1 x-L x/2)*g.1 x) (QB f g) :=
  (((hi ((xni f).b.mul (xni g).b).int).cm 9.68).sub ((h.e g g.2).cm (1/2))).cg (fun _ => by ring) (by rw [QB_ap]; /-> ⊢ Tk ↑f ↑g / 2 + 9.68 * ∫ (x : Space), ↑f x * ↑g x = (9.68 * ∫ (x : Space), ↑f x * ↑g x) - 1 / 2 * -Tk ↑f ↑g -/ ring)
def VS (n : ℕ) : Submodule ℝ XS := .span ℝ {v | ∃ j k, j+dg k < n ∧ v = st j k}
lemma VS_m {j k n} (h : j+dg k < n) : st j k ∈ VS n := Submodule.subset_span ⟨j, k, h, rfl⟩
lemma VS_mono : Monotone VS := fun a b h => Submodule.span_mono fun v ⟨j, k, l, e⟩ => ⟨j, k, by omega, e⟩
def IXs (n : ℕ) := (range 2 ×ˢ range n ×ˢ range n ×ˢ range n).filter fun i => i.1+i.2.1+i.2.2.1+i.2.2.2 < n
def gen (n) (i : IXs n) : XS := st i.1.1 ![i.1.2.1, i.1.2.2.1, i.1.2.2.2]
lemma VS_le (n) : VS n ≤ .span ℝ (Set.range (gen n)) := by
  rw [VS, Submodule.span_le]; rintro _ ⟨j, k, h, rfl⟩
  --> j : ℕ;  k : Fin 3 → ℕ;  h : j + dg k < n  ⊢ st j k ∈ ↑(Submodule.span ℝ (Set.range (gen n)))
  induction j using Nat.strong_induction_on generalizing k with | _ j ih
  --> ih : ∀ m < j, ∀ (k : Fin 3 → ℕ), m + dg k < n → st m k ∈ ↑(Submodule.span ℝ (Set.range (gen n)))
  unfold dg at h
  --> h : j + (k 0 + k 1 + k 2) < n
  by_cases c : j < 2
  --> c : j < 2
  · exact Submodule.subset_span ⟨⟨(j, k 0, k 1, k 2), by simp only [IXs, mem_filter, mem_product, mem_range]; omega⟩, rfl⟩
  --> c : ¬j < 2
  obtain ⟨j, rfl⟩ : ∃ i, j = i+2 := ⟨j-2, by omega⟩
  --> ⊢ st (j + 2) k ∈ ↑(Submodule.span ℝ (Set.range (gen n)))
  have : st (j+2) k = st j ![k 0+2, k 1, k 2]+st j ![k 0, k 1+2, k 2]+st j ![k 0, k 1, k 2+2] := by
    ext x; simp [st_ap, mo, sla, pow_add, nsq]; /-> x : Space  ⊢ (long) -/ ring
  rw [this]; /-> ⊢ st j ![k 0 + 2, k 1, k 2] + st j ![k 0, k 1 + 2, k 2] + st j ![k 0, k 1, k 2 + 2] ∈ … -/ refine Submodule.add_mem _ (Submodule.add_mem _ ?_ ?_) ?_ <;> exact ih j (by omega) _ (by simp [dg]; omega)
lemma VS_fd (n) : FiniteDimensional ℝ (VS n) :=
  have := FiniteDimensional.span_of_finite ℝ (Set.finite_range (gen n))
  Submodule.finiteDimensional_of_le (VS_le n)
lemma VS_tri (n : ℕ) : ∀ v ∈ VS (n+1), ∃ w ∈ VS n, ∀ g, QB v g = 4.4*(n+1)*inner ℝ (JJ v) (JJ g)+inner ℝ (JJ w) (JJ g) := by
  intro v h
  --> v : ↥XS;  h : v ∈ VS (n + 1)
  induction h using Submodule.span_induction with
  --> ⊢ ∃ w ∈ VS n, ∀ (g : ↥XS), (QB 0) g = 4.4 * (↑n + 1) * inner ℝ (JJ 0) (JJ g) + inner ℝ (JJ w) (JJ g)
  | zero => exact ⟨0, zero_mem _, by simp⟩
  | add a b _ _ p q =>
    --> a b : ↥XS;  hx✝ : a ∈ Submodule.span ℝ {v | ∃ j k, j + dg k < n + 1 ∧ v = st j k}
    --> hy✝ : b ∈ Submodule.span ℝ {v | ∃ j k, j + dg k < n + 1 ∧ v = st j k}
    --> p : ∃ w ∈ VS n, ∀ (g : ↥XS), (QB a) g = 4.4 * (↑n + 1) * inner ℝ (JJ a) (JJ g) + inner ℝ (JJ w) (JJ g)
    --> q : ∃ w ∈ VS n, ∀ (g : ↥XS), (QB b) g = 4.4 * (↑n + 1) * inner ℝ (JJ b) (JJ g) + inner ℝ (JJ w) (JJ g)
    --> ⊢ ∃ w ∈ VS n, ∀ (g : ↥XS), (QB (a + b)) g = 4.4 * (↑n + 1) * inner ℝ (JJ (a + b)) (JJ g) + inner ℝ (JJ w) (JJ g)
    obtain ⟨v, m, p⟩ := p; obtain ⟨w, l, q⟩ := q
    --> m : v ∈ VS n
    --> p : ∀ (g : ↥XS), (QB a) g = 4.4 * (↑n + 1) * inner ℝ (JJ a) (JJ g) + inner ℝ (JJ v) (JJ g);  w : ↥XS
    --> l : w ∈ VS n
    --> q : ∀ (g : ↥XS), (QB b) g = 4.4 * (↑n + 1) * inner ℝ (JJ b) (JJ g) + inner ℝ (JJ w) (JJ g)
    exact ⟨v+w, add_mem m l, fun g => by simp [p, q, inner_add_left]; /-> g : ↥XS  ⊢ 4.4 * (↑n + 1) * inner ℝ (JJ a) (JJ g) + inner ℝ (JJ v) (JJ g) + (4.4 * (↑n + 1) * inner ℝ (JJ b) (JJ g) + inner ℝ (JJ w) (JJ g)) = 4.4 * (↑n + 1) * (inner ℝ (JJ a) (JJ g) + inner ℝ (JJ b) (JJ g)) + (inner ℝ (JJ v) (JJ g) + inner ℝ (JJ w) (JJ g)) -/ ring⟩
  | smul c a _ p =>
    --> c : ℝ;  a : ↥XS;  hx✝ : a ∈ Submodule.span ℝ {v | ∃ j k, j + dg k < n + 1 ∧ v = st j k}
    --> p : ∃ w ∈ VS n, ∀ (g : ↥XS), (QB a) g = 4.4 * (↑n + 1) * inner ℝ (JJ a) (JJ g) + inner ℝ (JJ w) (JJ g)
    --> ⊢ ∃ w ∈ VS n, ∀ (g : ↥XS), (QB (c • a)) g = 4.4 * (↑n + 1) * inner ℝ (JJ (c • a)) (JJ g) + inner ℝ (JJ w) (JJ g)
    obtain ⟨v, m, p⟩ := p
    --> m : v ∈ VS n
    --> p : ∀ (g : ↥XS), (QB a) g = 4.4 * (↑n + 1) * inner ℝ (JJ a) (JJ g) + inner ℝ (JJ v) (JJ g)
    exact ⟨c•v, Submodule.smul_mem _ c m, fun g => by simp [p, real_inner_smul_left]; /-> g : ↥XS  ⊢ c * (4.4 * (↑n + 1) * inner ℝ (JJ a) (JJ g) + inner ℝ (JJ v) (JJ g)) = 4.4 * (↑n + 1) * (c * inner ℝ (JJ a) (JJ g)) + c * inner ℝ (JJ v) (JJ g) -/ ring⟩
  | mem v h =>
    --> h : v ∈ {v | ∃ j k, j + dg k < n + 1 ∧ v = st j k}
    obtain ⟨j, k, h, rfl⟩ := h
    --> j : ℕ;  k : Fin 3 → ℕ;  h : j + dg k < n + 1
    --> ⊢ ∃ w ∈ VS n, ∀ (g : ↥XS), (QB (st j k)) g = 4.4 * (↑n + 1) * inner ℝ (JJ (st j k)) (JJ g) + inner ℝ (JJ w) (JJ g)
    have z (c : ℝ) (j k) (h : n ≤ j+dg k → c = 0) : c•st j k ∈ VS n := by
      by_cases e : n ≤ j+dg k
      --> e : n ≤ j + dg k
      · simp [h e]
      --> e : ¬n ≤ j + dg k
      · exact Submodule.smul_mem _ _ (VS_m (by omega))
    refine ⟨(4.4*(j+dg k-n) : ℝ)•st j k-(j*(j+1+2*dg k)/2 : ℝ)•st (j-1) k-∑ a, (k a*dec a k a/2 : ℝ)•st (j+1) (dec a (dec a k)),
      sub_mem (sub_mem (z _ _ _ fun e => ?_) (z _ _ _ fun e => ?_)) (sum_mem fun a _ => z _ _ _ fun e => ?_), fun g => ?_⟩
    --> e : n ≤ j + dg k  ⊢ 4.4 * (↑j + ↑(dg k) - ↑n) = 0
    · simp [show n = j+dg k by omega]
    --> e : n ≤ j - 1 + dg k  ⊢ ↑j * (↑j + 1 + 2 * ↑(dg k)) / 2 = 0
    · simp [show j = 0 by omega]
    --> a : Fin 3;  x✝ : a ∈ univ;  e : n ≤ j + 1 + dg (dec a (dec a k))  ⊢ ↑(k a) * ↑(dec a k a) / 2 = 0
    · have : dec a k a = 0 := by fin_cases a <;> simp [dec, dg] at e h ⊢ <;> omega
      simp [this]
    --> g : ↥XS
    --> ⊢ (QB (st j k)) g = … + inner ℝ (JJ ((4.4 * (↑j + ↑(dg k) - ↑n)) • st j k - (↑j * (↑j + 1 + 2 * ↑(dg k)) / 2) • st (j - 1) k - ∑ a, (↑(k a) * ↑(dec a k a) / 2) • st (j + 1) (dec a (dec a k)))) (JJ g)
    · refine (QB_lap (f := st j k) (slaL j k) g).2.symm.trans ((ic0 fun x e => ?_).trans (((jin _ g).cm _).add (jin _ g)).2)
      --> x : Space;  e : x ≠ 0
      --> ⊢ (9.68 * ↑(st j k) x - (lmo k x * sla j ‖x‖ + mo k x * (19.36 * sla j ‖x‖ + ‖x‖⁻¹ * (↑j * (↑j + 1 + 2 * ↑(dg k)) * sla (j - 1) ‖x‖ - 8.8 * (↑j + ↑(dg k) + 1) * sla j ‖x‖))) / 2) * ↑g x = 4.4 * (↑n + 1) * (‖x‖⁻¹ * (↑(st j k) x * ↑g x)) + ‖x‖⁻¹ * (↑… x * ↑g x)
      have : ‖x‖ ≠ 0 := by simpa
      simp [st_ap, lmo, Fin.sum_univ_three, sla]; field_simp; ring
lemma VS_dense : ((⨆ n, VS n).map JJ).topologicalClosure = ⊤ := by
  rw [Submodule.topologicalClosure_eq_top_iff, Submodule.eq_bot_iff]; intro F h
  --> F : ↥(Lp ℝ 2 volume);  h : F ∈ (Submodule.map JJ (⨆ n, VS n))ᗮ  ⊢ F = 0
  have i (f : XS) : HI (fun x => F x*(f.1 x/√‖x‖)) (inner ℝ (JJ f) F) :=
    (hi (L2.integrable_inner (𝕜 := ℝ) (JJ f) F)).ae ((jae f).mono fun x e => by simp [e]) rfl
  have mF := Lp.aestronglyMeasurable F
  --> mF : AEStronglyMeasurable (↑↑F) volume
  have := mom0 (G := fun x => F x*(sla 0 ‖x‖/√‖x‖)) (mF.mul (Measurable.aestronglyMeasurable (by unfold sla; fun_prop))) (fun n => ?_) (fun v n => ?_)
  --> this : ∀ᵐ (x : Space), ↑↑F x * (sla 0 ‖x‖ / √‖x‖) = 0
  · rw [Lp.eq_zero_iff_ae_eq_zero]; filter_upwards [this, ae0] with x a b; /-> x : Space;  a : ↑↑F x * (sla 0 ‖x‖ / √‖x‖) = 0;  b : x ≠ 0  ⊢ ↑↑F x = 0 x -/ simpa [sla, b] using a
  --> n : ℕ  ⊢ Integrable (fun x => ↑↑F x * (sla 0 ‖x‖ / √‖x‖) * (‖x‖ ^ n * Real.exp ‖x‖)) volume
  · have b := (bdE (a := 3.4) (by norm_num)).rp n
    --> b : Bd 0 fun x => ‖x‖ ^ n * Real.exp (-3.4 * ‖x‖)
    have : MemLp (fun x : Space => ‖x‖^n*Real.exp (-3.4*‖x‖)/√‖x‖) 2 volume := by
      rw [memLp_two_iff_integrable_sq (Measurable.aestronglyMeasurable (by fun_prop))]; simp only [sq, jsq]; /-> ⊢ Integrable (fun x => ‖x‖⁻¹ * (‖x‖ ^ n * Real.exp (-3.4 * ‖x‖) * (‖x‖ ^ n * Real.exp (-3.4 * ‖x‖)))) volume -/ exact (b.mul b).dr.int
    refine ((Lp.memLp F).integrable_mul this).congr (.of_forall fun x => ?_)
    --> x : Space  ⊢ (↑↑F * fun x => ‖x‖ ^ n * Real.exp (-3.4 * ‖x‖) / √‖x‖) x = … x
    simp only [Pi.mul_apply, sla]; rw [show -3.4*‖x‖ = -4.4*‖x‖+‖x‖ by ring, Real.exp_add]; /-> ⊢ ↑↑F x * (‖x‖ ^ n * (Real.exp (-4.4 * ‖x‖) * Real.exp ‖x‖) / √‖x‖) = ↑↑F x * (‖x‖ ^ 0 * Real.exp (-4.4 * ‖x‖) / √‖x‖) * (‖x‖ ^ n * Real.exp ‖x‖) -/ ring
  --> v : Space;  n : ℕ  ⊢ ∫ (x : Space), ↑↑F x * (sla 0 ‖x‖ / √‖x‖) * inner ℝ x v ^ n = 0
  · suffices ∀ k, HI (fun x => F x*(sla 0 ‖x‖/√‖x‖)*(inner ℝ x v)^n*mo k x) 0 by simpa only [mo, Pi.zero_apply, pow_zero, mul_one] using (this 0).2
    induction n with
    --> ⊢ ∀ (k : Fin 3 → ℕ), HI (fun x => ↑↑F x * (sla 0 ‖x‖ / √‖x‖) * inner ℝ x v ^ 0 * mo k x) 0
    | zero => exact fun k => (i (st 0 k)).cg (fun x => by rw [st_ap]; ring) (h _ (Submodule.mem_map_of_mem (Submodule.mem_iSup_of_mem _ (VS_m (Nat.lt_succ_self _))))).symm
    | succ n ih =>
      --> ih : ∀ (k : Fin 3 → ℕ), HI (fun x => ↑↑F x * (sla 0 ‖x‖ / √‖x‖) * inner ℝ x v ^ n * mo k x) 0
      --> ⊢ ∀ (k : Fin 3 → ℕ), HI (fun x => ↑↑F x * (sla 0 ‖x‖ / √‖x‖) * inner ℝ x v ^ (n + 1) * mo k x) 0
      intro k
      --> k : Fin 3 → ℕ
      refine ((((ih ![k 0+1, k 1, k 2]).cm (v 0)).add ((ih ![k 0, k 1+1, k 2]).cm (v 1))).add ((ih ![k 0, k 1, k 2+1]).cm (v 2))).cg (fun x => ?_) (by simp)
      --> x : Space
      --> ⊢ … = v.ofLp 0 * (↑↑F x * (sla 0 ‖x‖ / √‖x‖) * inner ℝ x v ^ n * mo ![k 0 + 1, k 1, k 2] x) + v.ofLp 1 * (↑↑F x * (sla 0 ‖x‖ / √‖x‖) * inner ℝ x v ^ n * mo ![k 0, k 1 + 1, k 2] x) + v.ofLp 2 * (↑↑F x * (sla 0 ‖x‖ / √‖x‖) * inner ℝ x v ^ n * mo ![k 0, k 1, k 2 + 1] x)
      rw [pow_succ]; generalize (inner ℝ x v)^n = z
      --> z : ℝ
      --> ⊢ ↑↑F x * (sla 0 ‖x‖ / √‖x‖) * (z * inner ℝ x v) * mo k x = v.ofLp 0 * (↑↑F x * (sla 0 ‖x‖ / √‖x‖) * z * mo ![k 0 + 1, k 1, k 2] x) + v.ofLp 1 * (↑↑F x * (sla 0 ‖x‖ / √‖x‖) * z * mo ![k 0, k 1 + 1, k 2] x) + v.ofLp 2 * (↑↑F x * (sla 0 ‖x‖ / √‖x‖) * z * mo ![k 0, k 1, k 2 + 1] x)
      simp [mo, PiLp.inner_apply, Fin.sum_univ_three]; ring
lemma hyd (g : XS) (h : ∀ v ∈ VS 4, inner ℝ (JJ v) (JJ g) = 0) : 22*inner ℝ (JJ g) (JJ g) ≤ QB g g := by
  have key (n) (hn : 4 ≤ n) : ∃ f : XS, g-f ∈ VS n ∧ (∀ v ∈ VS n, inner ℝ (JJ v) (JJ f) = 0) ∧ QB f f-22*inner ℝ (JJ f) (JJ f) ≤ QB g g-22*inner ℝ (JJ g) (JJ g) := by
    induction n, hn using Nat.le_induction with
    --> ⊢ ∃ f, g - f ∈ VS 4 ∧ (∀ v ∈ VS 4, inner ℝ (JJ v) (JJ f) = 0) ∧ …
    | base => exact ⟨g, by simp, h, le_rfl⟩
    | succ n hn ih =>
      --> ih : ∃ f, g - f ∈ VS n ∧ (∀ v ∈ VS n, inner ℝ (JJ v) (JJ f) = 0) ∧ (QB f) f - 22 * inner ℝ (JJ f) (JJ f) ≤ (QB g) g - 22 * inner ℝ (JJ g) (JJ g)
      --> ⊢ ∃ f, g - f ∈ VS (n + 1) ∧ (∀ v ∈ VS (n + 1), inner ℝ (JJ v) (JJ f) = 0) ∧ …
      obtain ⟨f, a, b, c⟩ := ih
      --> f : ↥XS;  a : g - f ∈ VS n;  b : ∀ v ∈ VS n, inner ℝ (JJ v) (JJ f) = 0
      --> c : (QB f) f - 22 * inner ℝ (JJ f) (JJ f) ≤ (QB g) g - 22 * inner ℝ (JJ g) (JJ g)
      have := VS_fd (n+1)
      --> this : FiniteDimensional ℝ ↥(VS (n + 1))
      obtain ⟨_, ⟨v, m, rfl⟩, o⟩ := Submodule.HasOrthogonalProjection.exists_orthogonal (K := (VS (n+1)).map JJ) (JJ f)
      --> v : ↥XS;  m : v ∈ ↑(VS (n + 1));  o : JJ f - JJ v ∈ (Submodule.map JJ (VS (n + 1)))ᗮ
      have o (w) (m : w ∈ VS (n+1)) := o _ (Submodule.mem_map_of_mem m)
      --> o : ∀ w ∈ VS (n + 1), inner ℝ (JJ w) (JJ f - JJ v) = 0
      refine ⟨f-v, by rw [← sub_add]; exact add_mem (VS_mono n.le_succ a) m, by simpa only [map_sub] using o, le_trans ?_ c⟩
      --> ⊢ (QB (f - v)) (f - v) - 22 * inner ℝ (JJ (f - v)) (JJ (f - v)) ≤ (QB f) f - 22 * inner ℝ (JJ f) (JJ f)
      obtain ⟨w, l, e⟩ := VS_tri n v m
      --> w : ↥XS;  l : w ∈ VS n
      --> e : ∀ (g : ↥XS), (QB v) g = 4.4 * (↑n + 1) * inner ℝ (JJ v) (JJ g) + inner ℝ (JJ w) (JJ g)
      have o1 := o v m; have o2 := o w (VS_mono n.le_succ l)
      --> o1 : inner ℝ (JJ v) (JJ f - JJ v) = 0;  o2 : inner ℝ (JJ w) (JJ f - JJ v) = 0
      rw [inner_sub_right, sub_eq_zero] at o1 o2
      --> o1 : inner ℝ (JJ v) (JJ f) = inner ℝ (JJ v) (JJ v)
      --> o2 : inner ℝ (JJ w) (JJ f) = inner ℝ (JJ w) (JJ v)
      simp only [map_sub, LinearMap.sub_apply, inner_sub_left, inner_sub_right, QB_c f v, e, real_inner_comm (JJ v) (JJ f), o1, ← o2, b w l]
      --> ⊢ (QB f) f - (4.4 * (↑n + 1) * inner ℝ (JJ v) (JJ v) + 0) - (4.4 * (↑n + 1) * inner ℝ (JJ v) (JJ v) + 0 - (4.4 * (↑n + 1) * inner ℝ (JJ v) (JJ v) + 0)) - 22 * (inner ℝ (JJ f) (JJ f) - inner ℝ (JJ v) (JJ v) - (inner ℝ (JJ v) (JJ v) - inner ℝ (JJ v) (JJ v))) ≤ …
      have : (4:ℝ) ≤ n := by exact_mod_cast hn
      nlinarith [real_inner_self_nonneg (x := JJ v)]
  have : JJ g ∈ closure ((⨆ n, VS n).map JJ : Set _) := by rw [← Submodule.topologicalClosure_coe, VS_dense]; /-> ⊢ JJ g ∈ ↑⊤ -/ trivial
  --> this : JJ g ∈ closure ↑(Submodule.map JJ (⨆ n, VS n))
  have := closure_minimal (t := {y | 22*inner ℝ (JJ g) (JJ g) ≤ QB g g+22*inner ℝ (JJ g-y) (JJ g-y)}) ?_ (isClosed_le (by fun_prop) (by fun_prop)) this
  --> this : JJ g ∈ {y | 22 * inner ℝ (JJ g) (JJ g) ≤ (QB g) g + 22 * inner ℝ (JJ g - y) (JJ g - y)}
  · simpa using this
  --> ⊢ ↑(Submodule.map JJ (⨆ n, VS n)) ⊆ {y | 22 * inner ℝ (JJ g) (JJ g) ≤ (QB g) g + 22 * inner ℝ (JJ g - y) (JJ g - y)}
  rintro _ ⟨v, m, rfl⟩
  --> v : ↥XS;  m : v ∈ ↑(⨆ n, VS n)
  --> ⊢ JJ v ∈ {y | 22 * inner ℝ (JJ g) (JJ g) ≤ (QB g) g + 22 * inner ℝ (JJ g - y) (JJ g - y)}
  obtain ⟨n, m⟩ := (Submodule.mem_iSup_of_directed _ VS_mono.directed_le).1 m
  --> n : ℕ;  m : v ∈ VS n
  obtain ⟨f, a, b, c⟩ := key (n+4) (by omega)
  --> f : ↥XS;  a : g - f ∈ VS (n + 4);  b : ∀ v ∈ VS (n + 4), inner ℝ (JJ v) (JJ f) = 0
  --> c : (QB f) f - 22 * inner ℝ (JJ f) (JJ f) ≤ (QB g) g - 22 * inner ℝ (JJ g) (JJ g)
  have p : 0 ≤ QB f f := by simp only [QB_ap, Tk, ← sq]; /-> ⊢ 0 ≤ (∑ x, ∫ (x_1 : Space), Dr x (↑f) x_1 ^ 2) / 2 + 9.68 * ∫ (x : Space), ↑f x ^ 2 -/ positivity
  have o := b _ (sub_mem a (VS_mono (by omega) m))
  --> o : inner ℝ (JJ (g - f - v)) (JJ f) = 0
  show _ ≤ _+22*inner ℝ (JJ g-JJ v) (JJ g-JJ v)
  --> ⊢ 22 * inner ℝ (JJ g) (JJ g) ≤ (QB g) g + 22 * inner ℝ (JJ g - JJ v) (JJ g - JJ v)
  rw [show JJ g-JJ v = JJ (g-f-v)+JJ f by simp only [map_sub]; abel, real_inner_add_add_self, o]
  --> ⊢ 22 * inner ℝ (JJ g) (JJ g) ≤ (QB g) g + 22 * (inner ℝ (JJ (g - f - v)) (JJ (g - f - v)) + 2 * 0 + inner ℝ (JJ f) (JJ f))
  linarith [real_inner_self_nonneg (x := JJ (g-f-v))]
def qh (f g : XS) := QB f g-22*inner ℝ (JJ f) (JJ g)
lemma qh_sub (f g) : qh (f-g) (f-g) = qh f f-2*qh g f+qh g g := by
  simp only [qh, map_sub, LinearMap.sub_apply, inner_sub_left, inner_sub_right, QB_c f g, real_inner_comm (JJ g) (JJ f)]; /-> ⊢ (QB f) f - (QB g) f - ((QB g) f - (QB g) g) - 22 * (inner ℝ (JJ f) (JJ f) - inner ℝ (JJ g) (JJ f) - (inner ℝ (JJ g) (JJ f) - inner ℝ (JJ g) (JJ g))) = (QB f) f - 22 * inner ℝ (JJ f) (JJ f) - 2 * ((QB g) f - 22 * inner ℝ (JJ g) (JJ f)) + ((QB g) g - 22 * inner ℝ (JJ g) (JJ g)) -/ ring
lemma index30 {ι : Type} [Fintype ι] (hc : Fintype.card ι = 30) (p : ι → XS) (h : ∀ c : ι → ℝ, 0 ≤ qh (∑ i, c i•p i) (∑ i, c i•p i) → c = 0) (f : XS) :
    ∃ c : ι → ℝ, 0 ≤ qh (f-∑ i, c i•p i) (f-∑ i, c i•p i) := by
  let L : XS →ₗ[ℝ] (IXs 4 → ℝ) := LinearMap.pi fun i => (innerₗ _ (JJ (gen 4 i))).comp JJ
  have k (g) (e : L g = 0) : 0 ≤ qh g g := by
    refine sub_nonneg.2 (hyd g fun v m => ?_)
    --> v : ↥XS;  m : v ∈ VS 4  ⊢ inner ℝ (JJ v) (JJ g) = 0
    have : Submodule.span ℝ (Set.range (gen 4)) ≤ LinearMap.ker (((innerₗ _).flip (JJ g)).comp JJ) := by
      rw [Submodule.span_le]; rintro _ ⟨i, rfl⟩; /-> i : ↥(IXs 4)  ⊢ gen 4 i ∈ ↑((innerₗ ↥(Lp ℝ 2 volume)).flip (JJ g) ∘ₗ JJ).ker -/ exact congrFun e i
    --> this : Submodule.span ℝ (Set.range (gen 4)) ≤ ((innerₗ ↥(Lp ℝ 2 volume)).flip (JJ g) ∘ₗ JJ).ker
    exact this (VS_le 4 m)
  let T := L.comp (Fintype.linearCombination ℝ p)
  have : Function.Injective T := (injective_iff_map_eq_zero T).2 fun c e => h c (k _ e)
  obtain ⟨c, e⟩ := (LinearMap.injective_iff_surjective_of_finrank_eq_finrank (by simp [hc]; decide +kernel)).1 this (L f)
  --> c : ι → ℝ;  e : T c = L f
  exact ⟨c, k _ (by rw [map_sub, ← e]; /-> ⊢ T c - L (∑ i, c i • p i) = 0 -/ exact sub_self _)⟩
end
noncomputable section
open MeasureTheory Finset
set_option maxHeartbeats 1000000
set_option maxRecDepth 10000
open Numerics Set
def wq (a : ℝ) := 1/√a
lemma sp0 : 0 < sp := by unfold sp; positivity
lemma gm0 : gm 0 = 1 := by rw [gm]; simp
lemma gm1 : gm 1 = 0 := by rw [gm]; simp
lemma gm2 (n : ℕ) : gm (n+2) = (n+1)/2*gm n := by rw [gm]; simp; left; ring
lemma gmo (n) : n%2 = 1 → gm n = 0 := by
  induction n using Nat.twoStepInduction <;> simp_all [gm1, gm2]
lemma gi1 {a : ℝ} (h : 0 < a) (n : ℕ) : HI (fun x : ℝ => x^n*Real.exp (-a*x^2)) (sp*gm n*wq a^(n+1)) := by
  have i (n : ℕ) : Integrable fun x : ℝ => x^n*Real.exp (-a*x^2) := by simpa using integrable_rpow_mul_exp_neg_mul_sq h (s := n) (by linarith [n.cast_nonneg (α := ℝ)])
  have r (n : ℕ) := by
    have j := ((hi (i (n-1))).cm n).sub ((hi (i (n+1))).cm (2*a))
    --> j : HI (fun x => ↑n * (x ^ (n - 1) * Real.exp (-a * x ^ 2)) - 2 * a * (x ^ (n + 1) * Real.exp (-a * x ^ 2))) ((↑n * ∫ (x : ℝ), x ^ (n - 1) * Real.exp (-a * x ^ 2)) - 2 * a * ∫ (x : ℝ), x ^ (n + 1) * Real.exp (-a * x ^ 2))
    exact j.2.symm.trans (integral_eq_zero_of_hasDerivAt_of_integrable (fun x => ((hasDerivAt_pow n x).fun_mul ((hasDerivAt_pow 2 x).const_mul (-a)).exp).congr_deriv (by simp; ring)) j.1 (i n))
  --> r : ∀ (n : ℕ), (↑n * ∫ (x : ℝ), x ^ (n - 1) * Real.exp (-a * x ^ 2)) - 2 * a * ∫ (x : ℝ), x ^ (n + 1) * Real.exp (-a * x ^ 2) = 0
  refine ⟨i n, ?_⟩
  --> ⊢ ∫ (x : ℝ), x ^ n * Real.exp (-a * x ^ 2) = sp * gm n * wq a ^ (n + 1)
  induction n using Nat.twoStepInduction with
  --> ⊢ ∫ (x : ℝ), x ^ 0 * Real.exp (-a * x ^ 2) = sp * gm 0 * wq a ^ (0 + 1)
  | zero => simp only [pow_zero, one_mul, integral_gaussian]; simp [gm0, sp, wq, Real.sqrt_div' _ h.le]; /-> ⊢ √Real.pi / √a = √Real.pi * (√a)⁻¹ -/ rfl
  --> ⊢ ∫ (x : ℝ), x ^ 1 * Real.exp (-a * x ^ 2) = sp * gm 1 * wq a ^ (1 + 1)
  | one => simpa [gm1, h.ne'] using r 0
  | more n ih _ =>
    --> ih : ∫ (x : ℝ), x ^ n * Real.exp (-a * x ^ 2) = sp * gm n * wq a ^ (n + 1)
    --> a✝ : ∫ (x : ℝ), x ^ (n + 1) * Real.exp (-a * x ^ 2) = sp * gm (n + 1) * wq a ^ (n + 1 + 1)
    --> ⊢ ∫ (x : ℝ), x ^ (n + 2) * Real.exp (-a * x ^ 2) = sp * gm (n + 2) * wq a ^ (n + 2 + 1)
    have := r (n+1); rw [Nat.add_sub_cancel, ih] at this
    --> this : ↑(n + 1) * (sp * gm n * wq a ^ (n + 1)) - 2 * a * ∫ (x : ℝ), x ^ (n + 1 + 1) * Real.exp (-a * x ^ 2) = 0
    have w : a*wq a^2 = 1 := by simp [wq, h.le, h.ne']
    apply mul_left_cancel₀ h.ne'; rw [gm2]; push_cast at this
    --> this : (↑n + 1) * (sp * gm n * wq a ^ (n + 1)) - 2 * a * ∫ (x : ℝ), x ^ (n + 1 + 1) * Real.exp (-a * x ^ 2) = 0
    --> ⊢ a * ∫ (x : ℝ), x ^ (n + 2) * Real.exp (-a * x ^ 2) = a * (sp * ((↑n + 1) / 2 * gm n) * wq a ^ (n + 2 + 1))
    linear_combination -this/2-(n+1)/2*sp*gm n*wq a^(n+1)*w
lemma prod3 (f g h : ℝ → ℝ) : ∫ x : Space, f (x 0)*g (x 1)*h (x 2) = (∫ x, f x)*(∫ x, g x)*∫ x, h x := by
  rw [toPi]; simpa [Fin.prod_univ_three] using integral_fintype_prod_volume_eq_prod ![f, g, h]
def ga (a : ℝ) (x : Space) := Real.exp (-a*‖x‖^2)
lemma gaB {a} (h : 0 < a) : Bd 0 (ga a) := bdG h
lemma ga_add (a b x) : ga (a+b) x = ga a x*ga b x := by simp only [ga, ← Real.exp_add]; congr 1; ring
lemma gi3 {a : ℝ} (h : 0 < a) (k) : HI (fun x => mo k x*ga a x) (gm (k 0)*gm (k 1)*gm (k 2)*(sp^3*wq a^(dg k+3))) := by
  refine ⟨((bdG h).mo k).int, ((icg fun x => ?_).trans (prod3 (fun x => x^k 0*Real.exp (-a*x^2)) (fun x => x^k 1*Real.exp (-a*x^2)) (fun x => x^k 2*Real.exp (-a*x^2)))).trans ?_⟩
  --> x : Space
  --> ⊢ mo k x * ga a x = x.ofLp 0 ^ k 0 * Real.exp (-a * x.ofLp 0 ^ 2) * (x.ofLp 1 ^ k 1 * Real.exp (-a * x.ofLp 1 ^ 2)) * (x.ofLp 2 ^ k 2 * Real.exp (-a * x.ofLp 2 ^ 2))
  · simp only [ga, mo, nsq, mul_add, Real.exp_add]; /-> ⊢ x.ofLp 0 ^ k 0 * (x.ofLp 1 ^ k 1 * x.ofLp 2 ^ k 2) * (Real.exp (-a * x.ofLp 0 ^ 2) * Real.exp (-a * x.ofLp 1 ^ 2) * Real.exp (-a * x.ofLp 2 ^ 2)) = … -/ ring
  --> ⊢ ((∫ (x : ℝ), x ^ k 0 * Real.exp (-a * x ^ 2)) * ∫ (x : ℝ), x ^ k 1 * Real.exp (-a * x ^ 2)) * ∫ (x : ℝ), x ^ k 2 * Real.exp (-a * x ^ 2) = gm (k 0) * gm (k 1) * gm (k 2) * (sp ^ 3 * wq a ^ (dg k + 3))
  · simp only [(gi1 h _).2, dg]; /-> ⊢ sp * gm (k 0) * wq a ^ (k 0 + 1) * (sp * gm (k 1) * wq a ^ (k 1 + 1)) * (sp * gm (k 2) * wq a ^ (k 2 + 1)) = gm (k 0) * gm (k 1) * gm (k 2) * (sp ^ 3 * wq a ^ (k 0 + k 1 + k 2 + 3)) -/ ring
lemma cgz {n a} (h : cg n a ≠ 0) : a ≤ n ∧ (n-a)%2 = 0 := by
  simp [cg, ch, Nat.choose_eq_zero_iff] at h; have := mt (gmo (n-a)) h.2; /-> h : a ≤ n ∧ ¬gm (n - a) = 0;  this : ¬(n - a) % 2 = 1 -/ omega
lemma gs1 {a : ℝ} (h : 0 < a) (n : ℕ) (c : ℝ) : ∫ x : ℝ, x^n*Real.exp (-a*(x-c)^2) = ∑ i ∈ Finset.range (n+1), cg n i*(c^i*sp*wq a^(n-i+1)) := by
  rw [← integral_add_left_eq_self _ c]; simp only [add_sub_cancel_left, add_pow, sum_mul]
  --> ⊢ ∫ (x : ℝ), ∑ i ∈ Finset.range (n + 1), c ^ i * x ^ (n - i) * ↑(n.choose i) * Real.exp (-a * x ^ 2) ∂volume = …
  exact (HI.sum _ fun i _ => ((gi1 h (n-i)).cm (c^i*n.choose i)).cg (fun x => by ring) (by simp only [cg, ch]; ring)).2
local notation "rg" => Finset.range
lemma gs3 {B : ℝ} (h : 0 < B) (k) (c : ℝ) (x : Space) : ∫ y, mo k y*ga B (y-c•x) = ∑ j ∈ rg (dg k/2+1), ∑ a ∈ rg (dg k-2*j+1), ∑ b ∈ rg (dg k-2*j+1-a),
    cg (k 0) a*cg (k 1) b*cg (k 2) (dg k-2*j-a-b)*(sp^3*c^(dg k-2*j)*wq B^(2*j+3)*mo ![a, b, dg k-2*j-a-b] x) := by
  refine ((icg fun y => ?_).trans (prod3 (fun y => y^k 0*Real.exp (-B*(y-c*x 0)^2)) (fun y => y^k 1*Real.exp (-B*(y-c*x 1)^2)) (fun y => y^k 2*Real.exp (-B*(y-c*x 2)^2)))).trans ?_
  --> y : Space
  --> ⊢ mo k y * ga B (y - c • x) = y.ofLp 0 ^ k 0 * Real.exp (-B * (y.ofLp 0 - c * x.ofLp 0) ^ 2) * (y.ofLp 1 ^ k 1 * Real.exp (-B * (y.ofLp 1 - c * x.ofLp 1) ^ 2)) * (y.ofLp 2 ^ k 2 * Real.exp (-B * (y.ofLp 2 - c * x.ofLp 2) ^ 2))
  · simp only [ga, mo, nsq, mul_add, Real.exp_add]; simp; /-> ⊢ y.ofLp 0 ^ k 0 * (y.ofLp 1 ^ k 1 * y.ofLp 2 ^ k 2) * (Real.exp (-(B * (y.ofLp 0 - c * x.ofLp 0) ^ 2)) * Real.exp (-(B * (y.ofLp 1 - c * x.ofLp 1) ^ 2)) * Real.exp (-(B * (y.ofLp 2 - c * x.ofLp 2) ^ 2))) = y.ofLp 0 ^ k 0 * Real.exp (-(B * (y.ofLp 0 - c * x.ofLp 0) ^ 2)) * (y.ofLp 1 ^ k 1 * Real.exp (-(B * (y.ofLp 1 - c * x.ofLp 1) ^ 2))) * (y.ofLp 2 ^ k 2 * Real.exp (-(B * (y.ofLp 2 - c * x.ofLp 2) ^ 2))) -/ ring
  --> ⊢ ((∫ (x_1 : ℝ), x_1 ^ k 0 * Real.exp (-B * (x_1 - c * x.ofLp 0) ^ 2)) * ∫ (x_1 : ℝ), x_1 ^ k 1 * Real.exp (-B * (x_1 - c * x.ofLp 1) ^ 2)) * ∫ (x_1 : ℝ), x_1 ^ k 2 * Real.exp (-B * (x_1 - c * x.ofLp 2) ^ 2) = …
  simp only [gs1 h]; rw [sum_mul_sum, ← sum_product', sum_mul_sum, ← sum_product']; simp only [sum_sigma']
  have d : dg k = k 0+k 1+k 2 := rfl
  have key (a b e j : ℕ) (H : a+b+e+2*j = dg k) : cg (k 0) a*((c*x 0)^a*sp*wq B^(k 0-a+1))*(cg (k 1) b*((c*x 1)^b*sp*wq B^(k 1-b+1)))*(cg (k 2) e*((c*x 2)^e*sp*wq B^(k 2-e+1))) = cg (k 0) a*cg (k 1) b*cg (k 2) e*(sp^3*c^(dg k-2*j)*wq B^(2*j+3)*mo ![a, b, e] x) := by
    by_cases p : cg (k 0) a = 0; /-> p : cg (k 0) a = 0 -/ simp [p]
    --> p : ¬cg (k 0) a = 0
    by_cases q : cg (k 1) b = 0; /-> q : cg (k 1) b = 0 -/ simp [q]
    --> q : ¬cg (k 1) b = 0
    by_cases r : cg (k 2) e = 0; /-> r : cg (k 2) e = 0 -/ simp [r]
    --> r : ¬cg (k 2) e = 0
    have := cgz p; have := cgz q; have := cgz r
    --> this✝¹ : a ≤ k 0 ∧ (k 0 - a) % 2 = 0;  this✝ : b ≤ k 1 ∧ (k 1 - b) % 2 = 0
    --> this : e ≤ k 2 ∧ (k 2 - e) % 2 = 0
    rw [show dg k-2*j = a+b+e by omega, show 2*j = (k 0-a)+(k 1-b)+(k 2-e) by omega]; simp [mo]; /-> ⊢ … = … * (sp ^ 3 * c ^ (a + b + e) * wq B ^ (k 0 - a + (k 1 - b) + (k 2 - e) + 3) * (x.ofLp 0 ^ a * (x.ofLp 1 ^ b * x.ofLp 2 ^ e))) -/ ring
  symm; refine sum_bij_ne_zero (fun z _ _ => ((z.2.1, z.2.2), dg k-2*z.1-z.2.1-z.2.2)) ?_ ?_ ?_ ?_
  · rintro ⟨j, a, b⟩ m n; simp only [mul_ne_zero_iff] at n
    --> j a b : ℕ
    --> m : ⟨j, ⟨a, b⟩⟩ ∈ (rg (dg k / 2 + 1)).sigma fun a => (rg (dg k - 2 * a + 1)).sigma fun a_1 => rg (dg k - 2 * a + 1 - a_1)
    --> n : ((cg (k 0) a ≠ 0 ∧ cg (k 1) b ≠ 0) ∧ cg (k 2) (dg k - 2 * j - a - b) ≠ 0) ∧ ((sp ^ 3 ≠ 0 ∧ c ^ (dg k - 2 * j) ≠ 0) ∧ wq B ^ (2 * j + 3) ≠ 0) ∧ mo ![a, b, dg k - 2 * j - a - b] x ≠ 0
    --> ⊢ ((⟨j, ⟨a, b⟩⟩.snd.fst, ⟨j, ⟨a, b⟩⟩.snd.snd), dg k - 2 * ⟨j, ⟨a, b⟩⟩.fst - ⟨j, ⟨a, b⟩⟩.snd.fst - ⟨j, ⟨a, b⟩⟩.snd.snd) ∈ (rg (k 0 + 1) ×ˢ rg (k 1 + 1)) ×ˢ rg (k 2 + 1)
    have := cgz n.1.1.1; have := cgz n.1.1.2; have := cgz n.1.2; simp; /-> this✝¹ : a ≤ k 0 ∧ (k 0 - a) % 2 = 0;  this✝ : b ≤ k 1 ∧ (k 1 - b) % 2 = 0;  this : dg k - 2 * j - a - b ≤ k 2 ∧ (k 2 - (dg k - 2 * j - a - b)) % 2 = 0  ⊢ (a ≤ k 0 ∧ b ≤ k 1) ∧ dg k ≤ k 2 + b + a + 2 * j -/ omega
  · rintro ⟨j, a, b⟩ m _ ⟨j', a', b'⟩ m' _; simp at m m' ⊢; omega
  · rintro ⟨⟨a, b⟩, e⟩ - n; have n' := n; simp only [mul_ne_zero_iff] at n
    --> e a b : ℕ
    --> n' : cg (k 0) ((a, b), e).1.1 * ((c * x.ofLp 0) ^ ((a, b), e).1.1 * sp * wq B ^ (k 0 - ((a, b), e).1.1 + 1)) * (cg (k 1) ((a, b), e).1.2 * ((c * x.ofLp 1) ^ ((a, b), e).1.2 * sp * wq B ^ (k 1 - ((a, b), e).1.2 + 1))) * (cg (k 2) ((a, b), e).2 * ((c * x.ofLp 2) ^ ((a, b), e).2 * sp * wq B ^ (k 2 - ((a, b), e).2 + 1))) ≠ 0
    --> n : ((cg (k 0) a ≠ 0 ∧ ((c * x.ofLp 0) ^ a ≠ 0 ∧ sp ≠ 0) ∧ wq B ^ (k 0 - a + 1) ≠ 0) ∧ cg (k 1) b ≠ 0 ∧ ((c * x.ofLp 1) ^ b ≠ 0 ∧ sp ≠ 0) ∧ wq B ^ (k 1 - b + 1) ≠ 0) ∧ cg (k 2) e ≠ 0 ∧ ((c * x.ofLp 2) ^ e ≠ 0 ∧ sp ≠ 0) ∧ wq B ^ (k 2 - e + 1) ≠ 0
    --> ⊢ (long)
    have := cgz n.1.1.1; have := cgz n.1.2.1; have := cgz n.2.1
    --> this✝¹ : a ≤ k 0 ∧ (k 0 - a) % 2 = 0;  this✝ : b ≤ k 1 ∧ (k 1 - b) % 2 = 0
    --> this : e ≤ k 2 ∧ (k 2 - e) % 2 = 0  ⊢ (long)
    obtain ⟨j, H⟩ : ∃ j, a+b+e+2*j = dg k := ⟨(dg k-a-b-e)/2, by omega⟩
    have z : dg k-2*j-a-b = e := by omega
    exact ⟨⟨j, a, b⟩, by simp; omega, by dsimp only; rwa [z, ← key _ _ _ _ H], by simp [z]⟩
  · rintro ⟨j, a, b⟩ m -; simp at m; /-> j a b : ℕ;  m : j ≤ dg k / 2 ∧ a ≤ dg k - 2 * j ∧ b < dg k - 2 * j + 1 - a  ⊢ (long) -/ exact (key _ _ _ _ (by dsimp only; omega)).symm
def AM (e k : Fin 3 → ℕ) (j : ℕ) := ∑ a ∈ rg (dg k-2*j+1), ∑ b ∈ rg (dg k-2*j+1-a), gm (e 0+a)*gm (e 1+b)*gm (e 2+(dg k-2*j-a-b))*(cg (k 0) a*cg (k 1) b*cg (k 2) (dg k-2*j-a-b))
lemma g6 {a b s A B c : ℝ} (ha : 0 < a) (hb : 0 < b) (hs : 0 ≤ s) (hA : 0 < A) (e1 : b+s = B) (e2 : s = B*c) (e3 : a+s = A+B*c^2) (e k) :
    HI (fun z : Space × Space => Real.exp (-s*‖z.1-z.2‖^2)*(mo e z.1*ga a z.1*(mo k z.2*ga b z.2))) (∑ j ∈ rg (dg k/2+1), AM e k j*(sp^6*c^(dg k-2*j)*wq B^(2*j+3)*wq A^(dg e+(dg k-2*j)+3))) := by
  have i := ((gi3 ha e).1.mul_prod (gi3 hb k).1).bdd_mul (f := fun z => Real.exp (-s*‖z.1-z.2‖^2)) (c := 1) (Continuous.aestronglyMeasurable (by fun_prop)) (.of_forall fun z => by simp; /-> z : Space × Space  ⊢ 0 ≤ s * ‖z.1 - z.2‖ ^ 2 -/ positivity)
  --> i : Integrable (fun x => Real.exp (-s * ‖x.1 - x.2‖ ^ 2) * (mo e x.1 * ga a x.1 * (mo k x.2 * ga b x.2))) (volume.prod volume)
  refine ⟨i, (integral_prod _ i).trans ?_⟩
  --> ⊢ ∫ (x : Space) (y : Space), Real.exp (-s * ‖(x, y).1 - (x, y).2‖ ^ 2) * (mo e (x, y).1 * ga a (x, y).1 * (mo k (x, y).2 * ga b (x, y).2)) = ∑ j ∈ rg (dg k / 2 + 1), …
  have (x y : Space) : Real.exp (-s*‖x-y‖^2)*(mo e x*ga a x*(mo k y*ga b y)) = mo k y*ga B (y-c•x)*(mo e x*ga A x) := by
    have : Real.exp (-s*‖x-y‖^2)*ga a x*ga b y = ga B (y-c•x)*ga A x := by
      simp only [ga, ← Real.exp_add, nsq]; congr 1; rw [eq_sub_of_add_eq e1, eq_sub_of_add_eq e3, e2]; simp; /-> ⊢ -(B * c * ((x.ofLp 0 - y.ofLp 0) ^ 2 + (x.ofLp 1 - y.ofLp 1) ^ 2 + (x.ofLp 2 - y.ofLp 2) ^ 2)) + (B * c - (A + B * c ^ 2)) * (x.ofLp 0 ^ 2 + x.ofLp 1 ^ 2 + x.ofLp 2 ^ 2) + (B * c - B) * (y.ofLp 0 ^ 2 + y.ofLp 1 ^ 2 + y.ofLp 2 ^ 2) = -(B * ((y.ofLp 0 - c * x.ofLp 0) ^ 2 + (y.ofLp 1 - c * x.ofLp 1) ^ 2 + (y.ofLp 2 - c * x.ofLp 2) ^ 2)) + -(A * (x.ofLp 0 ^ 2 + x.ofLp 1 ^ 2 + x.ofLp 2 ^ 2)) -/ ring
    linear_combination mo e x*mo k y*this
  simp only [this, integral_mul_const, gs3 (show 0 < B by linarith), AM, sum_mul]
  refine (HI.sum _ fun j _ => HI.sum _ fun p hp => HI.sum _ fun q hq => ?_).2
  --> j : ℕ;  x✝ : j ∈ rg (dg k / 2 + 1);  p : ℕ;  hp : p ∈ rg (dg k - 2 * j + 1);  q : ℕ
  --> hq : q ∈ rg (dg k - 2 * j + 1 - p)
  --> ⊢ HI (fun x => cg (k 0) p * cg (k 1) q * cg (k 2) (dg k - 2 * j - p - q) * (sp ^ 3 * c ^ (dg k - 2 * j) * wq B ^ (2 * j + 3) * mo ![p, q, dg k - 2 * j - p - q] x) * (mo e x * ga A x)) (gm (e 0 + p) * gm (e 1 + q) * gm (e 2 + (dg k - 2 * j - p - q)) * (cg (k 0) p * cg (k 1) q * cg (k 2) (dg k - 2 * j - p - q)) * …)
  refine ((gi3 hA (e+![p, q, dg k-2*j-p-q])).cm (cg (k 0) p*cg (k 1) q*cg (k 2) (dg k-2*j-p-q)*(sp^3*c^(dg k-2*j)*wq B^(2*j+3)))).cg (fun x => by simp [mo]; ring) ?_
  --> ⊢ … * … = cg (k 0) p * cg (k 1) q * cg (k 2) (dg k - 2 * j - p - q) * (sp ^ 3 * c ^ (dg k - 2 * j) * wq B ^ (2 * j + 3)) * (gm ((e + ![p, q, dg k - 2 * j - p - q]) 0) * gm ((e + ![p, q, dg k - 2 * j - p - q]) 1) * gm ((e + ![p, q, dg k - 2 * j - p - q]) 2) * (sp ^ 3 * wq A ^ (dg (e + ![p, q, dg k - 2 * j - p - q]) + 3)))
  rw [show dg (e+![p, q, dg k-2*j-p-q]) = dg e+(dg k-2*j) by simp [dg] at *; omega]; simp; /-> ⊢ … = … * (gm (e 0 + p) * gm (e 1 + q) * gm (e 2 + (dg k - 2 * j - p - q)) * (sp ^ 3 * wq A ^ (dg e + (dg k - 2 * j) + 3))) -/ ring
def sig (t : ℝ) := √(1-t^2)
lemma sigp {t : ℝ} (h : t ∈ Set.Ico 0 1) : 0 < sig t ∧ sig t^2 = 1-t^2 := by
  have : 0 < 1-t^2 := by nlinarith [h.1, h.2]
  exact ⟨Real.sqrt_pos.2 this, Real.sq_sqrt this.le⟩
def Pj (e i j k : ℕ) (g τ : ℝ) := τ^k*(g*τ+1)^i*(-τ+1)^(j+e)
def Cj (m n j : ℕ) (a b : ℝ) := sp^6*(a/(a+b))^(n-2*j)*wq a^(m+(n-2*j)+3)*wq b^(2*j+3)
lemma g6t {a b t : ℝ} (ha : 0 < a) (hb : 0 < b) (h : t ∈ Set.Ico 0 1) (e k) (o : dg k ≤ dg e ∧ (dg e+dg k)%2 = 0) :
    HI (fun z : Space × Space => Real.exp (-(a*b/(a+b)*(t/sig t)^2)*‖z.1-z.2‖^2)*(mo e z.1*ga a z.1*(mo k z.2*ga b z.2))) (∑ j ∈ rg (dg k/2+1), AM e k j*Cj (dg e) (dg k) j a b*(sig t^3*Pj 0 ((dg e-dg k)/2) j (dg k-2*j) (-(b/(a+b))) (t^2))) := by
  obtain ⟨p, q⟩ := sigp h; generalize sig t = σ at *
  --> σ : ℝ;  p : 0 < σ;  q : σ ^ 2 = 1 - t ^ 2
  --> ⊢ HI (fun z => Real.exp (-(a * b / (a + b) * (t / σ) ^ 2) * ‖z.1 - z.2‖ ^ 2) * …) (∑ j ∈ rg (dg k / 2 + 1), AM e k j * Cj (dg e) (dg k) j a b * (σ ^ 3 * …))
  have q : t^2 = 1-σ^2 := by linarith
  obtain ⟨r, r0, r2⟩ : ∃ r : ℝ, 0 < r ∧ r^2 = (a+b*σ^2)/(a+b) := ⟨√_, by positivity, Real.sq_sqrt (by positivity)⟩
  refine (g6 (A := a/r^2) (B := b*r^2/σ^2) (c := a/(a+b)*t^2/r^2) ha hb (by positivity) (by positivity) ?_ ?_ ?_ e k).cg (fun _ => rfl) ?_
  --> ⊢ b + a * b / (a + b) * (t / σ) ^ 2 = b * r ^ 2 / σ ^ 2
  iterate 3 (rw [div_pow, r2, q]; field_simp <;> ring)
  --> ⊢ ∑ j ∈ rg (dg k / 2 + 1), … = ∑ j ∈ rg (dg k / 2 + 1), AM e k j * (sp ^ 6 * (a / (a + b) * t ^ 2 / r ^ 2) ^ (dg k - 2 * j) * wq (b * r ^ 2 / σ ^ 2) ^ (2 * j + 3) * wq (a / r ^ 2) ^ (dg e + (dg k - 2 * j) + 3))
  sg j hj; rw [Finset.mem_range] at hj
  --> j : ℕ;  hj : j < dg k / 2 + 1
  --> ⊢ AM e k j * Cj (dg e) (dg k) j a b * (σ ^ 3 * Pj 0 ((dg e - dg k) / 2) j (dg k - 2 * j) (-(b / (a + b))) (t ^ 2)) = AM e k j * (sp ^ 6 * (a / (a + b) * t ^ 2 / r ^ 2) ^ (dg k - 2 * j) * wq (b * r ^ 2 / σ ^ 2) ^ (2 * j + 3) * wq (a / r ^ 2) ^ (dg e + (dg k - 2 * j) + 3))
  obtain ⟨n, hn⟩ : ∃ n, dg k = n+2*j := ⟨dg k-2*j, by omega⟩
  obtain ⟨i, hi⟩ : ∃ i, dg e = dg k+2*i := ⟨(dg e-dg k)/2, by omega⟩
  have w1 : wq (a/r^2) = wq a*r := by simp [wq, ha.le, r0.le]; /-> ⊢ r / √a = (√a)⁻¹ * r -/ ring
  have w2 : wq (b*r^2/σ^2) = wq b*σ/r := by rw [wq, Real.sqrt_div' _ (by positivity)]; simp [wq, hb.le, r0.le, p.le]; /-> ⊢ σ / (√b * r) = (√b)⁻¹ * σ / r -/ ring
  rw [w1, w2, Pj, Cj, show -(b/(a+b))*t^2+1 = r^2 by rw [r2, q]; field_simp; ring, show -t^2+1 = σ^2 by linarith, show (dg e-dg k)/2 = i by omega, show dg k-2*j = n by omega, hi, hn]
  --> ⊢ AM e k j * (sp ^ 6 * (a / (a + b)) ^ n * wq a ^ (n + 2 * j + 2 * i + n + 3) * wq b ^ (2 * j + 3)) * (σ ^ 3 * ((t ^ 2) ^ n * (r ^ 2) ^ i * (σ ^ 2) ^ (j + 0))) = AM e k j * (sp ^ 6 * (a / (a + b) * t ^ 2 / r ^ 2) ^ n * (wq b * σ / r) ^ (2 * j + 3) * (wq a * r) ^ (n + 2 * j + 2 * i + n + 3))
  generalize a/(a+b) = α; simp only [div_pow, mul_pow]; field_simp; /-> α : ℝ  ⊢ AM e k j * sp ^ 6 * α ^ n * wq a ^ (n + 2 * j + 2 * i + n + 3) * wq b ^ (2 * j + 3) * σ ^ 3 * (t ^ 2) ^ n * (r ^ 2) ^ i * (σ ^ 2) ^ (j + 0) * (r ^ 2) ^ n * r ^ (2 * j + 3) = AM e k j * sp ^ 6 * α ^ n * wq a ^ (n + 2 * j + 2 * i + n + 3) * wq b ^ (2 * j + 3) * (t ^ 2) ^ n * σ ^ (2 * j + 3) * r ^ (n + 2 * j + 2 * i + n + 3) -/ ring
def Lf (e : ℕ) (p : ℝ → ℝ) (t : ℝ) := if e = 0 then p (t^2) else (p 0/sig t-p (t^2))/t^2
def PJ (e : ℕ) (p : ℝ → ℝ) (v : ℝ) := IntegrableOn (Lf e p) (Set.Ioo 0 1) ∧ ∫ t in Set.Ioo 0 1, Lf e p t = v
lemma PJ.sum {e} (s : Finset ℕ) (c : ℕ → ℝ) {p : ℕ → ℝ → ℝ} {v : ℕ → ℝ} (h : ∀ i, PJ e (p i) (v i)) : PJ e (fun x => ∑ i ∈ s, c i*p i x) (∑ i ∈ s, c i*v i) := by
  have : Lf e (fun x => ∑ i ∈ s, c i*p i x) = fun t => ∑ i ∈ s, c i*Lf e (p i) t := by
    ext t; unfold Lf; split_ifs; rfl; simp only [sum_div, ← sum_sub_distrib]; /-> t : ℝ;  h✝ : ¬e = 0  ⊢ ∑ i ∈ s, (c i * p i 0 / sig t - c i * p i (t ^ 2)) / t ^ 2 = ∑ x ∈ s, c x * ((p x 0 / sig t - p x (t ^ 2)) / t ^ 2) -/ sr
  rw [PJ, this, integral_finsetSum _ fun i _ => (h i).1.const_mul _]
  --> ⊢ IntegrableOn (fun t => ∑ i ∈ s, c i * Lf e (p i) t) (Set.Ioo 0 1) volume ∧ ∑ i ∈ s, ∫ (a : ℝ) in Set.Ioo 0 1, c i * Lf e (p i) a = ∑ i ∈ s, c i * v i
  exact ⟨integrable_finsetSum _ fun i _ => (h i).1.const_mul _, by simp only [integral_const_mul, (h _).2]⟩
lemma sigD {t : ℝ} (h : t ∈ Set.Ioo 0 1) : HasDerivAt sig (-t/sig t) t :=
  (((hasDerivAt_pow 2 t).const_sub 1).sqrt (by nlinarith [h.1, h.2])).congr_deriv (by simp [sig]; /-> ⊢ -(2 * t) / (2 * √(1 - t ^ 2)) = -t / √(1 - t ^ 2) -/ ring)
lemma PJm (e n) : PJ e (·^n) (mt0 e n) := by
  have P (m : ℕ) : ∫ t in Set.Ioo (0:ℝ) 1, t^m = 1/(m+1) := by rw [← integral_Ioc_eq_integral_Ioo, ← intervalIntegral.integral_of_le zero_le_one]; /-> ⊢ ∫ (x : ℝ) in 0..1, x ^ m = 1 / (↑m + 1) -/ simp
  suffices h : ∫ t in Set.Ioo 0 1, Lf e (·^n) t = mt0 e n by
    --> h : ∫ (t : ℝ) in Set.Ioo 0 1, Lf e (fun x => x ^ n) t = mt0 e n
    refine ⟨Integrable.of_integral_ne_zero ?_, h⟩
    --> ⊢ ∫ (a : ℝ) in Set.Ioo 0 1, Lf e (fun x => x ^ n) a ≠ 0
    rw [h, mt0]; split_ifs; positivity; simp [sub_eq_zero]; norm_cast; /-> h✝ : ¬e = 0  ⊢ ¬2 * n = 1 -/ omega
  unfold Lf mt0; split_ifs
  --> h✝ : e = 0  ⊢ ∫ (t : ℝ) in Set.Ioo 0 1, (fun x => x ^ n) (t ^ 2) = 1 / (2 * ↑n + 1)
  · simp [← pow_mul, P]
  --> h✝ : ¬e = 0
  --> ⊢ ∫ (t : ℝ) in Set.Ioo 0 1, ((fun x => x ^ n) 0 / sig t - (fun x => x ^ n) (t ^ 2)) / t ^ 2 = -1 / (2 * ↑n - 1)
  rcases n with _ | n
  --> ⊢ ∫ (t : ℝ) in Set.Ioo 0 1, ((fun x => x ^ 0) 0 / sig t - (fun x => x ^ 0) (t ^ 2)) / t ^ 2 = -1 / (2 * ↑0 - 1)
  · have c : Continuous fun t => t/(1+sig t) := by unfold sig; /-> ⊢ Continuous fun t => t / (1 + √(1 - t ^ 2)) -/ fun_prop (disch := intro; /-> x✝ : ℝ  ⊢ 1 + √(1 - x✝ ^ 2) ≠ 0 -/ positivity)
    have d (t) (h : t ∈ Set.Ioo (0:ℝ) 1) : HasDerivAt (fun t => t/(1+sig t)) ((1/sig t-1)/t^2) t := by
      obtain ⟨p, q⟩ := sigp ⟨h.1.le, h.2⟩; have := h.1
      --> p : 0 < sig t;  q : sig t ^ 2 = 1 - t ^ 2;  this : 0 < t
      refine ((hasDerivAt_id' t).fun_div ((sigD h).const_add 1) (by positivity)).congr_deriv ?_
      --> ⊢ (1 * (1 + sig t) - t * (-t / sig t)) / (1 + sig t) ^ 2 = (1 / sig t - 1) / t ^ 2
      field_simp; rw [show t^2 = 1-sig t^2 by linarith]; /-> ⊢ (1 - sig t ^ 2) * (sig t * (1 + sig t) - -(1 - sig t ^ 2)) = (1 + sig t) ^ 2 * (1 - sig t) -/ ring
    simp only [pow_zero]
    --> ⊢ ∫ (t : ℝ) in Set.Ioo 0 1, (1 / sig t - 1) / t ^ 2 = -1 / (2 * ↑0 - 1)
    rw [← integral_Ioc_eq_integral_Ioo, ← intervalIntegral.integral_of_le zero_le_one, intervalIntegral.integral_eq_sub_of_hasDerivAt_of_le zero_le_one c.continuousOn d]
    --> ⊢ 1 / (1 + sig 1) - 0 / (1 + sig 0) = -1 / (2 * ↑0 - 1)
    · simp [sig]
    --> ⊢ IntervalIntegrable (fun x => (1 / sig x - 1) / x ^ 2) volume 0 1
    rw [intervalIntegrable_iff_integrableOn_Ioc_of_le zero_le_one]
    --> ⊢ IntegrableOn (fun x => (1 / sig x - 1) / x ^ 2) (Set.Ioc 0 1) volume
    refine intervalIntegral.integrableOn_deriv_of_nonneg c.continuousOn d fun t h => ?_
    --> t : ℝ;  h : t ∈ Set.Ioo 0 1  ⊢ 0 ≤ (1 / sig t - 1) / t ^ 2
    obtain ⟨p, q⟩ := sigp ⟨h.1.le, h.2⟩
    --> p : 0 < sig t;  q : sig t ^ 2 = 1 - t ^ 2
    exact div_nonneg (sub_nonneg.2 (one_le_one_div p (by nlinarith))) (sq_nonneg _)
  --> ⊢ ∫ (t : ℝ) in Set.Ioo 0 1, ((fun x => x ^ (n + 1)) 0 / sig t - (fun x => x ^ (n + 1)) (t ^ 2)) / t ^ 2 = -1 / (2 * ↑(n + 1) - 1)
  · rw [setIntegral_congr_fun measurableSet_Ioo (g := fun t => -t^(2*n)), integral_neg, P]
    --> ⊢ -(1 / (↑(2 * n) + 1)) = -1 / (2 * ↑(n + 1) - 1)
    · push_cast; /-> ⊢ -(1 / (2 * ↑n + 1)) = -1 / (2 * (↑n + 1) - 1) -/ ring_nf
    --> ⊢ EqOn (fun t => …) (fun t => -t ^ (2 * n)) (Set.Ioo 0 1)
    intro t h; have := h.1; simp; field_simp; /-> t : ℝ;  h : t ∈ Set.Ioo 0 1;  this : 0 < t  ⊢ -(t ^ 2) ^ (n + 1) = -(t ^ 2 * t ^ (2 * n)) -/ ring
lemma PJp (e i j k g) : PJ e (Pj e i j k g) (∑ n ∈ rg (i+1), ch i n*g^n*Numerics.mt e (k+n) j) := by
  have := PJ.sum (rg (i+1)) (fun n => ch i n*g^n) fun n => PJ.sum (rg (j+e+1)) (fun m => ch (j+e) m*(-1)^m) fun m => PJm e (k+n+m)
  --> this : PJ e (fun x => ∑ i_1 ∈ rg (i + 1), ch i i_1 * g ^ i_1 * ∑ i ∈ rg (j + e + 1), ch (j + e) i * (-1) ^ i * x ^ (k + i_1 + i)) (∑ i_1 ∈ rg (i + 1), ch i i_1 * g ^ i_1 * ∑ i ∈ rg (j + e + 1), ch (j + e) i * (-1) ^ i * mt0 e (k + i_1 + i))
  convert! this using 1
  --> ⊢ Pj e i j k g = fun x => ∑ i_1 ∈ rg (i + 1), ch i i_1 * g ^ i_1 * ∑ i ∈ rg (j + e + 1), ch (j + e) i * (-1) ^ i * x ^ (k + i_1 + i)
  ext x; rw [Pj, add_pow, add_pow, mul_assoc, sum_mul_sum]; simp only [mul_sum, ch]; /-> x : ℝ  ⊢ ∑ x_1 ∈ rg (i + 1), ∑ i_1 ∈ rg (j + e + 1), x ^ k * ((g * x) ^ x_1 * 1 ^ (i - x_1) * ↑(i.choose x_1) * ((-x) ^ i_1 * 1 ^ (j + e - i_1) * ↑((j + e).choose i_1))) = ∑ i_1 ∈ rg (i + 1), ∑ i_2 ∈ rg (j + e + 1), ↑(i.choose i_1) * g ^ i_1 * (↑((j + e).choose i_2) * (-1) ^ i_2 * x ^ (k + i_1 + i_2)) -/ sr
lemma subst01 (f : ℝ → ℝ) : ∫ u in Set.Ioi 0, f u = ∫ t in Set.Ioo 0 1, f (t/sig t)/sig t^3 := by
  have e : (fun t => t/sig t) = Real.tan ∘ Real.arcsin := by ext t; /-> t : ℝ  ⊢ t / sig t = (Real.tan ∘ Real.arcsin) t -/ simp [Real.tan_arcsin, sig]
  have im : (fun t => t/sig t) '' Set.Ioo 0 1 = Set.Ioi 0 := by
    ext u; constructor
    --> u : ℝ  ⊢ u ∈ (fun t => t / sig t) '' Set.Ioo 0 1 → u ∈ Set.Ioi 0
    · rintro ⟨t, h, rfl⟩; /-> t : ℝ;  h : t ∈ Set.Ioo 0 1  ⊢ (fun t => t / sig t) t ∈ Set.Ioi 0 -/ exact div_pos h.1 (sigp ⟨h.1.le, h.2⟩).1
    --> u : ℝ  ⊢ u ∈ Set.Ioi 0 → u ∈ (fun t => t / sig t) '' Set.Ioo 0 1
    · intro (h : 0 < u); refine ⟨u/√(1+u^2), ⟨by positivity, ?_⟩, by rw [e]; /-> h : 0 < u  ⊢ (Real.tan ∘ Real.arcsin) (u / √(1 + u ^ 2)) = u -/ simp [← Real.arctan_eq_arcsin]⟩
      --> h : 0 < u  ⊢ u / √(1 + u ^ 2) < 1
      rw [div_lt_one (by positivity), Real.lt_sqrt h.le]; /-> ⊢ u ^ 2 < 1 + u ^ 2 -/ simp
  rw [← im, integral_image_eq_integral_abs_deriv_smul (f' := fun t => 1/sig t^3) measurableSet_Ioo]
  --> ⊢ ∫ (x : ℝ) in Set.Ioo 0 1, |1 / sig x ^ 3| • f (x / sig x) = …
  · exact icg fun t => by rw [abs_of_nonneg (by unfold sig; positivity)]; simp; /-> t : ℝ  ⊢ (sig t ^ 3)⁻¹ * f (t / sig t) = f (t / sig t) / sig t ^ 3 -/ ring
  --> ⊢ ∀ x ∈ Set.Ioo 0 1, HasDerivWithinAt (fun t => t / sig t) (1 / sig x ^ 3) (Set.Ioo 0 1) x
  · intro t h; obtain ⟨p, q⟩ := sigp ⟨h.1.le, h.2⟩
    --> t : ℝ;  h : t ∈ Set.Ioo 0 1;  p : 0 < sig t;  q : sig t ^ 2 = 1 - t ^ 2
    --> ⊢ HasDerivWithinAt (fun t => t / sig t) (1 / sig t ^ 3) (Set.Ioo 0 1) t
    exact (((hasDerivAt_id' t).fun_div (sigD h) p.ne').congr_deriv (by field_simp; linarith)).hasDerivWithinAt
  --> ⊢ InjOn (fun t => t / sig t) (Set.Ioo 0 1)
  · refine StrictMonoOn.injOn fun s h t k l => ?_
    --> s : ℝ;  h : s ∈ Set.Ioo 0 1;  t : ℝ;  k : t ∈ Set.Ioo 0 1;  l : s < t  ⊢ s / sig s < t / sig t
    exact div_lt_div₀ l (Real.sqrt_le_sqrt (by nlinarith [h.1])) k.1.le (sigp ⟨k.1.le, k.2⟩).1
lemma rint {b : ℝ} (h : 0 < b) : ∫ u in Set.Ioi 0, (1-Real.exp (-b*u^2))/u^2 = b*√(Real.pi/b) := by
  have p (u : ℝ) : 0 ≤ 1-Real.exp (-b*u^2) := by simp; /-> ⊢ 0 ≤ b * u ^ 2 -/ positivity
  have q (u : ℝ) : 1-Real.exp (-b*u^2) ≤ b*u^2 := by linarith [Real.add_one_le_exp (-b*u^2)]
  have i : Integrable fun u : ℝ => (1-Real.exp (-b*u^2))/u^2 := by
    refine (integrable_inv_one_add_sq.const_mul (b+1)).mono' (Measurable.aestronglyMeasurable (by fun_prop)) ((Measure.ae_ne _ 0).mono fun u e => ?_)
    --> u : ℝ;  e : u ≠ 0  ⊢ ‖(1 - Real.exp (-b * u ^ 2)) / u ^ 2‖ ≤ (b + 1) * (1 + u ^ 2)⁻¹
    rw [Real.norm_of_nonneg (div_nonneg (p u) (sq_nonneg _)), ← div_eq_mul_inv, div_le_div_iff₀ (by positivity) (by positivity)]
    --> ⊢ (1 - Real.exp (-b * u ^ 2)) * (1 + u ^ 2) ≤ (b + 1) * u ^ 2
    nlinarith [q u, Real.exp_pos (-b*u^2), sq_nonneg u]
  have j := (integrable_exp_neg_mul_sq h).const_mul (2*b)
  --> j : Integrable (fun x => 2 * b * Real.exp (-b * x ^ 2)) volume
  have d (u : ℝ) := ((hasDerivAt_pow 2 u).const_mul (-b)).exp.const_sub 1
  --> d : ∀ (u : ℝ), HasDerivAt (fun x => 1 - Real.exp (-b * x ^ 2)) (-(Real.exp (-b * u ^ 2) * (-b * (↑2 * u ^ (2 - 1))))) u
  have := integral_Ioi_of_hasDerivAt_of_tendsto (f := fun u => (1-Real.exp (-b*u^2))/u) (a := 0) (m := 0) ?_ (fun u (e : 0 < u) => ((d u).fun_div (hasDerivAt_id' u) e.ne').congr_deriv (by simp; field_simp)) (j.sub i).integrableOn ?_
  --> this : ∫ (x : ℝ) in Set.Ioi 0, ((fun x => 2 * b * Real.exp (-b * x ^ 2)) - fun u => (1 - Real.exp (-b * u ^ 2)) / u ^ 2) x = 0 - (1 - Real.exp (-b * 0 ^ 2)) / 0
  · rw [integral_sub' j.integrableOn i.integrableOn, integral_const_mul, integral_gaussian_Ioi, div_zero] at this; /-> this : 2 * b * (√(Real.pi / b) / 2) - ∫ (a : ℝ) in Set.Ioi 0, (1 - Real.exp (-b * a ^ 2)) / a ^ 2 = 0 - 0 -/ linarith
  --> ⊢ ContinuousWithinAt (fun u => (1 - Real.exp (-b * u ^ 2)) / u) (Set.Ici 0) 0
  · refine ContinuousAt.continuousWithinAt ?_
    --> ⊢ ContinuousAt (fun u => (1 - Real.exp (-b * u ^ 2)) / u) 0
    rw [continuousAt_iff_punctured_nhds]; /-> ⊢ Filter.Tendsto … (nhdsWithin 0 {0}ᶜ) (nhds ((1 - Real.exp (-b * 0 ^ 2)) / 0)) -/ simpa [div_eq_inv_mul] using (d 0).tendsto_slope_zero
  --> ⊢ Filter.Tendsto (fun u => (1 - Real.exp (-b * u ^ 2)) / u) Filter.atTop (nhds 0)
  · exact tendsto_bdd_div_atTop_nhds_zero (B := 1) (.of_forall p) (.of_forall fun u => by simp; positivity) Filter.tendsto_id
def kr (e : ℕ) (x y : Space) := if e = 0 then 1/‖x-y‖ else ‖x-y‖
lemma kr_c (e x y) : kr e x y = kr e y x := by simp [kr, norm_sub_rev]
lemma krI (e) {f g} (hf : Bd 0 f) (hg : Bd 0 g) : Integrable fun z : Space × Space => kr e z.1 z.2*(f z.1*g z.2) := by
  have m := hf.int.mul_prod hg.int
  --> m : Integrable (fun z => f z.1 * g z.2) (volume.prod volume)
  have k : AEStronglyMeasurable (fun z : Space × Space => kr e z.1 z.2*(f z.1*g z.2)) volume := .mul (Measurable.aestronglyMeasurable (by unfold kr; split_ifs <;> fun_prop)) m.1
  by_cases h : e = 0
  --> h : e = 0
  · obtain ⟨C, b⟩ := hf.bdd
    --> C : ℝ;  b : ∀ (x : Space), x ≠ 0 → |f x| * ‖x‖ ^ 0 ≤ C
    have c := hg.int.convolution_integrand (ContinuousLinearMap.mul ℝ ℝ) (bdE le_rfl).dr.int
    --> c : Integrable (fun p => ((ContinuousLinearMap.mul ℝ ℝ) (g p.2)) (‖p.1 - p.2‖⁻¹ * Real.exp (-2 * ‖p.1 - p.2‖))) (volume.prod volume)
    refine ((c.norm.const_mul C).add (m.norm.const_mul 2)).mono' k ?_
    --> ⊢ ∀ᵐ (a : Space × Space) ∂volume.prod volume, ‖kr e a.1 a.2 * (f a.1 * g a.2)‖ ≤ ((fun x => C * ‖((ContinuousLinearMap.mul ℝ ℝ) (g x.2)) (‖x.1 - x.2‖⁻¹ * Real.exp (-2 * ‖x.1 - x.2‖))‖) + fun x => 2 * ‖f x.1 * g x.2‖) a
    filter_upwards [Measure.quasiMeasurePreserving_fst.ae ae0] with z e
    --> k : AEStronglyMeasurable (fun z => kr e✝ z.1 z.2 * (f z.1 * g z.2)) volume;  h : e✝ = 0
    --> z : Space × Space;  e : z.1 ≠ 0  ⊢ ‖kr e✝ z.1 z.2 * (f z.1 * g z.2)‖ ≤ … z
    have b := b _ e; simp [kr, h] at b ⊢
    --> b : |f z.1| ≤ C
    --> ⊢ ‖z.1 - z.2‖⁻¹ * (|f z.1| * |g z.2|) ≤ C * (|g z.2| * (‖z.1 - z.2‖⁻¹ * Real.exp (-(2 * ‖z.1 - z.2‖)))) + 2 * (|f z.1| * |g z.2|)
    have : ‖z.1-z.2‖⁻¹ ≤ ‖z.1-z.2‖⁻¹*Real.exp (-(2*‖z.1-z.2‖))+2 := by
      grw [← Real.add_one_le_exp]; /-> ⊢ ‖z.1 - z.2‖⁻¹ ≤ ‖z.1 - z.2‖⁻¹ * (-(2 * ‖z.1 - z.2‖) + 1) + 2 -/ linarith [inv_mul_le_one (a := ‖z.1-z.2‖)]
    grw [← b]; /-> ⊢ ‖z.1 - z.2‖⁻¹ * (|f z.1| * |g z.2|) ≤ |f z.1| * … + 2 * (|f z.1| * |g z.2|) -/ linarith [mul_le_mul_of_nonneg_right this (show 0 ≤ |f z.1| * |g z.2| by positivity)]
  --> h : ¬e = 0
  · refine (((hf.rp 1).int.mul_prod hg.int).norm.add (hf.int.mul_prod (hg.rp 1).int).norm).mono' k (.of_forall fun z => ?_)
    --> z : Space × Space
    --> ⊢ ‖kr e z.1 z.2 * (f z.1 * g z.2)‖ ≤ ((fun a => ‖‖a.1‖ ^ 1 * f a.1 * g a.2‖) + fun a => ‖f a.1 * (‖a.2‖ ^ 1 * g a.2)‖) z
    simp [kr, h]; grw [norm_sub_le]; /-> ⊢ (‖z.1‖ + ‖z.2‖) * (|f z.1| * |g z.2|) ≤ ‖z.1‖ * |f z.1| * |g z.2| + |f z.1| * (‖z.2‖ * |g z.2|) -/ linarith
lemma aene : ∀ᵐ z : Space × Space, z.1 ≠ z.2 :=
  (Measure.ae_prod_iff_ae_ae (measurableSet_eq_fun measurable_fst measurable_snd).compl).2 (.of_forall fun x => (Measure.ae_ne _ x).mono fun _ => Ne.symm)
def EI (e) (f g : Space → ℝ) (v : ℝ) := HI (fun z : Space × Space => kr e z.1 z.2*(f z.1*g z.2)) v
lemma eri0 {n} (hn : n < 2) {a b : ℝ} (ha : 0 < a) (hb : 0 < b) (e k) (o : dg k ≤ dg e ∧ (dg e+dg k)%2 = 0) :
    EI n (fun x => mo e x*ga a x) (fun x => mo k x*ga b x) (∑ j ∈ rg (dg k/2+1), AM e k j*R0 n (dg e) (dg k) j a b) := by
  have i := krI n ((gaB ha).mo e) ((gaB hb).mo k)
  --> i : Integrable (fun z => kr n z.1 z.2 * (mo e z.1 * ga a z.1 * (mo k z.2 * ga b z.2))) volume
  refine ⟨i, ?_⟩
  --> ⊢ ∫ (x : Space × Space), kr n x.1 x.2 * ((fun x => mo e x * ga a x) x.1 * (fun x => mo k x * ga b x) x.2) = ∑ j ∈ rg (dg k / 2 + 1), AM e k j * R0 n (dg e) (dg k) j a b
  have G := fun t h => g6t (t := t) ha hb h e k o
  --> G : ∀ t ∈ Set.Ico 0 1, HI (fun z => Real.exp (-(a * b / (a + b) * (t / sig t) ^ 2) * ‖z.1 - z.2‖ ^ 2) * (mo e z.1 * ga a z.1 * (mo k z.2 * ga b z.2))) (∑ j ∈ rg (dg k / 2 + 1), AM e k j * Cj (dg e) (dg k) j a b * (sig t ^ 3 * Pj 0 ((dg e - dg k) / 2) j (dg k - 2 * j) (-(b / (a + b))) (t ^ 2)))
  have s0 : 0 < √(a*b/(a+b)) := by positivity
  have s2 := Real.sq_sqrt (show 0 ≤ a*b/(a+b) by positivity)
  --> s2 : √(a * b / (a + b)) ^ 2 = a * b / (a + b)
  have := sp0
  --> this : 0 < sp
  simp only [R0]; generalize √(a*b/(a+b)) = s at *; rw [← s2] at G
  --> s : ℝ
  --> G : ∀ t ∈ Set.Ico 0 1, HI (fun z => Real.exp (-(s ^ 2 * (t / sig t) ^ 2) * ‖z.1 - z.2‖ ^ 2) * …) …
  --> s0 : 0 < s;  s2 : s ^ 2 = a * b / (a + b)
  --> ⊢ ∫ (x : Space × Space), kr n x.1 x.2 * (mo e x.1 * ga a x.1 * (mo k x.2 * ga b x.2)) = ∑ j ∈ rg (dg k / 2 + 1), AM e k j * ((if n = 0 then 2 * s / sp else 1 / (sp * s)) * (sp ^ 6 * (a / (a + b)) ^ (dg k - 2 * j) * (1 / √a) ^ (dg e + (dg k - 2 * j) + 3) * (1 / √b) ^ (2 * j + 3)) * ∑ i ∈ rg ((dg e - dg k) / 2 + 1), ch ((dg e - dg k) / 2) i * (-(b / (a + b))) ^ i * Numerics.mt n (dg k - 2 * j + i) j)
  set pf := if n = 0 then 2*s/sp else 1/(sp*s) with hp
  --> ⊢ … = ∑ j ∈ rg (dg k / 2 + 1), AM e k j * (pf * … * …)
  have p0 : 0 < pf := by rw [hp]; /-> ⊢ 0 < if n = 0 then 2 * s / sp else 1 / (sp * s) -/ split_ifs <;> positivity
  let K (z : Space × Space) (t : ℝ) := pf*if n = 0 then Real.exp (-(s^2*(t/sig t)^2)*‖z.1-z.2‖^2)/sig t^3 else (1-Real.exp (-(s^2*(t/sig t)^2)*‖z.1-z.2‖^2))/(t/sig t)^2/sig t^3
  have K0 (z t) : 0 ≤ K z t := by
    have : 0 ≤ sig t := Real.sqrt_nonneg _
    have : 0 ≤ 1-Real.exp (-(s^2*(t/sig t)^2)*‖z.1-z.2‖^2) := by simp; /-> ⊢ 0 ≤ s ^ 2 * (t / sig t) ^ 2 * ‖z.1 - z.2‖ ^ 2 -/ positivity
    simp only [K]; /-> ⊢ 0 ≤ pf * if n = 0 then Real.exp (-(s ^ 2 * (t / sig t) ^ 2) * ‖z.1 - z.2‖ ^ 2) / sig t ^ 3 else (1 - Real.exp (-(s ^ 2 * (t / sig t) ^ 2) * ‖z.1 - z.2‖ ^ 2)) / (t / sig t) ^ 2 / sig t ^ 3 -/ split_ifs <;> positivity
  have KI : ∀ᵐ z : Space × Space, ∫ t in Set.Ioo 0 1, K z t = kr n z.1 z.2 := aene.mono fun z h => by
    --> z : Space × Space;  h : z.1 ≠ z.2  ⊢ ∫ (t : ℝ) in Set.Ioo 0 1, K z t = kr n z.1 z.2
    have r : 0 < ‖z.1-z.2‖ := norm_sub_pos_iff.2 h
    simp only [K, kr, integral_const_mul, hp]; generalize ‖z.1-z.2‖ = R at *
    --> R : ℝ;  r : 0 < R
    --> ⊢ ((if n = 0 then 2 * s / sp else 1 / (sp * s)) * ∫ (a : ℝ) in Set.Ioo 0 1, if n = 0 then Real.exp (-(s ^ 2 * (a / sig a) ^ 2) * R ^ 2) / sig a ^ 3 else (1 - Real.exp (-(s ^ 2 * (a / sig a) ^ 2) * R ^ 2)) / (a / sig a) ^ 2 / sig a ^ 3) = if n = 0 then 1 / R else R
    have q : √(Real.pi/(s*R)^2) = sp/(s*R) := by rw [Real.sqrt_div Real.pi_pos.le, Real.sqrt_sq (by positivity)]; /-> ⊢ √Real.pi / (s * R) = sp / (s * R) -/ rfl
    simp only [show ∀ u : ℝ, -(s^2*u^2)*R^2 = -(s*R)^2*u^2 from fun _ => by ring]
    --> ⊢ (… * ∫ (a : ℝ) in Set.Ioo 0 1, if n = 0 then Real.exp (-(s * R) ^ 2 * (a / sig a) ^ 2) / sig a ^ 3 else (1 - Real.exp (-(s * R) ^ 2 * (a / sig a) ^ 2)) / (a / sig a) ^ 2 / sig a ^ 3) = if n = 0 then 1 / R else R
    split_ifs
    --> h✝ : n = 0
    --> ⊢ 2 * s / sp * ∫ (a : ℝ) in Set.Ioo 0 1, Real.exp (-(s * R) ^ 2 * (a / sig a) ^ 2) / sig a ^ 3 = 1 / R
    · rw [← subst01 fun u => Real.exp (-(s*R)^2*u^2), integral_gaussian_Ioi, q]; /-> ⊢ 2 * s / sp * (sp / (s * R) / 2) = 1 / R -/ field_simp
    --> h✝ : ¬n = 0  ⊢ 1 / (sp * s) * ∫ (a : ℝ) in Set.Ioo 0 1, … = R
    · rw [← subst01 fun u => (1-Real.exp (-(s*R)^2*u^2))/u^2, rint (by positivity), q]; /-> ⊢ 1 / (sp * s) * ((s * R) ^ 2 * (sp / (s * R))) = R -/ field_simp
  let Fz (z : Space × Space) := mo e z.1*ga a z.1*(mo k z.2*ga b z.2)
  refine (integral_congr_ae (g := fun z => ∫ t in Set.Ioo 0 1, K z t*Fz z) (KI.mono fun z h => by simp only [integral_mul_const, h, Fz])).trans ?_
  --> ⊢ ∫ (a : Space × Space), ∫ (t : ℝ) in Set.Ioo 0 1, K a t * Fz a = …
  rw [integral_integral_swap]
  --> ⊢ ∫ (y : ℝ) in Set.Ioo 0 1, ∫ (x : Space × Space), K x y * Fz x = …
  · have := (PJ.sum (rg (dg k/2+1)) (fun j => AM e k j*Cj (dg e) (dg k) j a b*pf) fun j => PJp n ((dg e-dg k)/2) j (dg k-2*j) (-(b/(a+b)))).2
    --> this : ∫ (t : ℝ) in Set.Ioo 0 1, Lf n (fun x => ∑ i ∈ rg (dg k / 2 + 1), AM e k i * Cj (dg e) (dg k) i a b * pf * Pj n ((dg e - dg k) / 2) i (dg k - 2 * i) (-(b / (a + b))) x) t = ∑ i ∈ rg (dg k / 2 + 1), AM e k i * Cj (dg e) (dg k) i a b * pf * ∑ n_1 ∈ rg ((dg e - dg k) / 2 + 1), ch ((dg e - dg k) / 2) n_1 * (-(b / (a + b))) ^ n_1 * Numerics.mt n (dg k - 2 * i + n_1) i
    refine ((setIntegral_congr_fun measurableSet_Ioo fun t h => ?_).trans this).trans (by simp only [Cj, wq]; /-> ⊢ ∑ i ∈ rg (dg k / 2 + 1), AM e k i * (sp ^ 6 * (a / (a + b)) ^ (dg k - 2 * i) * (1 / √a) ^ (dg e + (dg k - 2 * i) + 3) * (1 / √b) ^ (2 * i + 3)) * pf * ∑ n_1 ∈ rg ((dg e - dg k) / 2 + 1), ch ((dg e - dg k) / 2) n_1 * (-(b / (a + b))) ^ n_1 * Numerics.mt n (dg k - 2 * i + n_1) i = … -/ sr)
    --> t : ℝ;  h : t ∈ Set.Ioo 0 1
    --> ⊢ ∫ (x : Space × Space), K x t * Fz x = Lf n (fun x => ∑ i ∈ rg (dg k / 2 + 1), AM e k i * Cj (dg e) (dg k) i a b * pf * Pj n ((dg e - dg k) / 2) i (dg k - 2 * i) (-(b / (a + b))) x) t
    obtain ⟨p, q⟩ := sigp ⟨h.1.le, h.2⟩; have := h.1; have g := G t ⟨h.1.le, h.2⟩
    --> p : 0 < sig t;  q : sig t ^ 2 = 1 - t ^ 2;  this : 0 < t
    --> g : HI (fun z => Real.exp (-(s ^ 2 * (t / sig t) ^ 2) * ‖z.1 - z.2‖ ^ 2) * (mo e z.1 * ga a z.1 * (mo k z.2 * ga b z.2))) (∑ j ∈ rg (dg k / 2 + 1), AM e k j * Cj (dg e) (dg k) j a b * (sig t ^ 3 * Pj 0 ((dg e - dg k) / 2) j (dg k - 2 * j) (-(b / (a + b))) (t ^ 2)))
    simp only [K, Lf, Fz]; clear_value pf; split_ifs with c
    --> c : n = 0
    --> ⊢ ∫ (x : Space × Space), pf * (Real.exp (-(s ^ 2 * (t / sig t) ^ 2) * ‖x.1 - x.2‖ ^ 2) / sig t ^ 3) * (mo e x.1 * ga a x.1 * (mo k x.2 * ga b x.2)) = ∑ i ∈ rg (dg k / 2 + 1), … * Pj n ((dg e - dg k) / 2) i (dg k - 2 * i) (-(b / (a + b))) (t ^ 2)
    · refine ((g.cm (pf/sig t^3)).cg (fun _ => by ring) ?_).2
      --> ⊢ … = pf / sig t ^ 3 * ∑ j ∈ rg (dg k / 2 + 1), AM e k j * Cj (dg e) (dg k) j a b * (sig t ^ 3 * Pj 0 ((dg e - dg k) / 2) j (dg k - 2 * j) (-(b / (a + b))) (t ^ 2))
      rw [mul_sum, c]; sg j hj; /-> j : ℕ;  hj : j ∈ rg (dg k / 2 + 1)  ⊢ AM e k j * Cj (dg e) (dg k) j a b * pf * … = pf / sig t ^ 3 * (AM e k j * Cj (dg e) (dg k) j a b * (sig t ^ 3 * Pj 0 ((dg e - dg k) / 2) j (dg k - 2 * j) (-(b / (a + b))) (t ^ 2))) -/ field_simp
    --> c : ¬n = 0
    --> ⊢ ∫ (x : Space × Space), pf * ((1 - Real.exp (-(s ^ 2 * (t / sig t) ^ 2) * ‖x.1 - x.2‖ ^ 2)) / (t / sig t) ^ 2 / sig t ^ 3) * (mo e x.1 * ga a x.1 * (mo k x.2 * ga b x.2)) = ((∑ i ∈ rg (dg k / 2 + 1), … * Pj n ((dg e - dg k) / 2) i (dg k - 2 * i) (-(b / (a + b))) 0) / sig t - ∑ i ∈ rg (dg k / 2 + 1), AM e k i * Cj (dg e) (dg k) i a b * pf * Pj n ((dg e - dg k) / 2) i (dg k - 2 * i) (-(b / (a + b))) (t ^ 2)) / t ^ 2
    · refine ((((G 0 (by simp)).sub g).cm (pf/(t/sig t)^2/sig t^3)).cg (fun _ => by simp; ring) ?_).2
      --> ⊢ … = pf / (t / sig t) ^ 2 / sig t ^ 3 * (∑ j ∈ rg (dg k / 2 + 1), AM e k j * Cj (dg e) (dg k) j a b * (sig 0 ^ 3 * Pj 0 ((dg e - dg k) / 2) j (dg k - 2 * j) (-(b / (a + b))) (0 ^ 2)) - ∑ j ∈ rg (dg k / 2 + 1), AM e k j * Cj (dg e) (dg k) j a b * (sig t ^ 3 * Pj 0 ((dg e - dg k) / 2) j (dg k - 2 * j) (-(b / (a + b))) (t ^ 2)))
      simp only [sum_div, ← sum_sub_distrib, mul_sum]; sg j hj
      --> j : ℕ;  hj : j ∈ rg (dg k / 2 + 1)
      --> ⊢ (AM e k j * Cj (dg e) (dg k) j a b * pf * Pj n ((dg e - dg k) / 2) j (dg k - 2 * j) (-(b / (a + b))) 0 / sig t - AM e k j * Cj (dg e) (dg k) j a b * pf * Pj n ((dg e - dg k) / 2) j (dg k - 2 * j) (-(b / (a + b))) (t ^ 2)) / t ^ 2 = pf / (t / sig t) ^ 2 / sig t ^ 3 * (… - …)
      simp [Pj, show n = 1 by omega, show -t^2+1 = sig t^2 by linarith, show sig 0 = 1 by simp [sig]]
      --> ⊢ (… * 0 ^ (dg k - 2 * j) / sig t - … * ((t ^ 2) ^ (dg k - 2 * j) * (-(b / (a + b) * t ^ 2) + 1) ^ ((dg e - dg k) / 2) * (sig t ^ 2) ^ (j + 1))) / t ^ 2 = pf / (t / sig t) ^ 2 / sig t ^ 3 * (AM e k j * Cj (dg e) (dg k) j a b * 0 ^ (dg k - 2 * j) - AM e k j * Cj (dg e) (dg k) j a b * (sig t ^ 3 * ((t ^ 2) ^ (dg k - 2 * j) * (-(b / (a + b) * t ^ 2) + 1) ^ ((dg e - dg k) / 2) * (sig t ^ 2) ^ j)))
      generalize (-(b/(a+b)*t^2)+1)^((dg e-dg k)/2) = y
      --> y : ℝ
      --> ⊢ (… - … * ((t ^ 2) ^ (dg k - 2 * j) * y * (sig t ^ 2) ^ (j + 1))) / t ^ 2 = pf / (t / sig t) ^ 2 / sig t ^ 3 * (… - AM e k j * Cj (dg e) (dg k) j a b * (sig t ^ 3 * ((t ^ 2) ^ (dg k - 2 * j) * y * (sig t ^ 2) ^ j)))
      field_simp; /-> ⊢ AM e k j * Cj (dg e) (dg k) j a b * (0 ^ (dg k - 2 * j) - sig t * (t ^ 2) ^ (dg k - 2 * j) * y * (sig t ^ 2) ^ (j + 1)) = AM e k j * Cj (dg e) (dg k) j a b * (0 ^ (dg k - 2 * j) - sig t ^ 3 * (t ^ 2) ^ (dg k - 2 * j) * y * (sig t ^ 2) ^ j) -/ ring
  --> ⊢ Integrable (Function.uncurry fun a t => K a t * Fz a) (volume.prod (volume.restrict (Set.Ioo 0 1)))
  refine (integrable_prod_iff (Measurable.aestronglyMeasurable ?_)).2 ⟨?_, i.norm.congr (KI.mono fun z h => ?_)⟩
  --> ⊢ Measurable (Function.uncurry fun a t => K a t * Fz a)
  · simp only [Function.uncurry_def, K, Fz, sig, mo, ga]; split_ifs <;> fun_prop
  --> ⊢ ∀ᵐ (x : Space × Space), Integrable (fun y => Function.uncurry (fun a t => K a t * Fz a) (x, y)) (volume.restrict (Set.Ioo 0 1))
  · filter_upwards [KI, aene] with z h e
    --> o : dg k ≤ dg e✝ ∧ (dg e✝ + dg k) % 2 = 0
    --> i : Integrable (fun z => kr n z.1 z.2 * (mo e✝ z.1 * ga a z.1 * (mo k z.2 * ga b z.2))) volume
    --> G : ∀ t ∈ Set.Ico 0 1, HI (fun z => … * (mo e✝ z.1 * ga a z.1 * (mo k z.2 * ga b z.2))) (∑ j ∈ rg (dg k / 2 + 1), AM e✝ k j * Cj (dg e✝) (dg k) j a b * (sig t ^ 3 * Pj 0 ((dg e✝ - dg k) / 2) j (dg k - 2 * j) (-(b / (a + b))) (t ^ 2)))
    --> z : Space × Space;  h : ∫ (t : ℝ) in Set.Ioo 0 1, K z t = kr n z.1 z.2;  e : z.1 ≠ z.2
    --> ⊢ Integrable (fun y => Function.uncurry (fun a t => K a t * Fz a) (z, y)) (volume.restrict (Set.Ioo 0 1))
    exact (Integrable.of_integral_ne_zero (f := K z) (by rw [h, kr]; split_ifs <;> simpa [sub_eq_zero])).mul_const (Fz z)
  --> z : Space × Space;  h : ∫ (t : ℝ) in Set.Ioo 0 1, K z t = kr n z.1 z.2
  --> ⊢ (fun a_1 => ‖kr n a_1.1 a_1.2 * (mo e a_1.1 * ga a a_1.1 * (mo k a_1.2 * ga b a_1.2))‖) z = (fun x => ∫ (y : ℝ) in Set.Ioo 0 1, ‖Function.uncurry (fun a t => K a t * Fz a) (x, y)‖) z
  · simp only [Function.uncurry, norm_mul (K _ _), Real.norm_of_nonneg (K0 _ _), integral_mul_const]
    --> ⊢ ‖kr n z.1 z.2 * (mo e z.1 * ga a z.1 * (mo k z.2 * ga b z.2))‖ = (∫ (a : ℝ) in Set.Ioo 0 1, K z a) * ‖Fz z‖
    rw [norm_mul, ← h, Real.norm_of_nonneg (integral_nonneg (K0 z))]
section
variable {e : ℕ} {f g : Space → ℝ} {v : ℝ}
lemma EI.sw (h : EI e f g v) : EI e g f v :=
  HI.cg (f := fun z : Space × Space => kr e z.2 z.1*(f z.2*g z.1)) ⟨h.1.swap, (integral_prod_swap _).trans h.2⟩ (fun z => by rw [kr_c]; ring) rfl
lemma EI.sl {ι} (s : Finset ι) (c : ι → ℝ) {f : ι → Space → ℝ} {v : ι → ℝ} (h : ∀ i ∈ s, EI e (f i) g (v i)) : EI e (fun x => ∑ i ∈ s, c i*f i x) g (∑ i ∈ s, c i*v i) :=
  (HI.sum s fun i m => HI.cm (h i m) (c i)).cg (fun z => by simp only [sum_mul, mul_sum]; sr) rfl
lemma EI.sr {ι} (s : Finset ι) (c : ι → ℝ) {g : ι → Space → ℝ} {v : ι → ℝ} (h : ∀ i ∈ s, EI e f (g i) (v i)) : EI e f (fun x => ∑ i ∈ s, c i*g i x) (∑ i ∈ s, c i*v i) :=
  (EI.sl s c fun i m => (h i m).sw).sw
lemma EI.cg {f' g' w} (h : EI e f g v) (a : ∀ x, f' x = f x) (b : ∀ x, g' x = g x) (c : w = v) : EI e f' g' w := by rwa [funext a, funext b, c]
end
lemma mo_smul (k) (c : ℝ) (x) : mo k (c•x) = c^dg k*mo k x := by simp [mo, dg]; /-> ⊢ (c * x.ofLp 0) ^ k 0 * ((c * x.ofLp 1) ^ k 1 * (c * x.ofLp 2) ^ k 2) = c ^ (k 0 + k 1 + k 2) * (x.ofLp 0 ^ k 0 * (x.ofLp 1 ^ k 1 * x.ofLp 2 ^ k 2)) -/ ring
lemma gh_eq (n : ℕ) : gh (n+1) = Real.Gamma ((n+1)/2) := by
  induction n using Nat.twoStepInduction with
  --> ⊢ gh (0 + 1) = Real.Gamma ((↑0 + 1) / 2)
  | zero => rw [gh]; /-> ⊢ (if 0 + 1 = 0 then 0 else if 0 + 1 = 1 then √Real.pi else if 0 + 1 = 2 then 1 else (↑(0 + 1) - 2) / 2 * gh (0 + 1 - 2)) = Real.Gamma ((↑0 + 1) / 2) -/ norm_num [Real.Gamma_one_half_eq]
  --> ⊢ gh (1 + 1) = Real.Gamma ((↑1 + 1) / 2)
  | one => rw [gh]; /-> ⊢ (if 1 + 1 = 0 then 0 else if 1 + 1 = 1 then √Real.pi else if 1 + 1 = 2 then 1 else (↑(1 + 1) - 2) / 2 * gh (1 + 1 - 2)) = Real.Gamma ((↑1 + 1) / 2) -/ norm_num
  --> ih : gh (n + 1) = Real.Gamma ((↑n + 1) / 2);  a✝ : gh (n + 1 + 1) = Real.Gamma ((↑(n + 1) + 1) / 2)
  --> ⊢ gh (n + 2 + 1) = Real.Gamma ((↑(n + 2) + 1) / 2)
  | more n ih _ => rw [gh, show (((n+2:ℕ):ℝ)+1)/2 = (n+1)/2+1 by push_cast; ring, Real.Gamma_add_one (by positivity)]; simp [ih]; left; /-> ⊢ ↑n + 2 + 1 - 2 = ↑n + 1 -/ ring
lemma polar (k) : ∃ C, ∀ f : ℝ → ℝ, ∫ x, mo k x*f ‖x‖ = C*∫ r in Set.Ioi 0, r^(dg k+2)*f r := by
  let μ : Measure Space := volume
  refine ⟨∫ w, mo k w.1 ∂μ.toSphere, fun f => ?_⟩
  --> f : ℝ → ℝ  ⊢ ∫ (x : Space), mo k x * f ‖x‖ = (∫ (w : ↑(Metric.sphere 0 1)), mo k ↑w ∂μ.toSphere) * …
  calc _ = ∫ x : ({0}ᶜ : Set Space), mo k x.1*f ‖x.1‖ ∂(μ.comap (↑)) := by
        rw [integral_subtype_comap (measurableSet_singleton _).compl fun x => mo k x*f ‖x‖, restrict_compl_singleton]
    _ = ∫ x, mo k x.1.1*(x.2.1^dg k*f x.2) ∂μ.toSphere.prod (.volumeIoiPow (Module.finrank ℝ Space-1)) := by
        rw [← μ.measurePreserving_homeomorphUnitSphereProd.integral_comp (Homeomorph.measurableEmbedding _)]
        --> ⊢ … = ∫ (x : ↑{0}ᶜ), mo k ↑((homeomorphUnitSphereProd Space) x).1 * (↑((homeomorphUnitSphereProd Space) x).2 ^ dg k * f ↑((homeomorphUnitSphereProd Space) x).2) ∂Measure.comap Subtype.val μ
        refine icg fun x => ?_
        --> x : ↑{0}ᶜ  ⊢ mo k ↑x * f ‖↑x‖ = …
        have : ‖x.1‖ ≠ 0 := norm_ne_zero_iff.2 x.2
        simp [mo_smul]; /-> ⊢ mo k ↑x * f ‖↑x‖ = (‖↑x‖ ^ dg k)⁻¹ * mo k ↑x * (‖↑x‖ ^ dg k * f ‖↑x‖) -/ field_simp
    _ = _ := by
        rw [integral_prod_mul (fun w : Metric.sphere (0:Space) 1 => mo k w.1) fun r : Set.Ioi (0:ℝ) => r.1^dg k*f r]; congr 1
        --> ⊢ ∫ (y : ↑(Set.Ioi 0)), ↑y ^ dg k * f ↑y ∂Measure.volumeIoiPow (Module.finrank ℝ Space - 1) = …
        simp only [Measure.volumeIoiPow, ENNReal.ofReal]
        --> ⊢ (∫ (y : ↑(Set.Ioi 0)), ↑y ^ dg k * f ↑y ∂(Measure.comap Subtype.val volume).withDensity fun r => ↑(↑r ^ (Module.finrank ℝ Space - 1)).toNNReal) = …
        rw [integral_withDensity_eq_integral_smul (by fun_prop), ← integral_subtype_comap measurableSet_Ioi]
        --> ⊢ ∫ (x : ↑(Set.Ioi 0)), (↑x ^ (Module.finrank ℝ Space - 1)).toNNReal • (↑x ^ dg k * f ↑x) ∂Measure.comap Subtype.val volume = ∫ (x : ↑(Set.Ioi 0)), ↑x ^ (dg k + 2) * f ↑x ∂Measure.comap Subtype.val volume
        refine icg fun x => ?_
        --> x : ↑(Set.Ioi 0)
        --> ⊢ (↑x ^ (Module.finrank ℝ Space - 1)).toNNReal • (↑x ^ dg k * f ↑x) = ↑x ^ (dg k + 2) * f ↑x
        simp [NNReal.smul_def, sq_nonneg]; /-> ⊢ ↑x ^ 2 * (↑x ^ dg k * f ↑x) = ↑x ^ (dg k + 2) * f ↑x -/ ring
lemma gir {a : ℝ} (h : 0 < a) (k) (j : ℕ) : HI (fun x => mo k x*(‖x‖^j/‖x‖^2*ga a x)) (gm (k 0)*gm (k 1)*gm (k 2)*(sp^3*gh (dg k+j+1)/gh (dg k+3)*wq a^(dg k+j+1))) := by
  refine ⟨((((gaB h).rp j).dr.dr.mo k).cg fun _ _ => by ring).int, ?_⟩
  --> ⊢ ∫ (x : Space), … = gm (k 0) * gm (k 1) * gm (k 2) * …
  obtain ⟨C, H⟩ := polar k
  --> C : ℝ
  --> H : ∀ (f : ℝ → ℝ), ∫ (x : Space), mo k x * f ‖x‖ = C * ∫ (r : ℝ) in Set.Ioi 0, r ^ (dg k + 2) * f r
  have R (j : ℕ) : ∫ x, mo k x*(‖x‖^j/‖x‖^2*ga a x) = C*(wq a^(dg k+j+1)*(1/2)*gh (dg k+j+1)) := by
    refine (H fun r => r^j/r^2*Real.exp (-a*r^2)).trans (congrArg _ ?_)
    --> ⊢ ∫ (r : ℝ) in Set.Ioi 0, r ^ (dg k + 2) * (r ^ j / r ^ 2 * Real.exp (-a * r ^ 2)) = wq a ^ (dg k + j + 1) * (1 / 2) * gh (dg k + j + 1)
    have := integral_rpow_mul_exp_neg_mul_rpow (q := (dg k+j : ℕ)) two_pos (by linarith [(dg k+j).cast_nonneg (α := ℝ)]) h
    --> this : ∫ (x : ℝ) in Set.Ioi 0, x ^ ↑(dg k + j) * Real.exp (-a * x ^ 2) = a ^ (-(↑(dg k + j) + 1) / 2) * (1 / 2) * Real.Gamma ((↑(dg k + j) + 1) / 2)
    refine ((setIntegral_congr_fun measurableSet_Ioi fun r (e : 0 < r) => ?_).trans this).trans ?_
    --> r : ℝ;  e : 0 < r
    --> ⊢ r ^ (dg k + 2) * (r ^ j / r ^ 2 * Real.exp (-a * r ^ 2)) = r ^ ↑(dg k + j) * Real.exp (-a * r ^ 2)
    · simp only [Real.rpow_natCast, Real.rpow_two]; field_simp; /-> ⊢ r ^ (dg k + 2) * r ^ j = r ^ 2 * r ^ (dg k + j) -/ ring
    --> ⊢ a ^ (-(↑(dg k + j) + 1) / 2) * (1 / 2) * Real.Gamma ((↑(dg k + j) + 1) / 2) = …
    · rw [gh_eq, wq, one_div (√a), Real.sqrt_eq_rpow, ← Real.rpow_neg h.le, ← Real.rpow_mul_natCast h.le]; congr 3; push_cast; /-> ⊢ -(↑(dg k) + ↑j + 1) / 2 = -(1 / 2) * (↑(dg k) + ↑j + 1) -/ ring
  have := ((gi3 h k).2.symm.trans (ic0 fun x e => by simp [e])).trans (R 2)
  --> this : gm (k 0) * gm (k 1) * gm (k 2) * (sp ^ 3 * wq a ^ (dg k + 3)) = C * (wq a ^ (dg k + 2 + 1) * (1 / 2) * gh (dg k + 2 + 1))
  have g : 0 < gh (dg k+3) := by rw [gh_eq]; /-> ⊢ 0 < Real.Gamma ((↑(dg k + 2) + 1) / 2) -/ positivity
  have w : 0 < wq a := by unfold wq; /-> ⊢ 0 < 1 / √a -/ positivity
  rw [R]; simp only [add_assoc, Nat.reduceAdd] at this ⊢
  --> this : … = C * (wq a ^ (dg k + 3) * (1 / 2) * gh (dg k + 3))
  --> ⊢ C * (wq a ^ (dg k + (j + 1)) * (1 / 2) * gh (dg k + (j + 1))) = gm (k 0) * gm (k 1) * gm (k 2) * (sp ^ 3 * gh (dg k + (j + 1)) / gh (dg k + 3) * wq a ^ (dg k + (j + 1)))
  field_simp at this ⊢; /-> this : gm (k 0) * gm (k 1) * gm (k 2) * sp ^ 3 * 2 = C * gh (dg k + 3)  ⊢ C * gh (dg k + 3) * gh (dg k + (j + 1)) = gm (k 0) * gm (k 1) * gm (k 2) * sp ^ 3 * 2 * gh (dg k + (j + 1)) -/ linear_combination -gh (dg k+(j+1))*this
end
noncomputable section
open MeasureTheory Finset
set_option maxHeartbeats 1000000
set_option maxRecDepth 10000
open Numerics
local notation "rg" => Finset.range

lemma AT_e (x y j) : AT x y j = AT_f x y j := by simp +contextual [AT, AT_t]
lemma T0_e (x y j) : T0 x y j = T0_f x y j := by simp +contextual [T0, T0_t]
lemma T1_e (x y) : T1 x y = T1_f x y := by simp +contextual [T1, T1_t]
lemma T2_e (x y) : T2 x y = T2_f x y := by simp +contextual [T2, T2_t]
lemma AY_e (a c m n j) : AY a c m n j = AY_f a c m n j := by simp +contextual [AY, AY_t]
lemma WL_e : WL = WL_f := by ext; /-> x✝³ x✝² x✝¹ x✝ : ℕ  ⊢ WL x✝³ x✝² x✝¹ x✝ = WL_f x✝³ x✝² x✝¹ x✝ -/ simp +contextual [WL, WL_t]
def hk (m t : ℕ) (a : Fin 3) := he m t a
def YY (m : ℕ) (x : Space) := ∑ t ∈ rg (nt m), hc m t*mo (hk m t) x
def Yn (m : ℕ) (x : Space) := hn m*YY m x
lemma YnB {n f} (h : Bd n f) (m) : Bd n fun x => Yn m x*f x :=
  ((Bd.sum (rg (nt m)) fun t _ => (h.mo (hk m t)).cm (hc m t)).cm (hn m)).cg fun x _ => by simp only [Yn, YY, sum_mul, mul_assoc]
lemma Yn2 (m n x) (z : ℝ) : Yn m x*Yn n x*z = ∑ t ∈ rg (nt m) ×ˢ rg (nt n), hn m*hn n*(hc m t.1*hc n t.2)*(mo (hk m t.1+hk n t.2) x*z) := by
  simp only [Yn, YY, mul_sum, sum_mul]; rw [sum_product_right]; simp only [mo, Pi.add_apply]; /-> ⊢ ∑ x_1 ∈ rg (nt n), ∑ i ∈ rg (nt m), hn m * (hc m i * (x.ofLp 0 ^ hk m i 0 * (x.ofLp 1 ^ hk m i 1 * x.ofLp 2 ^ hk m i 2))) * (hn n * (hc n x_1 * (x.ofLp 0 ^ hk n x_1 0 * (x.ofLp 1 ^ hk n x_1 1 * x.ofLp 2 ^ hk n x_1 2)))) * z = ∑ y ∈ rg (nt n), ∑ x_1 ∈ rg (nt m), hn m * hn n * (hc m x_1 * hc n y) * (x.ofLp 0 ^ (hk m x_1 0 + hk n y 0) * (x.ofLp 1 ^ (hk m x_1 1 + hk n y 1) * x.ofLp 2 ^ (hk m x_1 2 + hk n y 2)) * z) -/ sr
def shk (m t a d b e : ℕ) (i : Fin 3) := sh m t a d b e i
def LC (x : Space) (c : ℕ → ℕ → ℕ → ℝ) := ∑ i ∈ rg (NL+1), ∑ j ∈ rg (NL+1), ∑ k ∈ rg (NL+1), c i j k*mo ![i, j, k] x
lemma LC_sum (x) (s : Finset ℕ) (c : ℕ → ℕ → ℕ → ℕ → ℝ) : LC x (fun i j k => ∑ t ∈ s, c t i j k) = ∑ t ∈ s, LC x (c t) := by
  simp only [LC, sum_mul, ← sum_comm (s := s)]
lemma LC_cm (x) (a : ℝ) (c : ℕ → ℕ → ℕ → ℝ) : LC x (fun i j k => a*c i j k) = a*LC x c := by simp only [LC, mul_sum, mul_assoc]
lemma LC_sub (x) (c d : ℕ → ℕ → ℕ → ℝ) : LC x (fun i j k => c i j k-d i j k) = LC x c-LC x d := by simp only [LC, sub_mul, sum_sub_distrib]
lemma LC_cg (x) {c d : ℕ → ℕ → ℕ → ℝ} (h : ∀ i < NL+1, ∀ j < NL+1, ∀ k < NL+1, c i j k = d i j k) : LC x c = LC x d := by
  sg i a; sg j b; sg k c; /-> h : ∀ i < NL + 1, ∀ j < NL + 1, ∀ k < NL + 1, c✝ i j k = d i j k;  i : ℕ;  a : i ∈ rg (NL + 1);  j : ℕ;  b : j ∈ rg (NL + 1);  k : ℕ;  c : k ∈ rg (NL + 1)  ⊢ c✝ i j k * mo ![i, j, k] x = d i j k * mo ![i, j, k] x -/ rw [h i (mr a) j (mr b) k (mr c)]
def rot (a : Fin 3) (x : Space) : Space := EuclideanSpace.single (a+1) (x a)-EuclideanSpace.single a (x (a+1))
def Rd (u l n : ℕ) (x : Space) := ∑ b ∈ rg (ns 2 l), cf u l n b*ga (eb l b) x
def ob (u p : ℕ) (x : Space) := Yn (om u p) x*Rd u (ol u p) (on u p) x
def BF (n : ℕ) (S : ℕ → ℕ → ℝ) (x y : ℕ → ℝ) := ∑ a ∈ rg n, ∑ b ∈ rg n, x a*y b*S a b
lemma BF_c {n S} (h : ∀ a b, S a b = S b a) (x y) : BF n S x y = BF n S y x := by rw [BF, sum_comm]; sg a ha; sg b hb; rw [h]; ring
lemma BF_l (n S y) (s : Finset ℕ) (c : ℕ → ℝ) (x : ℕ → ℕ → ℝ) : BF n S (fun a => ∑ i ∈ s, c i*x i a) y = ∑ i ∈ s, c i*BF n S (x i) y := by
  simp only [BF, sum_mul, mul_sum, mul_assoc, ← sum_comm (s := s)]
lemma BF_r (n S y) (s : Finset ℕ) (c : ℕ → ℝ) (x : ℕ → ℕ → ℝ) : BF n S y (fun a => ∑ i ∈ s, c i*x i a) = ∑ i ∈ s, c i*BF n S y (x i) := by
  simp only [BF, sum_mul, mul_sum, ← sum_comm (s := s)]; /-> ⊢ ∑ x_1 ∈ s, ∑ y_1 ∈ rg n, ∑ y_2 ∈ rg n, y y_1 * (c x_1 * x x_1 y_2) * S y_1 y_2 = ∑ i ∈ s, ∑ x_1 ∈ rg n, ∑ i_1 ∈ rg n, c i * (y x_1 * x i i_1 * S x_1 i_1) -/ sr
def Ah (m : ℕ) (b : ℕ) (x : Space) := ∑ k ∈ rg 4, ac (hl m) k b*(Yn m x*(‖x‖^k/‖x‖*ga (eb (hl m) b) x))
def Hap (f A : Space → ℝ) := Lap f fun x => 2*(9.68*f x-22/‖x‖*f x-A x)
lemma Hap.sum {ι} (s : Finset ι) (c : ι → ℝ) {f A : ι → Space → ℝ} (h : ∀ i ∈ s, Hap (f i) (A i)) : Hap (fun x => ∑ i ∈ s, c i*f i x) fun x => ∑ i ∈ s, c i*A i x :=
  (Lap.sum s fun i m => Lap.cm (h i m) (c i)).cg (fun _ => rfl) fun x _ => by simp only [mul_sum, ← sum_sub_distrib]; /-> ⊢ ∑ i ∈ s, c i * (2 * (9.68 * f i x - 22 / ‖x‖ * f i x - A i x)) = ∑ i ∈ s, 2 * (9.68 * (c i * f i x) - 22 / ‖x‖ * (c i * f i x) - c i * A i x) -/ sr
lemma Hap.qh {f : XS} {A} (h : Hap f.1 A) (g : XS) : HI (fun x => A x*g.1 x) (qh f g) :=
  ((QB_lap h g).sub ((jin f g).cm 22)).cg (fun _ => by ring) rfl
lemma HI.bil {α : Type} [MeasureSpace α] {ι κ} (s : Finset ι) (t : Finset κ) (a : ι → ℝ) (b : κ → ℝ) {f : ι → α → ℝ} {g : κ → α → ℝ} {v : ι → κ → ℝ} (h : ∀ i ∈ s, ∀ j ∈ t, HI (fun x => f i x*g j x) (v i j)) :
    HI (fun x => (∑ i ∈ s, a i*f i x)*∑ j ∈ t, b j*g j x) (∑ i ∈ s, ∑ j ∈ t, a i*b j*v i j) :=
  (HI.sum s fun i m => HI.sum t fun j n => (h i m j n).cm _).cg (fun x => by rw [sum_mul_sum]; sr) rfl
def Fn (m N : ℕ) (c : ℕ → ℕ → ℝ) (x : Space) := ∑ z ∈ rg 4 ×ˢ rg N, c z.1 z.2*(Yn m x*(‖x‖^z.1/‖x‖*ga (eb (hl m) z.2) x))
def Gn (m N : ℕ) (c : ℕ → ℝ) (x : Space) := ∑ b ∈ rg N, c b*(Yn m x*ga (eb (hl m) b) x)
lemma Gn_Fn (m N c) {x : Space} (h : x ≠ 0) : Gn m N c x = Fn m N (fun k b => if k = 1 then c b else 0) x := by
  rw [Fn, sum_product_right]; /-> ⊢ Gn m N c x = ∑ y ∈ rg N, ∑ x_1 ∈ rg 4, (if (x_1, y).1 = 1 then c (x_1, y).2 else 0) * (Yn m x * (‖x‖ ^ (x_1, y).1 / ‖x‖ * ga (eb (hl m) (x_1, y).2) x)) -/ simp [Gn, h]
lemma ob_Gn (u p) : ob u p = Gn (om u p) (ns 2 (hl (om u p))) (cf u (hl (om u p)) (on u p)) := by
  ext x; simp only [ob, Rd, Gn, mul_sum, ol]; /-> x : Space  ⊢ ∑ i ∈ rg (ns 2 (hl (om u p))), Yn (om u p) x * (cf u (hl (om u p)) (on u p) i * ga (eb (hl (om u p)) i) x) = ∑ b ∈ rg (ns 2 (hl (om u p))), cf u (hl (om u p)) (on u p) b * (Yn (om u p) x * ga (eb (hl (om u p)) b) x) -/ sr
lemma ob_cd (u p) : ContDiff ℝ (⊤ : ℕ∞) (ob u p) := by
  unfold ob Yn YY Rd mo ga; simp only [nsq]; /-> ⊢ ContDiff ℝ ↑⊤ fun x => (hn (om u p) * ∑ x_1 ∈ rg (nt (om u p)), hc (om u p) x_1 * (x.ofLp 0 ^ hk (om u p) x_1 0 * (x.ofLp 1 ^ hk (om u p) x_1 1 * x.ofLp 2 ^ hk (om u p) x_1 2))) * ∑ x_1 ∈ rg (ns 2 (ol u p)), cf u (ol u p) (on u p) x_1 * Real.exp (-eb (ol u p) x_1 * (x.ofLp 0 ^ 2 + x.ofLp 1 ^ 2 + x.ofLp 2 ^ 2)) -/ fun_prop
lemma Ac_c (m n a b c) : E1 m n a b c = E1 n m a b c ∧ E2 m n a b c = E2 n m a b c := by
  constructor <;> simp only [E1, E2] <;> rw [sum_comm] <;> simp only [add_comm (he m _ _), mul_comm (hc m _)]
def An (p q r s j : ℕ) := ∑ a ∈ rg (hl q+hl s-2*j+1), ∑ b ∈ rg (hl q+hl s-2*j+1-a), hn p*hn r*E1 p r a b (hl q+hl s-2*j-a-b)*(hn q*hn s*E2 q s a b (hl q+hl s-2*j-a-b))
variable (F : Facts)
include F
lemma hdg {m t} (h : m < NH) (k : t ∈ rg (nt m)) : dg (hk m t) = hl m := (A_hl F m h).2.2.2.2 t (mr k)
lemma hdg2 {m n} {t : ℕ × ℕ} (h : m < NH) (h' : n < NH) (k : t ∈ rg (nt m) ×ˢ rg (nt n)) : dg (hk m t.1+hk n t.2) = hl m+hl n := by
  rw [mem_product] at k; rw [← hdg F h k.1, ← hdg F h' k.2]; simp [dg]; /-> k : t.1 ∈ rg (nt m) ∧ t.2 ∈ rg (nt n)  ⊢ hk m t.1 0 + hk n t.2 0 + (hk m t.1 1 + hk n t.2 1) + (hk m t.1 2 + hk n t.2 2) = hk m t.1 0 + hk m t.1 1 + hk m t.1 2 + (hk n t.2 0 + hk n t.2 1 + hk n t.2 2) -/ ring
lemma hn0 {m} (h : m < NH) : 0 < hn m := by have := (A_hl F m h).2.2.2.1; unfold hn; /-> this : 0 < E1 m m 0 0 0  ⊢ 0 < 1 / √(E1 m m 0 0 0) -/ positivity
lemma LC_ism {m t} (h : m < NH) (k : t ∈ rg (nt m)) (x a d b e) (he : e ≤ 1) : LC x (fun i j k => ism m t a d b e i j k) = mo (shk m t a d b e) x := by
  have p := (A_hl F m h).2.2.2.2 t (mr k); have q := (A_hl F m h).1
  --> p : Numerics.he m t 0 + Numerics.he m t 1 + Numerics.he m t 2 = hl m;  q : hl m < NL
  have : sh m t a d b e 0 ≤ NL ∧ sh m t a d b e 1 ≤ NL ∧ sh m t a d b e 2 ≤ NL := by
    refine ⟨?_, ?_, ?_⟩ <;> unfold sh <;> split_ifs <;> omega
  simp [LC, ism, ite_and, this, mo, shk]
lemma Ylap {m} (h : m < NH) (x) : ∑ t ∈ rg (nt m), hc m t*lmo (hk m t) x = 0 := by
  have := LC_cg x (A_lap F m h); simp only [LC_sum, LC_cm] at this
  --> this : ∑ x_1 ∈ rg (nt m), ∑ x_2 ∈ rg 3, hc m x_1 * ↑(he m x_1 x_2 * (he m x_1 x_2 - 1)) * LC x (ism m x_1 x_2 2 0 0) = LC x fun i j k => 0
  refine (Eq.trans ?_ this).trans (by simp [LC]); sg t k
  --> t : ℕ;  k : t ∈ rg (nt m)
  --> ⊢ hc m t * lmo (hk m t) x = ∑ x_1 ∈ rg 3, hc m t * ↑(he m t x_1 * (he m t x_1 - 1)) * LC x (ism m t x_1 2 0 0)
  simp [LC_ism F h k, lmo, Fin.sum_univ_three, sum_range_succ, mo, shk, sh, dec, hk, Nat.sub_sub]; ring
lemma Yturn {m} (h : m < NH) (a x) : LD (YY m) x (rot a x) (∑ n ∈ rg NH, lm a m n*YY n x) := by
  refine (LD.sum _ fun t _ => (ldM _ _ _).cm _).cg ?_
  --> ⊢ ∑ n ∈ rg NH, lm (↑a) m n * YY n x = ∑ i ∈ rg (nt m), hc m i * ∑ a_1, (rot a x).ofLp a_1 * (↑(hk m i a_1) * mo (dec a_1 (hk m i)) x)
  have := LC_cg x (A_turn F m h a a.2); simp only [hd, LC_sum, LC_cm, LC_sub] at this
  --> this : ∑ x_1 ∈ rg (nt m), hc m x_1 * (↑(he m x_1 ((↑a + 1) % 3)) * LC x (ism m x_1 ((↑a + 1) % 3) 1 (↑a) 1) - ↑(he m x_1 ↑a) * LC x (ism m x_1 (↑a) 1 ((↑a + 1) % 3) 1)) = ∑ x_1 ∈ rg NH, lm (↑a) m x_1 * ∑ x_2 ∈ rg (nt x_1), hc x_1 x_2 * LC x (ism x_1 x_2 0 0 0 0)
  refine (Eq.trans ?_ this.symm).trans ?_
  --> ⊢ ∑ n ∈ rg NH, lm (↑a) m n * YY n x = ∑ x_1 ∈ rg NH, lm (↑a) m x_1 * ∑ x_2 ∈ rg (nt x_1), hc x_1 x_2 * LC x (ism x_1 x_2 0 0 0 0)
  · sg n k; congr 1; sg t l; rw [LC_ism F (mr k) l _ _ _ _ _ zero_le_one]; /-> n : ℕ;  k : n ∈ rg NH;  t : ℕ;  l : t ∈ rg (nt n)  ⊢ hc n t * mo (hk n t) x = hc n t * mo (shk n t 0 0 0 0) x -/ simp [mo, shk, sh, hk]
  --> ⊢ ∑ x_1 ∈ rg (nt m), hc m x_1 * (↑(he m x_1 ((↑a + 1) % 3)) * LC x (ism m x_1 ((↑a + 1) % 3) 1 (↑a) 1) - ↑(he m x_1 ↑a) * LC x (ism m x_1 (↑a) 1 ((↑a + 1) % 3) 1)) = …
  · sg t k; congr 1; simp only [LC_ism F h k _ _ _ _ _ le_rfl]
    --> t : ℕ;  k : t ∈ rg (nt m)
    --> ⊢ ↑(he m t ((↑a + 1) % 3)) * mo (shk m t ((↑a + 1) % 3) 1 (↑a) 1) x - ↑(he m t ↑a) * mo (shk m t (↑a) 1 ((↑a + 1) % 3) 1) x = ∑ x_1, (rot a x).ofLp x_1 * (↑(hk m t x_1) * mo (dec x_1 (hk m t)) x)
    fin_cases a <;> simp [Fin.sum_univ_three, rot, mo, shk, sh, dec, hk] <;> ring
lemma ebp {m b} (h : m < NH) (k : b < nb (hl m)) : 0 < eb (hl m) b := (A_eb F _ (A_hl F m h).1).2 b k
lemma nsb {m} (h : m < NH) : ns 2 (hl m) ≤ nb (hl m) := (A_eb F _ (A_hl F m h).1).1
lemma hap1 {m b} (h : m < NH) (k : b < nb (hl m)) : Hap (fun x => Yn m x*ga (eb (hl m) b) x) (Ah m b) := by
  have p := ebp F h k; unfold Ah; simp only [sum_range_succ, ac]; generalize eb (hl m) b = a at *
  --> a : ℝ;  p : 0 < a  ⊢ (long)
  have d (r : ℝ) := ((hasDerivAt_pow 2 r).const_mul (-a)).exp
  --> d : ∀ (r : ℝ), HasDerivAt (fun x => Real.exp (-a * x ^ 2)) (Real.exp (-a * r ^ 2) * (-a * (↑2 * r ^ (2 - 1)))) r
  --> ⊢ (long)
  have L (k) := lapM k (p := fun r => Real.exp (-a*r^2)) (q := fun r => -2*a*(r^1*Real.exp (-a*r^2))) (s := fun r => 4*a^2*(r^2*Real.exp (-a*r^2))-2*a*Real.exp (-a*r^2))
    (fun r => (d r).congr_deriv (by simp; ring)) (fun r => (((hasDerivAt_pow 1 r).fun_mul (d r)).const_mul _).congr_deriv (by simp; ring)) (bdG p) (((bdG p).rp 1).cm _) ((((bdG p).rp 2).cm _).sub ((bdG p).cm _))
  --> L : ∀ (k : Fin 3 → ℕ), Lap (fun x => mo k x * Real.exp (-a * ‖x‖ ^ 2)) fun x => lmo k x * Real.exp (-a * ‖x‖ ^ 2) + mo k x * (4 * a ^ 2 * (‖x‖ ^ 2 * Real.exp (-a * ‖x‖ ^ 2)) - 2 * a * Real.exp (-a * ‖x‖ ^ 2) + 2 * (↑(dg k) + 1) * (-2 * a * (‖x‖ ^ 1 * Real.exp (-a * ‖x‖ ^ 2))) / ‖x‖)
  --> ⊢ (long)
  refine ((Lap.sum (rg (nt m)) fun t _ => (L (hk m t)).cm (hc m t)).cm (hn m)).cg (fun x => by simp only [Yn, YY, sum_mul, mul_assoc, ga]) fun x e => ?_
  --> x : Space;  e : x ≠ 0  ⊢ (long)
  have : ‖x‖ ≠ 0 := by simpa
  rw [sum_congr rfl fun t k => by rw [hdg F h k, mul_add, ← mul_assoc, ← mul_assoc (hc m t)], sum_add_distrib, ← sum_mul, ← sum_mul, Ylap F h, ← YY]
  simp [Yn, ga]; field_simp; /-> ⊢ hn m * YY m x * a * ‖x‖ * (4 * a * ‖x‖ ^ 2 - 2 + -(2 ^ 2 * (↑(hl m) + 1))) = hn m * YY m x * 2 * (‖x‖ * 9.68 - 22 - (-22 + ‖x‖ * (a * (2 * ↑(hl m) + 3) + 9.68) + -(a ^ 2 * ‖x‖ ^ 3 * 2))) -/ ring
lemma hapG {m N} (h : m < NH) (k : N ≤ nb (hl m)) (c) : Hap (Gn m N c) (Fn m N fun k b => c b*ac (hl m) k b) := by
  convert! Hap.sum (rg N) c fun b l => hap1 F h ((mr l).trans_le k) using 1
  --> ⊢ (Fn m N fun k b => c b * ac (hl m) k b) = fun x => ∑ i ∈ rg N, c i * Ah m i x
  ext x; rw [Fn, sum_product_right]; /-> x : Space  ⊢ ∑ y ∈ rg N, ∑ x_1 ∈ rg 4, c (x_1, y).2 * ac (hl m) (x_1, y).1 (x_1, y).2 * (Yn m x * (‖x‖ ^ (x_1, y).1 / ‖x‖ * ga (eb (hl m) (x_1, y).2) x)) = ∑ i ∈ rg N, c i * Ah m i x -/ simp only [Ah, mul_sum, mul_assoc]
lemma Yrad {m n} (h : m < NH) (k : n < NH) {a} (p : 0 < a) (j : ℕ) : HI (fun x => Yn m x*Yn n x*(‖x‖^j/‖x‖^2*ga a x)) (if m = n then rm (hl m) j a else 0) := by
  simp only [Yn2]; refine (HI.sum _ fun t _ => (gir p _ j).cm _).cg (fun _ => rfl) ?_
  --> ⊢ … = ∑ i ∈ rg (nt m) ×ˢ rg (nt n), hn m * hn n * (hc m i.1 * hc n i.2) * (gm ((hk m i.1 + hk n i.2) 0) * gm ((hk m i.1 + hk n i.2) 1) * gm ((hk m i.1 + hk n i.2) 2) * (sp ^ 3 * gh (dg (hk m i.1 + hk n i.2) + j + 1) / gh (dg (hk m i.1 + hk n i.2) + 3) * wq a ^ (dg (hk m i.1 + hk n i.2) + j + 1)))
  trans hn m*hn n*E1 m n 0 0 0*(sp^3*gh (hl m+hl n+j+1)/gh (hl m+hl n+3)*wq a^(hl m+hl n+j+1))
  --> ⊢ … = hn m * hn n * E1 m n 0 0 0 * (sp ^ 3 * gh (hl m + hl n + j + 1) / gh (hl m + hl n + 3) * wq a ^ (hl m + hl n + j + 1))
  · split_ifs with e
    --> e : m = n  ⊢ rm (hl m) j a = …
    · subst e; have := (A_hl F m h).2.2.2.1
      --> k : m < NH;  this : 0 < E1 m m 0 0 0
      --> ⊢ rm (hl m) j a = hn m * hn m * E1 m m 0 0 0 * (sp ^ 3 * gh (hl m + hl m + j + 1) / gh (hl m + hl m + 3) * wq a ^ (hl m + hl m + j + 1))
      simp [hn, ← mul_inv, this.le, this.ne', rm, wq, two_mul]
    --> e : ¬m = n
    --> ⊢ 0 = hn m * hn n * E1 m n 0 0 0 * (sp ^ 3 * gh (hl m + hl n + j + 1) / gh (hl m + hl n + 3) * wq a ^ (hl m + hl n + j + 1))
    · simp [(A_ho F m h n k).resolve_left e]
  --> ⊢ hn m * hn n * E1 m n 0 0 0 * (sp ^ 3 * gh (hl m + hl n + j + 1) / gh (hl m + hl n + 3) * wq a ^ (hl m + hl n + j + 1)) = …
  · rw [E1, ← sum_product', mul_sum, sum_mul]; sg t l; rw [hdg2 F h k l]; simp [hk]; /-> t : ℕ × ℕ;  l : t ∈ rg (nt m) ×ˢ rg (nt n)  ⊢ hn m * hn n * (hc m t.1 * hc n t.2 * (gm (he m t.1 0 + he n t.2 0) * gm (he m t.1 1 + he n t.2 1) * gm (he m t.1 2 + he n t.2 2))) * … = hn m * hn n * (hc m t.1 * hc n t.2) * (gm (he m t.1 0 + he n t.2 0) * gm (he m t.1 1 + he n t.2 1) * gm (he m t.1 2 + he n t.2 2) * (sp ^ 3 * gh (hl m + hl n + j + 1) / gh (hl m + hl n + 3) * wq a ^ (hl m + hl n + j + 1))) -/ ring
lemma Fn_ip {m n N N'} (h : m < NH) (k : n < NH) (p : N ≤ nb (hl m)) (q : N' ≤ nb (hl n)) (c d) :
    HI (fun x => Fn m N c x*Fn n N' d x) (if m = n then ∑ k ∈ rg 4, ∑ a ∈ rg N, ∑ j ∈ rg 4, ∑ b ∈ rg N', c k a*d j b*RM (hl m) (k+j) a b else 0) := by
  refine (HI.bil _ _ _ _ (v := fun z y => if m = n then rm (hl m) (z.1+y.1) (eb (hl m) z.2+eb (hl n) y.2) else 0) fun z a y b => ?_).cg (fun _ => rfl) ?_
  --> z : ℕ × ℕ;  a : z ∈ rg 4 ×ˢ rg N;  y : ℕ × ℕ;  b : y ∈ rg 4 ×ˢ rg N'
  --> ⊢ HI (fun x => Yn m x * (‖x‖ ^ z.1 / ‖x‖ * ga (eb (hl m) z.2) x) * (Yn n x * (‖x‖ ^ y.1 / ‖x‖ * ga (eb (hl n) y.2) x))) (if m = n then rm (hl m) (z.1 + y.1) (eb (hl m) z.2 + eb (hl n) y.2) else 0)
  · exact (Yrad F h k (add_pos (ebp F h ((mr (mem_product.1 a).2).trans_le p)) (ebp F k ((mr (mem_product.1 b).2).trans_le q))) (z.1+y.1)).cg (fun x => by rw [ga_add]; ring) rfl
  --> ⊢ … = ∑ i ∈ rg 4 ×ˢ rg N, ∑ j ∈ rg 4 ×ˢ rg N', c i.1 i.2 * d j.1 j.2 * if m = n then rm (hl m) (i.1 + j.1) (eb (hl m) i.2 + eb (hl n) j.2) else 0
  · split_ifs with e; subst e; simp only [sum_product, RM]; /-> e : ¬m = n  ⊢ 0 = ∑ x ∈ rg 4 ×ˢ rg N, ∑ x_1 ∈ rg 4 ×ˢ rg N', c x.1 x.2 * d x_1.1 x_1.2 * 0 -/ simp
lemma cf_on {u l m n} (hu : u < 3) (h : l < NL) (a : m < ns u l) (b : n < ns u l) : BF (ns 2 l) (RM l 2) (cf u l m) (cf u l n) = if m = n then 1 else 0 := by
  have s : ∀ a b, S0 u l a b = S0 u l b a := fun a b => BF_c (S := RM l 2) (fun a b => by simp [RM, add_comm]) _ _
  let B := BF (ns u l) (S0 u l)
  have o (n) : n < ns u l → ∀ m < n, B (GS u l n) (GS u l m) = 0 := by
    induction n using Nat.strong_induction_on with | _ n ih
    --> ih : ∀ m < n, m < ns u l → ∀ m_1 < m, B (GS u l m) (GS u l m_1) = 0
    intro b m a
    --> a✝ : m✝ < ns u l;  b : n < ns u l;  a : m < n
    have : GS u l n = fun i => dl n i-∑ k ∈ rg n, B (dl n) (GS u l k)/GN u l k*GS u l k i := by ext i; rw [GS, if_pos b]; /-> i : ℕ  ⊢ dl n i - ∑ k ∈ rg n, ((∑ a ∈ rg (ns u l), ∑ b ∈ rg (ns u l), dl n a * GS u l k b * S0 u l a b) / ∑ a ∈ rg (ns u l), ∑ b ∈ rg (ns u l), GS u l k a * GS u l k b * S0 u l a b) * GS u l k i = … -/ rfl
    have t (x y z : ℕ → ℝ) : B (fun i => x i-y i) z = B x z-B y z := by simp only [B, BF, sub_mul, sum_sub_distrib]
    rw [this, t]; simp only [B, BF_l]; rw [sum_eq_single_of_mem m (rm' a), sub_eq_zero]
    --> ⊢ BF (ns u l) (S0 u l) (dl n) (GS u l m) = BF (ns u l) (S0 u l) (dl n) (GS u l m) / GN u l m * BF (ns u l) (S0 u l) (GS u l m) (GS u l m)
    · exact (div_mul_cancel₀ _ (A_gn F u hu l h m (by omega)).ne').symm
    --> ⊢ ∀ b ∈ rg n, b ≠ m → BF (ns u l) (S0 u l) (dl n) (GS u l b) / GN u l b * BF (ns u l) (S0 u l) (GS u l b) (GS u l m) = 0
    intro k c e; have := mr c; apply mul_eq_zero_of_right
    --> k : ℕ;  c : k ∈ rg n;  e : k ≠ m;  this : k < n  ⊢ BF (ns u l) (S0 u l) (GS u l k) (GS u l m) = 0
    rcases e.lt_or_gt with e | e
    --> e : k < m
    · rw [BF_c s]; /-> ⊢ BF (ns u l) (S0 u l) (GS u l m) (GS u l k) = 0 -/ exact ih m a (by omega) k e
    --> e : m < k
    · exact ih k this (by omega) m e
  trans B (GS u l m) (GS u l n)/(√(GN u l m)*√(GN u l n))
  --> ⊢ BF (ns 2 l) (RM l 2) (cf u l m) (cf u l n) = B (GS u l m) (GS u l n) / (√(GN u l m) * √(GN u l n))
  · unfold cf; simp only [a, b, if_true]; rw [BF_l]; simp only [BF_r, mul_sum, B]; conv_rhs => rw [BF]
    --> ⊢ ∑ x ∈ rg (ns u l), ∑ i ∈ rg (ns u l), GS u l m x / √(GN u l m) * (GS u l n i / √(GN u l n) * BF (ns 2 l) (RM l 2) (raw u l x) (raw u l i)) = (∑ a ∈ rg (ns u l), ∑ b ∈ rg (ns u l), GS u l m a * GS u l n b * S0 u l a b) / (√(GN u l m) * √(GN u l n))
    simp only [sum_div]; sg i hi; sg j hj; rw [show BF (ns 2 l) (RM l 2) (raw u l i) (raw u l j) = S0 u l i j from rfl]; /-> i : ℕ;  hi : i ∈ rg (ns u l);  j : ℕ;  hj : j ∈ rg (ns u l)  ⊢ GS u l m i / √(GN u l m) * (GS u l n j / √(GN u l n) * S0 u l i j) = GS u l m i * GS u l n j * S0 u l i j / (√(GN u l m) * √(GN u l n)) -/ ring
  --> ⊢ B (GS u l m) (GS u l n) / (√(GN u l m) * √(GN u l n)) = if m = n then 1 else 0
  have p := A_gn F u hu l h m a
  --> p : 0 < GN u l m
  rcases lt_trichotomy m n with e | rfl | e
  --> e : m < n
  · simp [e.ne, B, (BF_c s _ _).trans (o n b m e)]
  --> b : m < ns u l  ⊢ B (GS u l m) (GS u l m) / (√(GN u l m) * √(GN u l m)) = if m = m then 1 else 0
  · rw [Real.mul_self_sqrt p.le, if_pos rfl]; /-> ⊢ B (GS u l m) (GS u l m) / GN u l m = 1 -/ exact div_self p.ne'
  --> e : n < m
  · simp [e.ne', o m a n e]
section
variable {u p q r s : ℕ} (hu : u < 3) (hp : p < no u) (hq : q < no u)
include hu hp
lemma omb : om u p < NH := (A_o F u hu p hp).1
lemma ob_hap : Hap (ob u p) (Fn (om u p) (ns 2 (hl (om u p))) fun k b => cf u (hl (om u p)) (on u p) b*ac (hl (om u p)) k b) := by
  rw [ob_Gn]; /-> ⊢ Hap (Gn (om u p) (ns 2 (hl (om u p))) (cf u (hl (om u p)) (on u p))) … -/ exact hapG F (omb F hu hp) (nsb F (omb F hu hp)) _
lemma ob_ni : Ni (ob u p) := (ob_hap F hu hp).n
lemma ob_neg (x) : ob u p (-x) = (-1)^ol u p*ob u p x := by
  have : YY (om u p) (-x) = (-1)^ol u p*YY (om u p) x := by
    simp only [YY, mul_sum]; sg t k; rw [← neg_one_smul ℝ x, mo_smul, hdg F (omb F hu hp) k, ol]; /-> t : ℕ;  k : t ∈ rg (nt (om u p))  ⊢ hc (om u p) t * ((-1) ^ hl (om u p) * mo (hk (om u p) t) x) = (-1) ^ hl (om u p) * (hc (om u p) t * mo (hk (om u p) t) x) -/ ring
  simp only [ob, Yn, this, Rd, ga, norm_neg]; /-> ⊢ hn (om u p) * ((-1) ^ ol u p * YY (om u p) x) * ∑ x_1 ∈ rg (ns 2 (ol u p)), cf u (ol u p) (on u p) x_1 * Real.exp (-eb (ol u p) x_1 * ‖x‖ ^ 2) = (-1) ^ ol u p * (hn (om u p) * YY (om u p) x * ∑ b ∈ rg (ns 2 (ol u p)), cf u (ol u p) (on u p) b * Real.exp (-eb (ol u p) b * ‖x‖ ^ 2)) -/ ring
lemma os_ok : os u p < NSH ∧ su (os u p) = u ∧ sl (os u p) = ol u p ∧ sn (os u p) = on u p :=
  A_sid F u hu _ (A_hl F _ (omb F hu hp)).1 _ (A_o F u hu p hp).2.1
include hq
lemma ob_on : HI (fun x => ob u p x*ob u q x) (if p = q then 1 else 0) := by
  obtain ⟨a, b, c⟩ := A_o F u hu p hp; obtain ⟨a', b', c'⟩ := A_o F u hu q hq
  --> a : om u p < NH;  b : on u p < ns u (ol u p);  c : oi u (om u p) (on u p) = p;  a' : om u q < NH
  --> b' : on u q < ns u (ol u q);  c' : oi u (om u q) (on u q) = q
  refine (Fn_ip F a a' (nsb F a) (nsb F a') _ _).ae (ae0.mono fun x e => by rw [ob_Gn, ob_Gn, Gn_Fn _ _ _ e, Gn_Fn _ _ _ e]) ?_
  --> ⊢ (if p = q then 1 else 0) = if om u p = om u q then ∑ k ∈ rg 4, ∑ a ∈ rg (ns 2 (hl (om u p))), ∑ j ∈ rg 4, ∑ b ∈ rg (ns 2 (hl (om u q))), ((if k = 1 then cf u (hl (om u p)) (on u p) a else 0) * if j = 1 then cf u (hl (om u q)) (on u q) b else 0) * RM (hl (om u p)) (k + j) a b else 0
  by_cases e : om u p = om u q
  --> e : om u p = om u q
  · unfold ol at b b'; rw [← e] at b' ⊢
    --> b : on u p < ns u (hl (om u p));  b' : on u q < ns u (hl (om u p))
    --> ⊢ (if p = q then 1 else 0) = if om u p = om u p then ∑ k ∈ rg 4, ∑ a ∈ rg (ns 2 (hl (om u p))), ∑ j ∈ rg 4, ∑ b ∈ rg (ns 2 (hl (om u p))), (… * if j = 1 then cf u (hl (om u p)) (on u q) b else 0) * RM (hl (om u p)) (k + j) a b else 0
    have := cf_on F hu (A_hl F _ a).1 b b'; simp [BF] at this ⊢; rw [this]; /-> this : ∑ a ∈ rg (ns 2 (hl (om u p))), ∑ b ∈ rg (ns 2 (hl (om u p))), cf u (hl (om u p)) (on u p) a * cf u (hl (om u p)) (on u q) b * RM (hl (om u p)) 2 a b = if on u p = on u q then 1 else 0  ⊢ (if p = q then 1 else 0) = if on u p = on u q then 1 else 0 -/ grind
  --> e : ¬om u p = om u q
  · rw [if_neg e]; /-> ⊢ (if p = q then 1 else 0) = 0 -/ grind
lemma ob_qh : qh ⟨_, ob_ni F hu hq⟩ ⟨_, ob_ni F hu hp⟩ = Numerics.hu u p q := by
  have a := omb F hu hp; have a' := omb F hu hq
  --> a : om u p < NH;  a' : om u q < NH
  refine (Hap.qh (f := ⟨_, ob_ni F hu hq⟩) (ob_hap F hu hq) _).2.symm.trans ((Fn_ip F a a' (nsb F a) (nsb F a') _ _).ae (ae0.mono fun x e => by dsimp only; rw [ob_Gn, Gn_Fn _ _ _ e, mul_comm]) ?_).2
  --> ⊢ Numerics.hu u p q = if om u p = om u q then ∑ k ∈ rg 4, ∑ a ∈ rg (ns 2 (hl (om u p))), ∑ j ∈ rg 4, ∑ b ∈ rg (ns 2 (hl (om u q))), (if k = 1 then cf u (hl (om u p)) (on u p) a else 0) * (cf u (hl (om u q)) (on u q) b * ac (hl (om u q)) j b) * RM (hl (om u p)) (k + j) a b else 0
  unfold Numerics.hu; split_ifs with e; simp [← e, hur, ol]; /-> e : ¬om u p = om u q  ⊢ 0 = 0 -/ rfl
end
lemma sum_orb {u} (hu : u < 3) (f : ℕ → ℕ → ℝ) : ∑ p ∈ rg (no u), f (om u p) (on u p) = ∑ m ∈ rg NH, ∑ n ∈ rg (ns u (hl m)), f m n := by
  rw [sum_sigma']
  --> ⊢ ∑ p ∈ rg (no u), f (om u p) (on u p) = ∑ x ∈ (rg NH).sigma fun m => rg (ns u (hl m)), f x.fst x.snd
  have a := A_o F u hu; have b := A_oi F u hu
  --> a : ∀ p < no u, om u p < NH ∧ on u p < ns u (ol u p) ∧ oi u (om u p) (on u p) = p
  --> b : ∀ m < NH, ∀ n < ns u (hl m), oi u m n < no u ∧ om u (oi u m n) = m ∧ on u (oi u m n) = n
  refine sum_nbij' (fun p => ⟨om u p, on u p⟩) (fun z => oi u z.1 z.2) ?_ ?_ ?_ ?_ ?_ <;> simp [Sigma.forall, ol] at * <;> grind
lemma sum_har {l} (h : l < NL) (f : ℕ → ℝ) : ∑ m ∈ rg NH, (if hl m = l then f m else 0) = ∑ i ∈ rg (2*l+1), f (l*l+i) := by
  rw [← sum_filter]; symm
  --> ⊢ ∑ i ∈ rg (2 * l + 1), f (l * l + i) = ∑ a ∈ rg NH with hl a = l, f a
  refine sum_bij (fun i _ => l*l+i) (fun i k => by simpa using A_hi F l h i (mr k)) (by simp) (fun m k => ?_) (by simp)
  --> m : ℕ;  k : m ∈ {a ∈ rg NH | hl a = l}  ⊢ ∃ a, ∃ (_ : a ∈ rg (2 * l + 1)), l * l + a = m
  simp at k; obtain ⟨k, rfl⟩ := k; have := A_hl F m k
  --> k : m < NH;  h : hl m < NL
  --> this : hl m < NL ∧ hl m * hl m ≤ m ∧ m < hl m * hl m + (2 * hl m + 1) ∧ 0 < E1 m m 0 0 0 ∧ ∀ t < nt m, he m t 0 + he m t 1 + he m t 2 = hl m
  --> ⊢ ∃ a, ∃ (_ : a ∈ rg (2 * hl m + 1)), hl m * hl m + a = m
  exact ⟨m-hl m*hl m, rm' (by omega), by omega⟩
lemma ob_turn {u p} (hu : u < 3) (hp : p < no u) (a x) : LD (fun x => 1/hn (om u p)*ob u p x) x (rot a x) (∑ q ∈ rg (no u), lo u a p q*(1/hn (om u q)*ob u q x)) := by
  have e {p} (hp : p < no u) (x) : 1/hn (om u p)*ob u p x = YY (om u p) x*Rd u (hl (om u p)) (on u p) x := by
    have := hn0 F (omb F hu hp); simp only [ob, Yn, ol]; /-> this : 0 < hn (om u p)  ⊢ 1 / hn (om u p) * (hn (om u p) * YY (om u p) x * Rd u (hl (om u p)) (on u p) x) = … -/ field_simp
  have z : LD (fun x => ‖x‖^2) x (rot a x) 0 := (ldQ _ _).cg (by fin_cases a <;> simp [rot, Fin.sum_univ_three] <;> ring)
  have d (l n) : LD (Rd u l n) x (rot a x) 0 := (LD.sum _ fun b _ => ((z.cm _).comp (Real.hasDerivAt_exp _)).cm _).cg (by simp)
  simp only [e hp]; refine ((Yturn F (omb F hu hp) a x).mul (d _ _)).cg ?_
  --> ⊢ ∑ q ∈ rg (no u), … = (∑ n ∈ rg NH, lm (↑a) (om u p) n * YY n x) * Rd u (hl (om u p)) (on u p) x + YY (om u p) x * 0
  rw [sum_congr rfl fun q h => by rw [e (mr h), lo], sum_orb F hu fun m n => (if on u p = n then lm a (om u p) m else 0)*(YY m x*Rd u (hl m) n x), mul_zero, add_zero, sum_mul]
  --> ⊢ ∑ m ∈ rg NH, ∑ n ∈ rg (ns u (hl m)), (if on u p = n then lm (↑a) (om u p) m else 0) * (YY m x * Rd u (hl m) n x) = ∑ i ∈ rg NH, lm (↑a) (om u p) i * YY i x * Rd u (hl (om u p)) (on u p) x
  sg m h; have := (A_o F u hu p hp).2.1; unfold ol at this
  --> m : ℕ;  h : m ∈ rg NH;  this : on u p < ns u (hl (om u p))
  --> ⊢ … = lm (↑a) (om u p) m * YY m x * Rd u (hl (om u p)) (on u p) x
  rcases A_lm F a a.2 _ (omb F hu hp) m (mr h) with k | k
  --> k : hl (om u p) = hl m
  · simp [← k, this, mul_assoc]
  --> k : lm (↑a) (om u p) m = 0
  · simp [k]
lemma eri1 {n p q r s} (h : n < 2) {a b : ℝ} (ha : 0 < a) (hb : 0 < b) (hp : p < NH) (hq : q < NH) (hr : r < NH) (hs : s < NH) (o : hl q+hl s ≤ hl p+hl r ∧ (hl p+hl r+(hl q+hl s))%2 = 0) :
    EI n (fun x => Yn p x*Yn r x*ga a x) (fun x => Yn q x*Yn s x*ga b x) (∑ j ∈ rg ((hl q+hl s)/2+1), ang p q r s j*R0 n (hl p+hl r) (hl q+hl s) j a b) := by
  simp only [Yn2]
  --> ⊢ EI n (fun x => ∑ t ∈ rg (nt p) ×ˢ rg (nt r), hn p * hn r * (hc p t.1 * hc r t.2) * (mo (hk p t.1 + hk r t.2) x * ga a x)) (fun x => ∑ t ∈ rg (nt q) ×ˢ rg (nt s), hn q * hn s * (hc q t.1 * hc s t.2) * (mo (hk q t.1 + hk s t.2) x * ga b x)) …
  refine (EI.sr _ _ fun t k => EI.sl _ _ fun t' k' => eri0 h ha hb _ _ (by rwa [hdg2 F hq hs k, hdg2 F hp hr k'])).cg (fun _ => rfl) (fun _ => rfl) ?_
  --> ⊢ ∑ j ∈ rg ((hl q + hl s) / 2 + 1), … = ∑ i ∈ rg (nt q) ×ˢ rg (nt s), hn q * hn s * (hc q i.1 * hc s i.2) * ∑ i_1 ∈ rg (nt p) ×ˢ rg (nt r), hn p * hn r * (hc p i_1.1 * hc r i_1.2) * ∑ j ∈ rg (dg (hk q i.1 + hk s i.2) / 2 + 1), AM (hk p i_1.1 + hk r i_1.2) (hk q i.1 + hk s i.2) j * R0 n (dg (hk p i_1.1 + hk r i_1.2)) (dg (hk q i.1 + hk s i.2)) j a b
  have N {p r} (hp : p < NH) (hr : r < NH) : hN (Numerics.hp p r) = hl p+hl r := by rcases A_hp F p hp r hr with e | e <;> simp [hN, e, add_comm]
  trans ∑ j ∈ rg ((hl q+hl s)/2+1), An p q r s j*R0 n (hl p+hl r) (hl q+hl s) j a b
  --> ⊢ … = ∑ j ∈ rg ((hl q + hl s) / 2 + 1), An p q r s j * R0 n (hl p + hl r) (hl q + hl s) j a b
  · sg j k; congr 1; have := mr k
    --> j : ℕ;  k : j ∈ rg ((hl q + hl s) / 2 + 1);  this : j < (hl q + hl s) / 2 + 1
    --> ⊢ ang p q r s j = An p q r s j
    rw [ang, if_pos o.1, AT_e, AT_f, N hp hr, N hq hs, if_pos ⟨if_pos o, by omega⟩]; sg a ha; sg b hb; have := mr ha; have := mr hb
    --> ha✝ : 0 < a✝;  hb✝ : 0 < b✝;  a : ℕ;  ha : a ∈ rg (hl q + hl s - 2 * j + 1);  b : ℕ
    --> hb : b ∈ rg (hl q + hl s - 2 * j + 1 - a);  this✝ : a < hl q + hl s - 2 * j + 1
    --> this : b < hl q + hl s - 2 * j + 1 - a
    --> ⊢ F1 (Numerics.hp p r) (j + (hl p + hl r - (hl q + hl s)) / 2) a b * F2 (Numerics.hp q s) j a b = hn p * hn r * E1 p r a b (hl q + hl s - 2 * j - a - b) * (hn q * hn s * E2 q s a b (hl q + hl s - 2 * j - a - b))
    rw [F1, F2, N hp hr, N hq hs, if_pos (by omega), if_pos (by omega), show hl p+hl r-2*(j+(hl p+hl r-(hl q+hl s))/2) = hl q+hl s-2*j by omega]
    --> ⊢ hn (hpa (Numerics.hp p r)) * hn (hpb (Numerics.hp p r)) * E1 (hpa (Numerics.hp p r)) (hpb (Numerics.hp p r)) a b (hl q + hl s - 2 * j - a - b) * (hn (hpa (Numerics.hp q s)) * hn (hpb (Numerics.hp q s)) * E2 (hpa (Numerics.hp q s)) (hpb (Numerics.hp q s)) a b (hl q + hl s - 2 * j - a - b)) = …
    congr 1
    --> ⊢ hn (hpa (Numerics.hp p r)) * hn (hpb (Numerics.hp p r)) * E1 (hpa (Numerics.hp p r)) (hpb (Numerics.hp p r)) a b (hl q + hl s - 2 * j - a - b) = hn p * hn r * E1 p r a b (hl q + hl s - 2 * j - a - b)
    · rcases A_hp F p hp r hr with e | e <;> rw [e.1, e.2]; /-> e : hpa (Numerics.hp p r) = r ∧ hpb (Numerics.hp p r) = p  ⊢ hn r * hn p * E1 r p a b (hl q + hl s - 2 * j - a - b) = … -/ rw [(Ac_c ..).1, mul_comm (hn r)]
    --> ⊢ … * … = hn q * hn s * …
    · rcases A_hp F q hq s hs with e | e <;> rw [e.1, e.2]; /-> e : hpa (Numerics.hp q s) = s ∧ hpb (Numerics.hp q s) = q  ⊢ hn s * hn q * E2 s q a b (hl q + hl s - 2 * j - a - b) = … -/ rw [(Ac_c ..).2, mul_comm (hn s)]
  --> ⊢ ∑ j ∈ rg ((hl q + hl s) / 2 + 1), An p q r s j * … = …
  simp only [An, E1, E2, ← sum_product' (rg (nt _))]; simp only [mul_sum, sum_mul]; simp only [← sum_comm (s := rg (nt q) ×ˢ rg (nt s))]
  sg t k; simp only [← sum_comm (s := rg (nt p) ×ˢ rg (nt r))]; sg t' k'
  --> t : ℕ × ℕ;  k : t ∈ rg (nt q) ×ˢ rg (nt s);  t' : ℕ × ℕ;  k' : t' ∈ rg (nt p) ×ˢ rg (nt r)  ⊢ (long)
  simp only [AM, hdg2 F hq hs k, hdg2 F hp hr k', sum_mul, mul_sum]; sr; simp [hk]; /-> a✝² : i✝² ∈ rg ((hl q + hl s) / 2 + 1);  a✝¹ : i✝¹ ∈ rg (hl q + hl s - 2 * i✝² + 1);  a✝ : i✝ ∈ rg (hl q + hl s - 2 * i✝² + 1 - i✝¹)  ⊢ (long) -/ ring
lemma pid_sym {α} (f : ℕ → ℕ → α) {m n} (hm : m < NSH) (hn : n < NSH) (e : su m = su n) (h : f n m = f m n) : f (pa (pid m n)) (pb (pid m n)) = f m n := by
  rcases ((A_pid F m hm n hn).resolve_left (not_not.2 e)).1 with k | k <;> simp [k, h]
def SP2 (p r : ℕ) := p < NSH ∧ r < NSH ∧ su p = su r ∧ sl p < NL ∧ sl r < NL
lemma pid_ok {p r} (h : SP2 p r) : pN (pid p r) = sl p+sl r ∧ su (pa (pid p r)) = su p ∧ pe (pid p r) = eb (sl p) (sn p)+eb (sl r) (sn r) ∧ ∀ j < (sl p+sl r)/2+1, rx (ro (pid p r)+j) = pid p r ∧ rk (ro (pid p r)+j) = j := by
  obtain ⟨k | k, l⟩ := (A_pid F p h.1 r h.2.1).resolve_left (not_not.2 h.2.2.1) <;> refine ⟨?_, ?_, ?_, l⟩ <;> simp [pN, pe, k, add_comm, h.2.2.1]
lemma prim_ok {l k a b} (hl : l < NL) (hk : k < NL) (ha : a ∈ rg (ns 2 l)) (hb : b ∈ rg (ns 2 k)) : pN (pid (sid 2 l a) (sid 2 k b)) = l+k ∧ pe (pid (sid 2 l a) (sid 2 k b)) = eb l a+eb k b ∧ ∀ j < (l+k)/2+1, rx (ro (pid (sid 2 l a) (sid 2 k b))+j) = pid (sid 2 l a) (sid 2 k b) ∧ rk (ro (pid (sid 2 l a) (sid 2 k b))+j) = j := by
  have x := A_sid F 2 (by omega) l hl a (mr ha); have y := A_sid F 2 (by omega) k hk b (mr hb)
  --> x : sid 2 l a < NSH ∧ su (sid 2 l a) = 2 ∧ sl (sid 2 l a) = l ∧ sn (sid 2 l a) = a
  --> y : sid 2 k b < NSH ∧ su (sid 2 k b) = 2 ∧ sl (sid 2 k b) = k ∧ sn (sid 2 k b) = b
  have := pid_ok F (p := sid 2 l a) (r := sid 2 k b) (by unfold SP2; /-> ⊢ sid 2 l a < NSH ∧ sid 2 k b < NSH ∧ su (sid 2 l a) = su (sid 2 k b) ∧ sl (sid 2 l a) < NL ∧ sl (sid 2 k b) < NL -/ omega)
  --> this : pN (pid (sid 2 l a) (sid 2 k b)) = sl (sid 2 l a) + sl (sid 2 k b) ∧ su (pa (pid (sid 2 l a) (sid 2 k b))) = su (sid 2 l a) ∧ pe (pid (sid 2 l a) (sid 2 k b)) = eb (sl (sid 2 l a)) (sn (sid 2 l a)) + eb (sl (sid 2 k b)) (sn (sid 2 k b)) ∧ ∀ j < (sl (sid 2 l a) + sl (sid 2 k b)) / 2 + 1, rx (ro (pid (sid 2 l a) (sid 2 k b)) + j) = pid (sid 2 l a) (sid 2 k b) ∧ rk (ro (pid (sid 2 l a) (sid 2 k b)) + j) = j
  simp only [x, y] at this; /-> this : pN (pid (sid 2 l a) (sid 2 k b)) = l + k ∧ … = 2 ∧ pe (pid (sid 2 l a) (sid 2 k b)) = eb l a + eb k b ∧ ∀ j < (l + k) / 2 + 1, … -/ exact ⟨this.1, this.2.2⟩
def CT (p r : ℕ) (f : ℝ → ℝ) := ∑ a ∈ rg (ns 2 (sl p)), cs p a*∑ b ∈ rg (ns 2 (sl r)), cs r b*f (eb (sl p) a+eb (sl r) b)
omit F in
lemma CT_c (p r f) : CT p r f = CT r p f := by simp only [CT, mul_sum]; rw [sum_comm]; simp only [add_comm (eb (sl p) _)]; /-> ⊢ ∑ x ∈ rg (ns 2 (sl r)), ∑ x_1 ∈ rg (ns 2 (sl p)), cs p x_1 * (cs r x * f (eb (sl r) x + eb (sl p) x_1)) = ∑ x ∈ rg (ns 2 (sl r)), ∑ i ∈ rg (ns 2 (sl p)), cs r x * (cs p i * f (eb (sl r) x + eb (sl p) i)) -/ sr
lemma CT_pid {p r} (h : SP2 p r) (g : ℕ → ℝ) (f : ℝ → ℝ) (H : ∀ y, pN y = sl p+sl r → (∀ j < (sl p+sl r)/2+1, rx (ro y+j) = y ∧ rk (ro y+j) = j) → g y = f (pe y)) :
    ∑ a ∈ rg (ns 2 (sl (pa (pid p r)))), cs (pa (pid p r)) a*∑ b ∈ rg (ns 2 (sl (pb (pid p r)))), cs (pb (pid p r)) b*g (pid (sid 2 (sl (pa (pid p r))) a) (sid 2 (sl (pb (pid p r))) b)) = CT p r f := by
  obtain ⟨k | k, -⟩ := (A_pid F p h.1 r h.2.1).resolve_left (not_not.2 h.2.2.1) <;> rw [k.1, k.2]
  on_goal 2 => rw [CT_c]; rw [add_comm (sl p)] at H
  --> k : pa (pid p r) = p ∧ pb (pid p r) = r
  --> ⊢ ∑ a ∈ rg (ns 2 (sl p)), cs p a * ∑ b ∈ rg (ns 2 (sl r)), cs r b * g (pid (sid 2 (sl p) a) (sid 2 (sl r) b)) = CT p r f
  all_goals sg a ha; congr 1; sg b hb; have := prim_ok F (by unfold SP2 at h; omega) (by unfold SP2 at h; omega) ha hb; rw [H _ this.1 this.2.2, this.2.1]
lemma rad_eq {p q r s j} (h : SP2 p r) (k : SP2 q s) (e : su p = su q) (o : sl q+sl s ≤ sl p+sl r ∧ (sl p+sl r+(sl q+sl s))%2 = 0) (hj : j < (sl q+sl s)/2+1) :
    rad p q r s j = CT q s fun b => CT p r fun a => R0 (su p/2) (sl p+sl r) (sl q+sl s) j a b := by
  obtain ⟨a, b, -⟩ := pid_ok F h; obtain ⟨c, d, -, f⟩ := pid_ok F k
  --> a : pN (pid p r) = sl p + sl r;  b : su (pa (pid p r)) = su p;  c : pN (pid q s) = sl q + sl s
  --> d : su (pa (pid q s)) = su q
  --> f : ∀ j < (sl q + sl s) / 2 + 1, rx (ro (pid q s) + j) = pid q s ∧ rk (ro (pid q s) + j) = j
  have O : okN (sl p+sl r) (sl q+sl s) = 1 := if_pos o
  rw [rad, if_pos o.1, T2_e, T2_f]; simp only [f j hj, a, b, c, d]; rw [if_pos ⟨O, e⟩]
  --> ⊢ U2 (pid p r) j (pa (pid q s)) (pb (pid q s)) = …
  refine CT_pid F k (fun y => T1 (ro y+j) (pid p r)) _ fun y n m => ?_
  --> y : ℕ;  n : pN y = sl q + sl s
  --> m : ∀ j < (sl q + sl s) / 2 + 1, rx (ro y + j) = y ∧ rk (ro y + j) = j
  --> ⊢ T1 (ro y + j) (pid p r) = CT p r fun a => R0 (su p / 2) (sl p + sl r) (sl q + sl s) j a (pe y)
  simp only [T1_e, T1_f, m j hj, a, b, n, O, if_true]
  --> ⊢ U1 (su p / 2) (ro y + j) (pa (pid p r)) (pb (pid p r)) = …
  exact CT_pid F h (T0 _ _) _ fun z l _ => by simp only [T0_e, T0_f, m j hj, n, l, O, if_true]
lemma eri_ok {u p q r s} (hu : u < 3) (hp : p < no u) (hq : q < no u) (hr : r < no u) (hs : s < no u) :
    EI (u/2) (fun x => ob u p x*ob u r x) (fun x => ob u q x*ob u s x) (eri u p q r s) := by
  have P := os_ok F hu hp; have Q := os_ok F hu hq; have R := os_ok F hu hr; have S := os_ok F hu hs
  --> P : os u p < NSH ∧ su (os u p) = u ∧ sl (os u p) = ol u p ∧ sn (os u p) = on u p
  --> Q : os u q < NSH ∧ su (os u q) = u ∧ sl (os u q) = ol u q ∧ sn (os u q) = on u q
  --> R : os u r < NSH ∧ su (os u r) = u ∧ sl (os u r) = ol u r ∧ sn (os u r) = on u r
  --> S : os u s < NSH ∧ su (os u s) = u ∧ sl (os u s) = ol u s ∧ sn (os u s) = on u s
  wlog o : ol u q+ol u s ≤ ol u p+ol u r generalizing p q r s
  --> o : ¬ol u q + ol u s ≤ ol u p + ol u r
  · have o' := (not_le.1 o).le
    --> o' : ol u p + ol u r ≤ ol u q + ol u s
    refine (this hq hp hs hr Q P S R o').sw.cg (fun _ => rfl) (fun _ => rfl) ?_
    --> ⊢ eri u p q r s = eri u q p s r
    simp only [eri, rad, P, Q, R, S, o, o', if_true, if_false, kn, add_comm (ol u q+ol u s), min_comm]
    unfold ol at o o'; /-> o : ¬hl (om u q) + hl (om u s) ≤ hl (om u p) + hl (om u r);  o' : hl (om u p) + hl (om u r) ≤ hl (om u q) + hl (om u s)  ⊢ (long) -/ simp only [ang, o, o', if_true, if_false]
  --> o : ol u q + ol u s ≤ ol u p + ol u r
  by_cases e : (ol u p+ol u r+(ol u q+ol u s))%2 = 0
  --> e : (ol u p + ol u r + (ol u q + ol u s)) % 2 = 0
  · have ex {p r} (hp : p < no u) (hr : r < no u) (x) : ob u p x*ob u r x = CT (os u p) (os u r) fun a => Yn (om u p) x*Yn (om u r) x*ga a x := by
      rw [ob, ob, mul_mul_mul_comm, Rd, Rd, sum_mul_sum]; simp only [CT, cs, os_ok F hu hp, os_ok F hu hr, mul_sum, ga_add]; /-> ⊢ ∑ x_1 ∈ rg (ns 2 (ol u p)), ∑ i ∈ rg (ns 2 (ol u r)), Yn (om u p) x * Yn (om u r) x * (cf u (ol u p) (on u p) x_1 * ga (eb (ol u p) x_1) x * (cf u (ol u r) (on u r) i * ga (eb (ol u r) i) x)) = ∑ x_1 ∈ rg (ns 2 (ol u p)), ∑ i ∈ rg (ns 2 (ol u r)), cf u (ol u p) (on u p) x_1 * (cf u (ol u r) (on u r) i * (Yn (om u p) x * Yn (om u r) x * (ga (eb (ol u p) x_1) x * ga (eb (ol u r) i) x))) -/ sr
    have po {p a} (hp : p < no u) (h : a ∈ rg (ns 2 (sl (os u p)))) : 0 < eb (sl (os u p)) a := by
      rw [(os_ok F hu hp).2.2.1] at h ⊢; /-> h : a ∈ rg (ns 2 (ol u p))  ⊢ 0 < eb (ol u p) a -/ exact ebp F (omb F hu hp) ((mr h).trans_le (nsb F (omb F hu hp)))
    have L {p} (hp : p < no u) : ol u p < NL := (A_hl F _ (omb F hu hp)).1
    refine (EI.sr _ _ fun a ha => EI.sr _ _ fun b hb => EI.sl _ _ fun c hc => EI.sl _ _ fun d hd => eri1 F (by omega) (add_pos (po hp hc) (po hr hd)) (add_pos (po hq ha) (po hs hb)) (omb F hu hp) (omb F hu hq) (omb F hu hr) (omb F hu hs) ⟨o, e⟩).cg (ex hp hr) (ex hq hs) ?_
    rw [eri, kn, if_pos e, min_eq_right o]; simp only [mul_sum, ← sum_comm (s := rg (_/2+1))]; sg j hj
    --> j : ℕ;  hj : j ∈ rg ((hl (om u q) + hl (om u s)) / 2 + 1)  ⊢ (long)
    rw [rad_eq F (by simp [SP2, P, R, L, hp, hr]) (by simp [SP2, Q, S, L, hq, hs]) (by omega) (by omega) (by simp only [Q, S]; /-> ⊢ j < (ol u q + ol u s) / 2 + 1 -/ exact mr hj)]
    simp only [CT, mul_sum, P, Q, R, S, ol]; sr
  --> e : ¬(ol u p + ol u r + (ol u q + ol u s)) % 2 = 0
  · refine ⟨krI _ ((ob_ni F hu hp).b.mul (ob_ni F hu hr).b) ((ob_ni F hu hq).b.mul (ob_ni F hu hs).b), ?_⟩
    --> ⊢ ∫ (x : Space × Space), kr (u / 2) x.1 x.2 * ((fun x => ob u p x * ob u r x) x.1 * (fun x => ob u q x * ob u s x) x.2) = eri u p q r s
    rw [eri, kn, if_neg e, sum_range_zero, ← self_eq_neg, ← integral_neg, Measure.volume_eq_prod, ← ((Measure.measurePreserving_neg (volume : Measure Space)).prod (Measure.measurePreserving_neg (volume : Measure Space))).integral_comp (MeasurableEquiv.neg (Space × Space)).measurableEmbedding]
    --> ⊢ ∫ (x : Space × Space), kr (u / 2) (Prod.map Neg.neg Neg.neg x).1 (Prod.map Neg.neg Neg.neg x).2 * ((fun x => ob u p x * ob u r x) (Prod.map Neg.neg Neg.neg x).1 * (fun x => ob u q x * ob u s x) (Prod.map Neg.neg Neg.neg x).2) ∂volume.prod volume = ∫ (a : Space × Space), -(kr (u / 2) a.1 a.2 * ((fun x => ob u p x * ob u r x) a.1 * (fun x => ob u q x * ob u s x) a.2)) ∂volume.prod volume
    refine icg fun z => ?_
    --> z : Space × Space
    --> ⊢ kr (u / 2) (Prod.map Neg.neg Neg.neg z).1 (Prod.map Neg.neg Neg.neg z).2 * ((fun x => ob u p x * ob u r x) (Prod.map Neg.neg Neg.neg z).1 * (fun x => ob u q x * ob u s x) (Prod.map Neg.neg Neg.neg z).2) = -(kr (u / 2) z.1 z.2 * ((fun x => ob u p x * ob u r x) z.1 * (fun x => ob u q x * ob u s x) z.2))
    have : (-1:ℝ)^(ol u p+ol u r+(ol u q+ol u s)) = -1 := Odd.neg_one_pow (Nat.odd_iff.2 (by omega))
    simp only [Prod.map_fst, Prod.map_snd, ob_neg F hu, hp, hq, hr, hs, show kr (u/2) (-z.1) (-z.2) = kr (u/2) z.1 z.2 by simp only [kr, neg_sub_neg, norm_sub_rev]]
    --> ⊢ kr (u / 2) z.1 z.2 * ((-1) ^ ol u p * ob u p z.1 * ((-1) ^ ol u r * ob u r z.1) * ((-1) ^ ol u q * ob u q z.2 * ((-1) ^ ol u s * ob u s z.2))) = -(kr (u / 2) z.1 z.2 * (ob u p z.1 * ob u r z.1 * (ob u q z.2 * ob u s z.2)))
    linear_combination kr (u/2) z.1 z.2*(ob u p z.1*ob u r z.1*(ob u q z.2*ob u s z.2))*this
end
noncomputable section
open MeasureTheory Finset
set_option maxHeartbeats 1000000
set_option maxRecDepth 10000
open Numerics
local notation "rg" => Finset.range
abbrev FV := Finset ℕ → ℝ
def cb (S : Finset ℕ) (p : ℕ) : ℕ := ∑ x ∈ S, if x < p then 1 else 0
def zs (S : Finset ℕ) (p : ℕ) : ℝ := (-1)^cb S p
lemma zs_sq (S p) : zs S p*zs S p = 1 := by simp [zs, ← mul_pow]
lemma zs_ins {S q} (h : q ∉ S) (p) : zs (insert q S) p = (if q < p then -1 else 1)*zs S p := by
  rw [zs, cb, sum_insert h, pow_add]; congr 1; /-> ⊢ ((-1) ^ if q < p then 1 else 0) = if q < p then -1 else 1 -/ split_ifs <;> simp
lemma zs_er {S q} (h : q ∈ S) (p) : zs (S.erase q) p = (if q < p then -1 else 1)*zs S p := by
  conv_rhs => rw [← insert_erase h, zs_ins (by simp)]
  --> ⊢ zs (S.erase q) p = (if q < p then -1 else 1) * ((if q < p then -1 else 1) * zs (S.erase q) p)
  split_ifs <;> simp
def an (p : ℕ) : FV →ₗ[ℝ] FV where
  toFun c S := if p ∈ S then 0 else zs S p*c (insert p S)
  map_add' c d := by ext S; simp; /-> S : Finset ℕ  ⊢ (if p ∈ S then 0 else zs S p * (c (insert p S) + d (insert p S))) = (if p ∈ S then 0 else zs S p * c (insert p S)) + if p ∈ S then 0 else zs S p * d (insert p S) -/ split_ifs <;> ring
  map_smul' a c := by ext S; simp; /-> S : Finset ℕ  ⊢ (if p ∈ S then 0 else zs S p * (a * c (insert p S))) = if p ∈ S then 0 else a * (zs S p * c (insert p S)) -/ split_ifs <;> ring
def cr (p : ℕ) : FV →ₗ[ℝ] FV where
  toFun c S := if p ∈ S then zs S p*c (S.erase p) else 0
  map_add' c d := by ext S; simp; /-> S : Finset ℕ  ⊢ (if p ∈ S then zs S p * (c (S.erase p) + d (S.erase p)) else 0) = (if p ∈ S then zs S p * c (S.erase p) else 0) + if p ∈ S then zs S p * d (S.erase p) else 0 -/ split_ifs <;> ring
  map_smul' a c := by ext S; simp; /-> S : Finset ℕ  ⊢ (if p ∈ S then zs S p * (a * c (S.erase p)) else 0) = if p ∈ S then a * (zs S p * c (S.erase p)) else 0 -/ split_ifs <;> ring
lemma an_ap (p c S) : an p c S = if p ∈ S then 0 else zs S p*c (insert p S) := rfl
lemma cr_ap (p c S) : cr p c S = if p ∈ S then zs S p*c (S.erase p) else 0 := rfl
lemma an_an (p q c) : an p (an q c) = -an q (an p c) := by
  ext S; by_cases a : p ∈ S <;> by_cases b : q ∈ S <;> simp [an_ap, a, b, zs_ins, insert_comm p]; /-> S : Finset ℕ;  a : p ∉ S;  b : q ∉ S  ⊢ (if q = p then 0 else if p < q then -(zs S p * (zs S q * c (insert q (insert p S)))) else zs S p * (zs S q * c (insert q (insert p S)))) = -if p = q then 0 else if q < p then -(zs S q * (zs S p * c (insert q (insert p S)))) else zs S q * (zs S p * c (insert q (insert p S))) -/ grind
lemma cr_an (p c S) : cr p (an p c) S = if p ∈ S then c S else 0 := by
  by_cases a : p ∈ S <;> simp [an_ap, cr_ap, a, zs_er, ← mul_assoc, zs_sq]
lemma an_cr (p q c) : an p (cr q c) = (if p = q then c else 0)-cr q (an p c) := by
  ext S; by_cases e : p = q
  --> S : Finset ℕ;  e : p = q  ⊢ (an p) ((cr q) c) S = ((if p = q then c else 0) - (cr q) ((an p) c)) S
  · subst e; /-> ⊢ (an p) ((cr p) c) S = ((if p = p then c else 0) - (cr p) ((an p) c)) S -/ by_cases a : p ∈ S <;> simp [an_ap, cr_ap, a, zs_er, zs_ins, ← mul_assoc, zs_sq]
  --> S : Finset ℕ;  e : ¬p = q  ⊢ (an p) ((cr q) c) S = ((if p = q then c else 0) - (cr q) ((an p) c)) S
  · by_cases a : p ∈ S <;> by_cases b : q ∈ S <;> simp [an_ap, cr_ap, a, b, e, Ne.symm e, zs_ins, zs_er, erase_insert_of_ne e]; /-> a : p ∉ S;  b : q ∈ S  ⊢ (if p < q then -(zs S p * (zs S q * c (insert p (S.erase q)))) else zs S p * (zs S q * c (insert p (S.erase q)))) = -if q < p then -(zs S q * (zs S p * c (insert p (S.erase q)))) else zs S q * (zs S p * c (insert p (S.erase q))) -/ grind
def PS (n : ℕ) := (rg n).powerset
def ip (n : ℕ) : FV →ₗ[ℝ] FV →ₗ[ℝ] ℝ := LinearMap.mk₂ ℝ (fun c d => ∑ S ∈ PS n, c S*d S) (by simp [add_mul, sum_add_distrib]) (by simp [mul_sum, mul_assoc]) (by simp [mul_add, sum_add_distrib]) (by simp [mul_sum, mul_left_comm])
lemma ip_ap (n c d) : ip n c d = ∑ S ∈ PS n, c S*d S := rfl
lemma ip_c (n c d) : ip n c d = ip n d c := by simp [ip_ap, mul_comm]
lemma sum_ins {n p} (h : p < n) (f : FV) : ∑ S ∈ PS n, (if p ∈ S then 0 else f (insert p S)) = ∑ S ∈ PS n, if p ∈ S then f S else 0 := by
  rw [PS, ← insert_erase (mem_range.2 h), sum_powerset_insert (by simp), sum_powerset_insert (by simp), ← sum_add_distrib, ← sum_add_distrib]
  --> ⊢ ∑ x ∈ ((rg n).erase p).powerset, ((if p ∈ x then 0 else f (insert p x)) + if p ∈ insert p x then 0 else f (insert p (insert p x))) = ∑ x ∈ ((rg n).erase p).powerset, ((if p ∈ x then f x else 0) + if p ∈ insert p x then f (insert p x) else 0)
  sg S k; simp [subset_erase] at k; /-> S : Finset ℕ;  k : S ⊆ rg n ∧ p ∉ S  ⊢ ((if p ∈ S then 0 else f (insert p S)) + if p ∈ insert p S then 0 else f (insert p (insert p S))) = (if p ∈ S then f S else 0) + if p ∈ insert p S then f (insert p S) else 0 -/ simp [k]
lemma adj {n p} (h : p < n) (c d) : ip n c (cr p d) = ip n (an p c) d := by
  simp only [ip_ap, cr_ap, mul_ite, mul_zero, ← sum_ins h]; sg S k
  --> S : Finset ℕ;  k : S ∈ PS n
  --> ⊢ (if p ∈ S then 0 else c (insert p S) * (zs (insert p S) p * d ((insert p S).erase p))) = (an p) c S * d S
  by_cases a : p ∈ S <;> simp [an_ap, a, zs_ins]; /-> a : p ∉ S  ⊢ c (insert p S) * (zs S p * d S) = zs S p * c (insert p S) * d S -/ ring
def a2 (p q : ℕ) (c : FV) := an q (an p c)
def z2 (A : Finset ℕ) (p q : ℕ) : ℝ := if p ∈ A ∨ q ∈ A ∨ p = q then 0 else (-1)^(cb A p+cb A q+if q < p then 1 else 0)
lemma a2_ap (p q c A) : a2 p q c A = z2 A p q*c (insert p (insert q A)) := by
  by_cases a : p ∈ A <;> by_cases b : q ∈ A <;> simp [a2, z2, an_ap, a, b, zs_ins]
  --> a : p ∉ A;  b : q ∉ A
  --> ⊢ (if p = q then 0 else if q < p then -(zs A q * (zs A p * c (insert p (insert q A)))) else zs A q * (zs A p * c (insert p (insert q A)))) = if p = q then 0 else (-1) ^ (cb A p + cb A q + if q < p then 1 else 0) * c (insert p (insert q A))
  simp [zs, pow_add]; /-> ⊢ (if p = q then 0 else if q < p then -((-1) ^ cb A q * ((-1) ^ cb A p * c (insert p (insert q A)))) else (-1) ^ cb A q * ((-1) ^ cb A p * c (insert p (insert q A)))) = if p = q then 0 else if q < p then -((-1) ^ cb A p * (-1) ^ cb A q * c (insert p (insert q A))) else (-1) ^ cb A p * (-1) ^ cb A q * c (insert p (insert q A)) -/ split_ifs <;> ring
lemma z2_c (A p q) : z2 A p q = -z2 A q p := by simp only [z2, pow_add]; /-> ⊢ (if p ∈ A ∨ q ∈ A ∨ p = q then 0 else (-1) ^ cb A p * (-1) ^ cb A q * (-1) ^ if q < p then 1 else 0) = -if q ∈ A ∨ p ∈ A ∨ q = p then 0 else (-1) ^ cb A q * (-1) ^ cb A p * (-1) ^ if p < q then 1 else 0 -/ split_ifs <;> first | ring1 | grind
lemma z2_z {A p q} (h : z2 A p q ≠ 0) : p ∉ A ∧ q ∉ A ∧ p ≠ q := by unfold z2 at h; /-> h : (if p ∈ A ∨ q ∈ A ∨ p = q then 0 else (-1) ^ (cb A p + cb A q + if q < p then 1 else 0)) ≠ 0 -/ grind
abbrev W4 := ℕ → ℕ → ℕ → ℕ → ℝ
def S2 (n : ℕ) (f : ℕ → ℕ → ℝ) := ∑ q ∈ rg n, ∑ p ∈ rg q, f p q
lemma S2_e (n f) : S2 n f = ∑ q ∈ rg n, ∑ p ∈ rg n, if p < q then f p q else 0 := by
  sg q h; rw [← sum_filter]; congr 1; ext; simp at *; /-> q : ℕ;  h : q < n  ⊢ a✝ < q → a✝ < n -/ omega
lemma S2_sym (n) (f : ℕ → ℕ → ℝ) (h : ∀ p, f p p = 0) : ∑ p ∈ rg n, ∑ q ∈ rg n, f p q = S2 n fun p q => f p q+f q p := by
  induction n with
  --> ⊢ ∑ p ∈ rg 0, ∑ q ∈ rg 0, f p q = S2 0 fun p q => f p q + f q p
  | zero => simp [S2]
  --> ih : ∑ p ∈ rg n, ∑ q ∈ rg n, f p q = S2 n fun p q => f p q + f q p
  --> ⊢ ∑ p ∈ rg (n + 1), ∑ q ∈ rg (n + 1), f p q = S2 (n + 1) fun p q => f p q + f q p
  | succ n ih => simp only [S2, sum_range_succ, sum_add_distrib, h] at *; /-> h : ∀ (p : ℕ), True;  ih : ∑ p ∈ rg n, ∑ q ∈ rg n, f p q = ∑ x ∈ rg n, ∑ x_1 ∈ rg x, f x_1 x + ∑ x ∈ rg n, ∑ x_1 ∈ rg x, f x x_1  ⊢ ∑ x ∈ rg n, ∑ q ∈ rg n, f x q + ∑ q ∈ rg n, f n q + (∑ x ∈ rg n, f x n + 0) = ∑ x ∈ rg n, ∑ x_1 ∈ rg x, f x_1 x + ∑ x ∈ rg n, f x n + (∑ x ∈ rg n, ∑ x_1 ∈ rg x, f x x_1 + ∑ q ∈ rg n, f n q) -/ linarith
lemma S2_cg {n f g} (h : ∀ p q, p < q → q < n → f p q = g p q) : S2 n f = S2 n g := by sg q a; sg p b; /-> q : ℕ;  a : q ∈ rg n;  p : ℕ;  b : p ∈ rg q  ⊢ f p q = g p q -/ exact h _ _ (mem_range.1 b) (mem_range.1 a)
/-- `H2 N n w d c`: the two-body form, where `w r s p q` takes `(r,s)` to `(p,q)`. -/
def H2 (N n : ℕ) (w : W4) (d c : FV) := S2 n fun r s => S2 n fun p q => w r s p q*ip N (a2 p q d) (a2 r s c)
def asy (W : W4) : W4 := fun r s p q => (if r%2 = p%2 ∧ s%2 = q%2 then W (r/2) (s/2) (p/2) (q/2) else 0)-(if r%2 = q%2 ∧ s%2 = p%2 then W (r/2) (s/2) (q/2) (p/2) else 0)
def Sy (W : W4) := ∀ r s p q, W r s p q = W s r q p
lemma sum2 (n) (f : ℕ → ℝ) : ∑ p ∈ rg (2*n), f p = ∑ p ∈ rg n, ∑ a ∈ rg 2, f (2*p+a) := by
  induction n with
  | zero => simp
  | succ n ih => simp [mul_add, sum_range_succ, ih, add_assoc]
lemma H2_asy (N n) {W} (h : Sy W) (d c) : 2*H2 N (2*n) (asy W) d c = ∑ r ∈ rg n, ∑ s ∈ rg n, ∑ p ∈ rg n, ∑ q ∈ rg n, W r s p q*∑ a ∈ rg 2, ∑ b ∈ rg 2, ip N (a2 (2*p+a) (2*q+b) d) (a2 (2*r+a) (2*s+b) c) := by
  have z (p c) : a2 p p c = 0 := by ext; /-> x✝ : Finset ℕ  ⊢ a2 p p c x✝ = 0 x✝ -/ simp [a2_ap, z2]
  have w (p q c) : a2 p q c = -a2 q p c := an_an _ _ _
  trans ∑ r ∈ rg (2*n), ∑ s ∈ rg (2*n), ∑ p ∈ rg (2*n), ∑ q ∈ rg (2*n), (if r%2 = p%2 ∧ s%2 = q%2 then W (r/2) (s/2) (p/2) (q/2) else 0)*ip N (a2 p q d) (a2 r s c)
  --> ⊢ 2 * H2 N (2 * n) (asy W) d c = ∑ r ∈ rg (2 * n), ∑ s ∈ rg (2 * n), ∑ p ∈ rg (2 * n), ∑ q ∈ rg (2 * n), (if r % 2 = p % 2 ∧ s % 2 = q % 2 then W (r / 2) (s / 2) (p / 2) (q / 2) else 0) * ((ip N) (a2 p q d)) (a2 r s c)
  · rw [S2_sym _ _ (by simp [z]), H2]; simp only [S2, mul_sum]; sg s _h; sg r _h
    --> s : ℕ;  _h✝ : s ∈ rg (2 * n);  r : ℕ;  _h : r ∈ rg s
    --> ⊢ ∑ x ∈ rg (2 * n), ∑ i ∈ rg x, 2 * (asy W r s i x * ((ip N) (a2 i x d)) (a2 r s c)) = … + ∑ p ∈ rg (2 * n), ∑ q ∈ rg (2 * n), (if s % 2 = p % 2 ∧ r % 2 = q % 2 then W (s / 2) (r / 2) (p / 2) (q / 2) else 0) * ((ip N) (a2 p q d)) (a2 s r c)
    rw [S2_sym _ _ (by simp [z]), S2_sym _ _ (by simp [z])]; simp only [S2, ← sum_add_distrib]; sg q _h; sg p _h
    --> q : ℕ;  _h✝ : q ∈ rg (2 * n);  p : ℕ;  _h : p ∈ rg q
    --> ⊢ 2 * (asy W r s p q * ((ip N) (a2 p q d)) (a2 r s c)) = … + (if r % 2 = q % 2 ∧ s % 2 = p % 2 then W (r / 2) (s / 2) (q / 2) (p / 2) else 0) * ((ip N) (a2 q p d)) (a2 r s c) + (… + (if s % 2 = q % 2 ∧ r % 2 = p % 2 then W (s / 2) (r / 2) (q / 2) (p / 2) else 0) * ((ip N) (a2 q p d)) (a2 s r c))
    simp only [asy, w q p, w s r, h (s/2) (r/2), map_neg, LinearMap.neg_apply, and_comm (a := s%2 = _)]; ring
  --> ⊢ ∑ r ∈ rg (2 * n), ∑ s ∈ rg (2 * n), ∑ p ∈ rg (2 * n), ∑ q ∈ rg (2 * n), (if r % 2 = p % 2 ∧ s % 2 = q % 2 then W (r / 2) (s / 2) (p / 2) (q / 2) else 0) * ((ip N) (a2 p q d)) (a2 r s c) = …
  simp only [sum2, sum_range_succ, sum_range_zero, zero_add, add_zero, ← sum_add_distrib]; sr
  --> a✝³ : i✝³ ∈ rg n;  a✝² : i✝² ∈ rg n;  a✝¹ : i✝¹ ∈ rg n;  a✝ : i✝ ∈ rg n  ⊢ (long)
  simp [Nat.mul_add_div]; ring
def amp : {n : ℕ} → (Fin n → ℕ) → FV →ₗ[ℝ] ℝ
  | 0, _ => LinearMap.proj ∅
  | _+1, t => (amp (Fin.tail t)).comp (an (t 0))
lemma amp_c {n} (p) (t : Fin n → ℕ) (c) : amp (Fin.cons p t : Fin (n+1) → ℕ) c = amp t (an p c) := by simp [amp]
open Function
lemma amp_1 {n} (t : Fin n → ℕ) (p q c) : amp t (cr p (an q c)) = ∑ i, if t i = p then amp (update t i q) c else 0 := by
  induction n generalizing c with
  --> t : Fin 0 → ℕ
  | zero => simp [amp, cr_ap]
  | succ n ih =>
    --> ih : ∀ (t : Fin n → ℕ) (c : FV), (amp t) ((cr p) ((an q) c)) = ∑ i, if t i = p then (amp (update t i q)) c else 0
    --> t : Fin (n + 1) → ℕ
    cases t using Fin.consCases with | _ a t
    --> a : ℕ;  t : Fin n → ℕ
    --> ⊢ (amp (Fin.cons a t)) ((cr p) ((an q) c)) = ∑ i, if Fin.cons a t i = p then (amp (update (Fin.cons a t) i q)) c else 0
    rw [amp_c, an_cr, an_an a q, Fin.sum_univ_succ]; /-> ⊢ (amp t) ((if a = p then (an q) c else 0) - (cr p) (-(an q) ((an a) c))) = (if Fin.cons a t 0 = p then (amp (update (Fin.cons a t) 0 q)) c else 0) + ∑ i, if Fin.cons a t i.succ = p then (amp (update (Fin.cons a t) i.succ q)) c else 0 -/ simp [ih, ← Fin.cons_update, amp_c, apply_ite (amp t)]
lemma amp_x {n} (t : Fin n → ℕ) (j p q c) : amp (update t j p) (an q c) = -amp (update t j q) (an p c) := by
  induction n generalizing c with
  --> t : Fin 0 → ℕ;  j : Fin 0
  | zero => exact j.elim0
  | succ n ih =>
    --> ih : ∀ (t : Fin n → ℕ) (j : Fin n) (c : FV), (amp (update t j p)) ((an q) c) = -(amp (update t j q)) ((an p) c)
    --> t : Fin (n + 1) → ℕ;  j : Fin (n + 1)
    cases t using Fin.consCases with | _ a t
    --> a : ℕ;  t : Fin n → ℕ
    --> ⊢ (amp (update (Fin.cons a t) j p)) ((an q) c) = -(amp (update (Fin.cons a t) j q)) ((an p) c)
    cases j using Fin.cases
    --> ⊢ (amp (update (Fin.cons a t) 0 p)) ((an q) c) = -(amp (update (Fin.cons a t) 0 q)) ((an p) c)
    · simp [amp_c, an_an p q]
    --> ⊢ (amp (update (Fin.cons a t) i✝.succ p)) ((an q) c) = -(amp (update (Fin.cons a t) i✝.succ q)) ((an p) c)
    · simp only [← Fin.cons_update, amp_c, an_an a, map_neg]; /-> ⊢ -(amp (update t i✝ p)) ((an q) ((an a) c)) = - -(amp (update t i✝ q)) ((an p) ((an a) c)) -/ rw [ih]
lemma amp_sw {n} (t : Fin n → ℕ) {i j} (h : i ≠ j) (c) : amp (t ∘ Equiv.swap i j) c = -amp t c := by
  suffices ∀ p q, amp (update (update t i p) j q) c = -amp (update (update t i q) j p) c by
    --> this : ∀ (p q : ℕ), (amp (update (update t i p) j q)) c = -(amp (update (update t i q) j p)) c
    rw [Equiv.swap_comm, Equiv.comp_swap_eq_update, this]; /-> ⊢ -(amp (update (update t i (t i)) j (t j))) c = -(amp t) c -/ simp
  induction n generalizing c with
  --> t : Fin 0 → ℕ;  i j : Fin 0
  | zero => exact j.elim0
  | succ n ih =>
    --> ih : ∀ (t : Fin n → ℕ) {i j : Fin n}, i ≠ j → ∀ (c : FV) (p q : ℕ), (amp (update (update t i p) j q)) c = -(amp (update (update t i q) j p)) c
    --> t : Fin (n + 1) → ℕ;  i j : Fin (n + 1)
    intro p q; cases t using Fin.consCases with | _ a t
    --> p q a : ℕ;  t : Fin n → ℕ
    --> ⊢ (amp (update (update (Fin.cons a t) i p) j q)) c = -(amp (update (update (Fin.cons a t) i q) j p)) c
    cases j using Fin.cases <;> cases i using Fin.cases <;> simp only [← Fin.cons_update, Fin.update_cons_zero, amp_c]
    --> h : 0 ≠ 0  ⊢ (amp t) ((an q) c) = -(amp t) ((an p) c)
    · simp at h
    --> h : i✝.succ ≠ 0  ⊢ (amp (update t i✝ p)) ((an q) c) = -(amp (update t i✝ q)) ((an p) c)
    · apply amp_x
    --> h : 0 ≠ i✝.succ  ⊢ (amp (update t i✝ q)) ((an p) c) = -(amp (update t i✝ p)) ((an q) c)
    · apply amp_x
    --> h : i✝.succ ≠ i✝¹.succ
    --> ⊢ (amp (update (update t i✝ p) i✝¹ q)) ((an a) c) = -(amp (update (update t i✝ q) i✝¹ p)) ((an a) c)
    · exact ih _ (by simpa using h) _ _ _
lemma img_cons {n} (p) (t : Fin n → ℕ) : univ.image (Fin.cons p t : Fin (n+1) → ℕ) = insert p (univ.image t) := by ext; /-> ⊢ a✝ ∈ image (Fin.cons p t) univ ↔ a✝ ∈ insert p (image t univ) -/ simp [Fin.exists_fin_succ, eq_comm]
lemma amp_z {n} (t : Fin n → ℕ) : ∃ z : ℝ, (z*z = if Injective t then 1 else 0) ∧ ∀ c, amp t c = z*c (univ.image t) := by
  induction n with
  --> t : Fin 0 → ℕ
  | zero => exact ⟨1, by simp [Injective], by simp [amp]⟩
  | succ n ih =>
    --> ih : ∀ (t : Fin n → ℕ), ∃ z, (z * z = if Injective t then 1 else 0) ∧ ∀ (c : FV), (amp t) c = z * c (image t univ)
    --> t : Fin (n + 1) → ℕ
    cases t using Fin.consCases with | _ a t
    --> a : ℕ;  t : Fin n → ℕ
    --> ⊢ ∃ z, (z * z = if Injective (Fin.cons a t) then 1 else 0) ∧ ∀ (c : FV), (amp (Fin.cons a t)) c = z * c (image (Fin.cons a t) univ)
    obtain ⟨z, h, k⟩ := ih t
    --> z : ℝ;  h : z * z = if Injective t then 1 else 0;  k : ∀ (c : FV), (amp t) c = z * c (image t univ)
    simp only [amp_c, k, img_cons, an_ap, Fin.cons_injective_iff]
    --> ⊢ ∃ z_1, (z_1 * z_1 = if a ∉ Set.range t ∧ Injective t then 1 else 0) ∧ ∀ (c : FV), (z * if a ∈ image t univ then 0 else zs (image t univ) a * c (insert a (image t univ))) = z_1 * c (insert a (image t univ))
    by_cases e : ∃ i, t i = a
    --> e : ∃ i, t i = a
    · exact ⟨0, by simp [e]⟩
    --> e : ¬∃ i, t i = a
    · exact ⟨z*zs (univ.image t) a, by rw [mul_mul_mul_comm, zs_sq, h]; simp [e], by simp [e, mul_assoc]⟩
def TS (k n : ℕ) := Fintype.piFinset fun _ : Fin k => rg n
lemma mTS {k n t} : t ∈ TS k n ↔ ∀ i, t i < n := by simp [TS]
lemma sum_cons' (k n) (f : (Fin (k+1) → ℕ) → ℝ) : ∑ t ∈ TS (k+1) n, f t = ∑ p ∈ rg n, ∑ t ∈ TS k n, f (Fin.cons p t) := by
  rw [← sum_product']; /-> ⊢ ∑ t ∈ TS (k + 1) n, f t = ∑ x ∈ rg n ×ˢ TS k n, f (Fin.cons x.1 x.2) -/ refine sum_nbij' (fun t => (t 0, Fin.tail t)) (fun z => Fin.cons z.1 z.2) ?_ ?_ ?_ ?_ ?_ <;> simp [mTS, Fin.forall_fin_succ, Fin.tail]
def spc (S : Finset ℕ) (a : ℕ) : ℕ := ∑ x ∈ S, if x%2 = a then 1 else 0
lemma resol (k) (σ : Fin k → ℕ) (hσ : ∀ i, σ i < 2) : ∃ κ : ℝ, 0 < κ ∧ ∀ n (c d : FV), (∀ S, c S ≠ 0 → ∀ a < 2, spc S a = ∑ i, if σ i = a then 1 else 0) →
    ∑ t ∈ TS k n, amp (fun i => 2*t i+σ i) c*amp (fun i => 2*t i+σ i) d = κ*ip (2*n) c d := by
  induction k with
  | zero =>
    --> σ : Fin 0 → ℕ;  hσ : ∀ (i : Fin 0), σ i < 2
    --> ⊢ ∃ κ, 0 < κ ∧ ∀ (n : ℕ) (c d : FV), … → ∑ t ∈ TS 0 n, … = κ * ((ip (2 * n)) c) d
    refine ⟨1, one_pos, fun n c d h => ?_⟩
    --> n : ℕ;  c d : FV;  h : ∀ (S : Finset ℕ), c S ≠ 0 → ∀ a < 2, spc S a = ∑ i, if σ i = a then 1 else 0
    --> ⊢ ∑ t ∈ TS 0 n, (amp fun i => 2 * t i + σ i) c * (amp fun i => 2 * t i + σ i) d = 1 * ((ip (2 * n)) c) d
    rw [ip_ap, sum_eq_single_of_mem (s := PS _) ∅ (by simp [PS])]; /-> ⊢ ∑ t ∈ TS 0 n, (amp fun i => 2 * t i + σ i) c * (amp fun i => 2 * t i + σ i) d = 1 * (c ∅ * d ∅) -/ simp [amp, TS]
    --> ⊢ ∀ b ∈ PS (2 * n), b ≠ ∅ → c b * d b = 0
    intro S _ e; obtain ⟨x, m⟩ := nonempty_iff_ne_empty.2 e
    --> S : Finset ℕ;  a✝ : S ∈ PS (2 * n);  e : S ≠ ∅;  x : ℕ;  m : x ∈ S  ⊢ c S * d S = 0
    by_contra z; have := h S (left_ne_zero_of_mul z) (x%2) (by omega); simp [spc] at this; /-> z : ¬c S * d S = 0;  this : ∀ ⦃x_1 : ℕ⦄, x_1 ∈ S → ¬x_1 % 2 = x % 2  ⊢ False -/ exact this m rfl
  | succ k ih =>
    --> ih : ∀ (σ : Fin k → ℕ), (∀ (i : Fin k), σ i < 2) → ∃ κ, 0 < κ ∧ ∀ (n : ℕ) (c d : FV), (∀ (S : Finset ℕ), c S ≠ 0 → ∀ a < 2, spc S a = ∑ i, if σ i = a then 1 else 0) → ∑ t ∈ TS k n, (amp fun i => 2 * t i + σ i) c * (amp fun i => 2 * t i + σ i) d = κ * ((ip (2 * n)) c) d
    --> σ : Fin (k + 1) → ℕ;  hσ : ∀ (i : Fin (k + 1)), σ i < 2
    --> ⊢ ∃ κ, 0 < κ ∧ ∀ (n : ℕ) (c d : FV), … → ∑ t ∈ TS (k + 1) n, … = κ * ((ip (2 * n)) c) d
    obtain ⟨κ, p, H⟩ := ih (Fin.tail σ) fun _ => hσ _
    --> κ : ℝ;  p : 0 < κ
    --> H : ∀ (n : ℕ) (c d : FV), (∀ (S : Finset ℕ), c S ≠ 0 → ∀ a < 2, spc S a = ∑ i, if Fin.tail σ i = a then 1 else 0) → ∑ t ∈ TS k n, (amp fun i => 2 * t i + Fin.tail σ i) c * (amp fun i => 2 * t i + Fin.tail σ i) d = κ * ((ip (2 * n)) c) d
    have s0 := hσ 0
    --> s0 : σ 0 < 2
    refine ⟨κ*(∑ i, if σ i = σ 0 then 1 else 0 : ℕ), mul_pos p (by rw [Fin.sum_univ_succ, if_pos rfl]; positivity), fun n c d h => ?_⟩
    --> n : ℕ;  c d : FV;  h : ∀ (S : Finset ℕ), c S ≠ 0 → ∀ a < 2, spc S a = ∑ i, if σ i = a then 1 else 0
    --> ⊢ … = κ * ↑(∑ i, if σ i = σ 0 then 1 else 0) * ((ip (2 * n)) c) d
    trans ∑ p ∈ rg n, κ*ip (2*n) c (cr (2*p+σ 0) (an (2*p+σ 0) d))
    --> ⊢ … = ∑ p ∈ rg n, κ * ((ip (2 * n)) c) ((cr (2 * p + σ 0)) ((an (2 * p + σ 0)) d))
    · rw [sum_cons']; sg p m; rw [mem_range] at m; rw [adj (by omega), ← H]; /-> p : ℕ;  m : p < n  ⊢ ∑ t ∈ TS k n, (amp fun i => 2 * Fin.cons p t i + σ i) c * (amp fun i => 2 * Fin.cons p t i + σ i) d = ∑ t ∈ TS k n, (amp fun i => 2 * t i + Fin.tail σ i) ((an (2 * p + σ 0)) c) * (amp fun i => 2 * t i + Fin.tail σ i) ((an (2 * p + σ 0)) d) -/ rfl
      --> p : ℕ;  m : p < n
      --> ⊢ ∀ (S : Finset ℕ), (an (2 * p + σ 0)) c S ≠ 0 → ∀ a < 2, spc S a = ∑ i, if Fin.tail σ i = a then 1 else 0
      intro S z a l; rw [an_ap] at z; split_ifs at z with e; /-> S : Finset ℕ;  a : ℕ;  l : a < 2;  e : 2 * p + σ 0 ∈ S;  z : 0 ≠ 0 -/ simp at z
      --> S : Finset ℕ;  a : ℕ;  l : a < 2;  e : 2 * p + σ 0 ∉ S
      --> z : zs S (2 * p + σ 0) * c (insert (2 * p + σ 0) S) ≠ 0
      have := h _ (right_ne_zero_of_mul z) a l
      --> this : spc (insert (2 * p + σ 0) S) a = ∑ i, if σ i = a then 1 else 0
      rw [spc, sum_insert e, Fin.sum_univ_succ, show (2*p+σ 0)%2 = σ 0 by omega] at this; /-> this : ((if σ 0 = a then 1 else 0) + ∑ x ∈ S, if x % 2 = a then 1 else 0) = (if σ 0 = a then 1 else 0) + ∑ i, if σ i.succ = a then 1 else 0 -/ exact Nat.add_left_cancel this
    --> ⊢ ∑ p ∈ rg n, κ * ((ip (2 * n)) c) ((cr (2 * p + σ 0)) ((an (2 * p + σ 0)) d)) = …
    simp only [ip_ap, cr_an, mul_sum]; rw [sum_comm]; sg S m
    --> S : Finset ℕ;  m : S ∈ PS (2 * n)
    --> ⊢ ∑ x ∈ rg n, κ * (c S * if 2 * x + σ 0 ∈ S then d S else 0) = … * (c S * d S)
    by_cases z : c S = 0; /-> z : c S = 0 -/ simp [z]
    --> z : ¬c S = 0
    rw [← h S z _ s0, spc, Nat.cast_sum]
    --> ⊢ … = (κ * ∑ x ∈ S, ↑(if x % 2 = σ 0 then 1 else 0)) * (c S * d S)
    rw [← inter_eq_right.2 (mem_powerset.1 m), ← sum_ite_mem, inter_eq_right.2 (mem_powerset.1 m), sum2, mul_sum, sum_mul]; sg p _h
    --> p : ℕ;  _h : p ∈ rg n
    --> ⊢ κ * (c S * if 2 * p + σ 0 ∈ S then d S else 0) = (κ * ∑ a ∈ rg 2, if 2 * p + a ∈ S then ↑(if (2 * p + a) % 2 = σ 0 then 1 else 0) else 0) * (c S * d S)
    interval_cases σ 0 <;> simp [sum_range_succ]
abbrev Tu := Fin 9 → ℕ
abbrev Te := Tu → ℝ
def spi (i : Fin 9) : ℕ := if i.val < 5 then 0 else 1
lemma spi2 (i) : spi i < 2 := by revert i; /-> ⊢ ∀ (i : Fin 9), spi i < 2 -/ decide
lemma spie (i j) : spi i = spi j ↔ (i.val < 5 ↔ j.val < 5) := by revert i j; /-> ⊢ ∀ (i j : Fin 9), spi i = spi j ↔ (↑i < 5 ↔ ↑j < 5) -/ decide
def so (t : Tu) (i : Fin 9) := 2*t i+spi i
def Am (c : FV) : Te := fun t => amp (so t) c
def Sec (c : FV) := ∀ S, c S ≠ 0 → spc S 0 = 5 ∧ spc S 1 = 4
def kap : ℝ := (resol 9 spi spi2).choose
lemma kap0 : 0 < kap := (resol 9 spi spi2).choose_spec.1
def tp (n) (C D : Te) := ∑ t ∈ TS 9 n, C t*D t
lemma tp_Am {c} (h : Sec c) (n d) : tp n (Am c) (Am d) = kap*ip (2*n) c d :=
  (resol 9 spi spi2).choose_spec.2 n c d fun S z a l => by
    --> ⊢ spc S a = ∑ i, if spi i = a then 1 else 0
    interval_cases a; rw [(h S z).1]; rfl; rw [(h S z).2]; /-> l : 1 < 2  ⊢ 4 = ∑ i, if spi i = 1 then 1 else 0 -/ rfl
def Eo (p r : ℕ) (c : FV) : FV := ∑ a ∈ rg 2, cr (2*p+a) (an (2*r+a) c)
lemma Am_E (p r c t) : Am (Eo p r c) t = ∑ i, if t i = p then Am c (update t i r) else 0 := by
  simp only [Am, Eo, map_sum, amp_1]; rw [sum_comm]; sg i _h; have := spi2 i
  --> i : Fin 9;  _h : i ∈ univ;  this : spi i < 2
  --> ⊢ (∑ x ∈ rg 2, if so t i = 2 * p + x then (amp (update (so t) i (2 * r + x))) c else 0) = if t i = p then (amp (so (update t i r))) c else 0
  rw [sum_eq_single_of_mem (spi i) (mem_range.2 this) fun a m e => if_neg (by simp [so] at *; /-> a : ℕ;  e : ¬a = spi i;  _h : True;  this : spi i ≤ 1;  m : a ≤ 1  ⊢ ¬2 * t i + spi i = 2 * p + a -/ omega)]
  --> ⊢ (if so t i = 2 * p + spi i then (amp (update (so t) i (2 * r + spi i))) c else 0) = …
  refine if_congr (by simp [so]) ?_ rfl
  --> ⊢ (amp (update (so t) i (2 * r + spi i))) c = (amp (so (update t i r))) c
  congr 2; ext j; /-> j : Fin 9  ⊢ update (so t) i (2 * r + spi i) j = so (update t i r) j -/ by_cases e : j = i <;> simp [so, e]
def O1 (n : ℕ) (h : ℕ → ℕ → ℝ) (i : Fin 9) (C : Te) : Te := fun t => ∑ r ∈ rg n, h (t i) r*C (update t i r)
def O2 (n : ℕ) (W : W4) (i j : Fin 9) (C : Te) : Te := fun t => ∑ r ∈ rg n, ∑ s ∈ rg n, W r s (t i) (t j)*C (update (update t i r) j s)
def SJ (f : Fin 9 → Fin 9 → ℝ) := ∑ i, ∑ j ∈ univ.erase i, f i j
lemma SJ_cg {f g} (h : ∀ i j, i ≠ j → f i j = g i j) : SJ f = SJ g := by sg i _h; sg j m; /-> i : Fin 9;  _h : i ∈ univ;  j : Fin 9;  m : j ∈ univ.erase i  ⊢ f i j = g i j -/ exact h _ _ (ne_of_mem_erase m).symm
lemma SJ_c (f) : SJ f = SJ fun i j => f j i := sum_comm' (by simp [eq_comm])
lemma SJ_1 (f : Fin 9 → ℝ) : SJ (fun i _ => f i) = 8*∑ i, f i := by simp [SJ, mul_sum]
lemma SJ_add (f g : Fin 9 → Fin 9 → ℝ) : SJ (fun i j => f i j+g i j) = SJ f+SJ g := by simp only [SJ, sum_add_distrib]
lemma SJ_cm (c : ℝ) (f : Fin 9 → Fin 9 → ℝ) : SJ (fun i j => c*f i j) = c*SJ f := by simp only [SJ, mul_sum]
lemma SJ_sum {ι} (s : Finset ι) (f : ι → Fin 9 → Fin 9 → ℝ) : SJ (fun i j => ∑ a ∈ s, f a i j) = ∑ a ∈ s, SJ (f a) := by simp only [SJ, ← sum_comm (s := s)]
def B2 (n : ℕ) (W : W4) (D C : Te) := SJ fun i j => tp n D (O2 n W i j C)
def B1 (n : ℕ) (h : ℕ → ℕ → ℝ) (D C : Te) := ∑ i, tp n D (O1 n h i C)
lemma B1_Am {d} (hd : Sec d) (n h c) : B1 n h (Am d) (Am c) = kap*∑ p ∈ rg n, ∑ r ∈ rg n, h p r*∑ a ∈ rg 2, ip (2*n) (an (2*p+a) d) (an (2*r+a) c) := by
  trans ∑ p ∈ rg n, ∑ r ∈ rg n, h p r*tp n (Am d) (Am (Eo p r c))
  --> ⊢ B1 n h (Am d) (Am c) = ∑ p ∈ rg n, ∑ r ∈ rg n, h p r * tp n (Am d) (Am (Eo p r c))
  · simp only [B1, tp, Am_E, O1, mul_sum]; simp only [← sum_comm (s := (univ : Finset (Fin 9))), ]; sg i _h
    --> i : Fin 9;  _h : i ∈ univ
    --> ⊢ ∑ t ∈ TS 9 n, ∑ i_1 ∈ rg n, Am d t * (h (t i) i_1 * Am c (update t i i_1)) = ∑ y ∈ rg n, ∑ y_1 ∈ rg n, ∑ y_2 ∈ TS 9 n, h y y_1 * (Am d y_2 * if y_2 i = y then Am c (update y_2 i y_1) else 0)
    simp only [← sum_comm (s := TS 9 n)]; sg t m; simp [mTS.1 m i]; /-> t : Fin 9 → ℕ;  m : t ∈ TS 9 n  ⊢ … = ∑ x ∈ rg n, h (t i) x * (Am d t * Am c (update t i x)) -/ sr
  --> ⊢ ∑ p ∈ rg n, ∑ r ∈ rg n, h p r * tp n (Am d) (Am (Eo p r c)) = …
  simp only [tp_Am hd, Eo, map_sum, mul_sum]; sg p m; sg r _h; sg a l; rw [mem_range] at m l; rw [adj (by omega)]; /-> p : ℕ;  m : p < n;  r : ℕ;  _h : r ∈ rg n;  a : ℕ;  l : a < 2  ⊢ h p r * (kap * …) = kap * (h p r * ((ip (2 * n)) ((an (2 * p + a)) d)) ((an (2 * r + a)) c)) -/ ring
lemma Am_E2 (p q r s c t) : Am (∑ a ∈ rg 2, ∑ b ∈ rg 2, cr (2*p+a) (cr (2*q+b) (a2 (2*r+a) (2*s+b) c))) t = SJ fun i j => if t i = p then if t j = q then Am c (update (update t i r) j s) else 0 else 0 := by
  have : ∑ a ∈ rg 2, ∑ b ∈ rg 2, cr (2*p+a) (cr (2*q+b) (a2 (2*r+a) (2*s+b) c)) = Eo p r (Eo q s c)-if r = q then Eo p s c else 0 := by
    have x : 2*r ≠ 2*q+1 := by omega
    have y : 2*r+1 ≠ 2*q := by omega
    simp only [Eo, a2, map_sum, an_cr, fun a b => an_an (2*s+b) (2*r+a) c]
    --> ⊢ ∑ x ∈ rg 2, ∑ x_1 ∈ rg 2, (cr (2 * p + x)) ((cr (2 * q + x_1)) (-(an (2 * r + x)) ((an (2 * s + x_1)) c))) = ∑ x ∈ rg 2, ∑ x_1 ∈ rg 2, (cr (2 * p + x)) ((if 2 * r + x = 2 * q + x_1 then (an (2 * s + x_1)) c else 0) - (cr (2 * q + x_1)) ((an (2 * r + x)) ((an (2 * s + x_1)) c))) - if r = q then ∑ a ∈ rg 2, (cr (2 * p + a)) ((an (2 * s + a)) c) else 0
    simp [sum_range_succ, x, y]; split_ifs <;> (try simp only [map_zero]) <;> abel
  rw [this]; trans Am (Eo p r (Eo q s c)) t-if r = q then Am (Eo p s c) t else 0
  --> ⊢ Am (Eo p r (Eo q s c) - if r = q then Eo p s c else 0) t = Am (Eo p r (Eo q s c)) t - if r = q then Am (Eo p s c) t else 0
  · split_ifs <;> simp [Am]
  --> ⊢ (Am (Eo p r (Eo q s c)) t - if r = q then Am (Eo p s c) t else 0) = …
  simp only [Am_E, SJ]; rw [ite_sum_zero, ← sum_sub_distrib]; sg i m
  --> i : Fin 9;  m : i ∈ univ
  --> ⊢ ((if t i = p then ∑ i_1, if update t i r i_1 = q then Am c (update (update t i r) i_1 s) else 0 else 0) - if r = q then if t i = p then Am c (update t i s) else 0 else 0) = ∑ x ∈ univ.erase i, if t i = p then if t x = q then Am c (update (update t i r) x s) else 0 else 0
  by_cases e : t i = p; swap; /-> e : ¬t i = p -/ simp [e]
  --> e : t i = p
  simp only [e, if_true]; rw [← sum_erase_add _ _ m, update_self, update_idem, add_sub_cancel_right]; sg j l; /-> j : Fin 9;  l : j ∈ univ.erase i  ⊢ (if update t i r j = q then Am c (update (update t i r) j s) else 0) = if t j = q then Am c (update (update t i r) j s) else 0 -/ rw [update_of_ne (ne_of_mem_erase l)]
lemma B2_Am {d W} (hd : Sec d) (h : Sy W) (n c) : B2 n W (Am d) (Am c) = kap*(2*H2 (2*n) (2*n) (asy W) d c) := by
  trans ∑ r ∈ rg n, ∑ s ∈ rg n, ∑ p ∈ rg n, ∑ q ∈ rg n, W r s p q*tp n (Am d) (Am (∑ a ∈ rg 2, ∑ b ∈ rg 2, cr (2*p+a) (cr (2*q+b) (a2 (2*r+a) (2*s+b) c))))
  --> ⊢ B2 n W (Am d) (Am c) = ∑ r ∈ rg n, ∑ s ∈ rg n, ∑ p ∈ rg n, ∑ q ∈ rg n, W r s p q * tp n (Am d) (Am (∑ a ∈ rg 2, ∑ b ∈ rg 2, (cr (2 * p + a)) ((cr (2 * q + b)) (a2 (2 * r + a) (2 * s + b) c))))
  · simp only [tp, Am_E2, ← SJ_cm, ← SJ_sum, B2]; refine SJ_cg fun i j _ => ?_
    --> i j : Fin 9;  x✝ : i ≠ j
    --> ⊢ ∑ t ∈ TS 9 n, Am d t * O2 n W i j (Am c) t = ∑ a ∈ rg n, ∑ a_1 ∈ rg n, ∑ a_2 ∈ rg n, ∑ a_3 ∈ rg n, W a a_1 a_2 a_3 * ∑ a_4 ∈ TS 9 n, Am d a_4 * if a_4 i = a_2 then if a_4 j = a_3 then Am c (update (update a_4 i a) j a_1) else 0 else 0
    simp only [O2, mul_sum, ← sum_comm (s := TS 9 n)]; sg t m; simp [mTS.1 m]; /-> t : Fin 9 → ℕ;  m : t ∈ TS 9 n  ⊢ ∑ x ∈ rg n, ∑ i_1 ∈ rg n, Am d t * (W x i_1 (t i) (t j) * Am c (update (update t i x) j i_1)) = ∑ x ∈ rg n, ∑ x_1 ∈ rg n, W x x_1 (t i) (t j) * (Am d t * Am c (update (update t i x) j x_1)) -/ sr
  --> ⊢ ∑ r ∈ rg n, ∑ s ∈ rg n, ∑ p ∈ rg n, ∑ q ∈ rg n, W r s p q * tp n (Am d) (Am (∑ a ∈ rg 2, ∑ b ∈ rg 2, (cr (2 * p + a)) ((cr (2 * q + b)) (a2 (2 * r + a) (2 * s + b) c)))) = …
  rw [H2_asy _ _ h]; simp only [tp_Am hd, map_sum, mul_sum]; sg r _h; sg s _h; sg p m; sg q l; sg a x; sg b y; rw [mem_range] at m l x y
  --> r : ℕ;  _h✝ : r ∈ rg n;  s : ℕ;  _h : s ∈ rg n;  p : ℕ;  m : p < n;  q : ℕ;  l : q < n;  a : ℕ
  --> x : a < 2;  b : ℕ;  y : b < 2
  --> ⊢ W r s p q * (kap * ((ip (2 * n)) d) ((cr (2 * p + a)) …)) = kap * (W r s p q * ((ip (2 * n)) (a2 (2 * p + a) (2 * q + b) d)) (a2 (2 * r + a) (2 * s + b) c))
  rw [adj (by omega), adj (by omega)]; unfold a2; /-> ⊢ W r s p q * (kap * ((ip (2 * n)) ((an (2 * q + b)) ((an (2 * p + a)) d))) ((an (2 * s + b)) ((an (2 * r + a)) c))) = kap * (W r s p q * ((ip (2 * n)) ((an (2 * q + b)) ((an (2 * p + a)) d))) ((an (2 * s + b)) ((an (2 * r + a)) c))) -/ ring
def Anti (C : Te) := ∀ i j, i ≠ j → spi i = spi j → ∀ t, C (t ∘ Equiv.swap i j) = -C t
lemma so_sw {i j} (h : spi i = spi j) (t) : so (t ∘ Equiv.swap i j) = so t ∘ Equiv.swap i j := by
  ext k; /-> k : Fin 9  ⊢ so (t ∘ ⇑(Equiv.swap i j)) k = (so t ∘ ⇑(Equiv.swap i j)) k -/ simp [so, Equiv.apply_swap_eq_self h]
lemma Am_anti (c) : Anti (Am c) := fun i j h e t => by simp only [Am, so_sw e, amp_sw _ h]
def St (t : Tu) := univ.image (so t)
lemma St_sw {i j} (h : spi i = spi j) (t) : St (t ∘ Equiv.swap i j) = St t := by simp [St, so_sw h, ← image_image]
lemma so_d (t i) : so t i/2 = t i ∧ so t i%2 = spi i := by have := spi2 i; unfold so; /-> this : spi i < 2  ⊢ (2 * t i + spi i) / 2 = t i ∧ (2 * t i + spi i) % 2 = spi i -/ omega
lemma Am_z (t) : ∃ z : ℝ, (z*z = if Injective (so t) then 1 else 0) ∧ ∀ c, Am c t = z*c (St t) := amp_z _
lemma Am_mul (f c : FV) (g : Te) (t) (h : Injective (so t) → f (St t) = g t) : Am (fun S => f S*c S) t = g t*Am c t := by
  obtain ⟨z, a, b⟩ := Am_z t; rw [b, b]; split_ifs at a with e
  --> z : ℝ;  b : ∀ (c : FV), Am c t = z * c (St t);  e : Injective (so t);  a : z * z = 1
  --> ⊢ z * (f (St t) * c (St t)) = g t * (z * c (St t))
  · rw [h e]; /-> ⊢ z * (g t * c (St t)) = g t * (z * c (St t)) -/ ring
  --> z : ℝ;  b : ∀ (c : FV), Am c t = z * c (St t);  e : ¬Injective (so t);  a : z * z = 0
  --> ⊢ z * (f (St t) * c (St t)) = g t * (z * c (St t))
  · simp_all
lemma anti_ex {C} (h : Anti C) : ∃ c, Am c = C ∧ ∀ S, c S ≠ 0 → ∃ t, Injective (so t) ∧ St t = S ∧ C t ≠ 0 := by
  classical
  let f (t : Tu) := Am 1 t*C t
  have key (s) (hs : Injective (so s)) (k : Finset (Fin 9)) : ∀ t, St t = St s → (∀ i ∉ k, t i = s i) → f t = f s := by
    induction k using Finset.induction with
    --> ⊢ ∀ (t : Tu), St t = St s → (∀ i ∉ ∅, t i = s i) → f t = f s
    | empty => intro t _ e; /-> t : Tu;  a✝ : St t = St s;  e : ∀ i ∉ ∅, t i = s i -/ rw [funext fun i => e i (by simp)]
    | insert i k _ ih =>
      --> i : Fin 9;  a✝ : i ∉ k;  ih : ∀ (t : Tu), St t = St s → (∀ i ∉ k, t i = s i) → f t = f s
      --> ⊢ ∀ (t : Tu), St t = St s → (∀ i_1 ∉ insert i k, t i_1 = s i_1) → f t = f s
      intro t e a
      --> t : Tu;  e : St t = St s;  a : ∀ i_1 ∉ insert i k, t i_1 = s i_1
      obtain ⟨j, -, b⟩ := mem_image.1 (show so s i ∈ St t by rw [e]; /-> ⊢ so s i ∈ St s -/ simp [St])
      --> j : Fin 9;  b : so t j = so s i
      have := so_d t j; have := so_d s i; have p : spi i = spi j := by omega
      --> this✝ : so t j / 2 = t j ∧ so t j % 2 = spi j;  this : so s i / 2 = s i ∧ so s i % 2 = spi i
      have q : t j = s i := by omega
      by_cases z : i = j; /-> z : i = j -/ exact ih t e (by grind)
      --> z : ¬i = j
      rw [← ih (t ∘ Equiv.swap i j) (by rw [St_sw p, e])]
      --> ⊢ f t = f (t ∘ ⇑(Equiv.swap i j))
      · simp [f, h i j z p, Am_anti 1 i j z p]
      --> ⊢ ∀ i_1 ∉ k, (t ∘ ⇑(Equiv.swap i j)) i_1 = s i_1
      intro l m; simp only [comp, Equiv.swap_apply_def]; split_ifs with x y
      --> l : Fin 9;  m : l ∉ k;  x : l = i  ⊢ t j = s l
      · rw [x, q]
      --> l : Fin 9;  m : l ∉ k;  x : ¬l = i;  y : l = j  ⊢ t i = s l
      · subst y; /-> b : so t l = so s i;  this : so t l / 2 = t l ∧ so t l % 2 = spi l;  p : spi i = spi l;  q : t l = s i;  z : ¬i = l -/ exact absurd (hs (by rw [← b]; simp [so, a l (by simp [x, m])])) z
      --> l : Fin 9;  m : l ∉ k;  x : ¬l = i;  y : ¬l = j  ⊢ t l = s l
      · exact a l (by simp [x, m])
  refine ⟨fun S => if e : ∃ t, Injective (so t) ∧ St t = S then f e.choose else 0, funext fun t => ?_, fun S z => ?_⟩
  --> t : Tu  ⊢ Am (fun S => if e : ∃ t, Injective (so t) ∧ St t = S then f e.choose else 0) t = C t
  · obtain ⟨z, a, b⟩ := Am_z t; rw [b]; split_ifs at a with e
    --> z : ℝ;  b : ∀ (c : FV), Am c t = z * c (St t);  e : Injective (so t);  a : z * z = 1
    --> ⊢ (z * if e : ∃ t_1, Injective (so t_1) ∧ St t_1 = St t then f e.choose else 0) = C t
    · have x : ∃ s, Injective (so s) ∧ St s = St t := ⟨t, e, rfl⟩
      rw [dif_pos x, key t e univ _ x.choose_spec.2 (by simp)]; /-> ⊢ z * f t = C t -/ simp [f, b, ← mul_assoc, a]
    --> z : ℝ;  b : ∀ (c : FV), Am c t = z * c (St t);  e : ¬Injective (so t);  a : z * z = 0
    --> ⊢ (z * if e : ∃ t_1, Injective (so t_1) ∧ St t_1 = St t then f e.choose else 0) = C t
    · obtain ⟨i, j, p, q⟩ := not_injective_iff.1 e
      --> i j : Fin 9;  p : so t i = so t j;  q : i ≠ j
      have := so_d t j; have := so_d t i; have r := h i j q (by omega) t
      --> this✝ : so t j / 2 = t j ∧ so t j % 2 = spi j;  this : so t i / 2 = t i ∧ so t i % 2 = spi i
      --> r : C (t ∘ ⇑(Equiv.swap i j)) = -C t
      rw [show t ∘ Equiv.swap i j = t from funext (Equiv.apply_swap_eq_self (by omega))] at r
      --> r : C t = -C t
      rw [mul_self_eq_zero.1 a]; /-> ⊢ (0 * if e : ∃ t_1, Injective (so t_1) ∧ St t_1 = St t then f e.choose else 0) = C t -/ linarith
  --> S : Finset ℕ;  z : (fun S => if e : ∃ t, Injective (so t) ∧ St t = S then f e.choose else 0) S ≠ 0
  · dsimp only at z; split_ifs at z with e
    --> e : ∃ t, Injective (so t) ∧ St t = S;  z : f e.choose ≠ 0
    · exact ⟨_, e.choose_spec.1, e.choose_spec.2, right_ne_zero_of_mul z⟩
    --> e : ¬∃ t, Injective (so t) ∧ St t = S;  z : 0 ≠ 0
    · simp at z
lemma spc_card (S) : spc S 0+spc S 1 = S.card := by rw [spc, spc, ← sum_add_distrib, card_eq_sum_ones]; sg x _h; /-> x : ℕ;  _h : x ∈ S  ⊢ ((if x % 2 = 0 then 1 else 0) + if x % 2 = 1 then 1 else 0) = 1 -/ split_ifs <;> omega
lemma spc_1 (S) : spc S 1 = ∑ x ∈ S, x%2 := by sg x _h; /-> x : ℕ;  _h : x ∈ S  ⊢ (if x % 2 = 1 then 1 else 0) = x % 2 -/ split_ifs <;> omega
lemma sparse (F : Facts) {k n} (h : kok k n = 1) (f : ℕ → ℝ) (z : ∀ q < n, mult k q = 1 ∨ f q = 0) : ∑ y ∈ rg (qn k), f (ql k y) = ∑ q ∈ rg n, f q := by
  simp [kok] at h
  --> h : k < NKEY ∧ qtop k ≤ n
  trans ∑ q ∈ rg n, mult k q*f q
  --> ⊢ ∑ y ∈ rg (qn k), f (ql k y) = ∑ q ∈ rg n, ↑(mult k q) * f q
  · simp only [mult, Nat.cast_sum, sum_mul]; rw [sum_comm]; sg y m
    --> y : ℕ;  m : y ∈ rg (qn k)  ⊢ f (ql k y) = ∑ x ∈ rg n, ↑(if ql k y = x then 1 else 0) * f x
    simp [(A_ql F k h.1 y (mem_range.1 m)).trans_le h.2]
  --> ⊢ ∑ q ∈ rg n, ↑(mult k q) * f q = ∑ q ∈ rg n, f q
  sg q m; /-> q : ℕ;  m : q ∈ rg n  ⊢ ↑(mult k q) * f q = f q -/ rcases z q (mem_range.1 m) with e | e <;> simp [e]
end
noncomputable section
open MeasureTheory Finset
set_option maxHeartbeats 1000000
set_option maxRecDepth 10000
open Numerics
local notation "rg" => Finset.range
def msk (S : Finset ℕ) := ∑ x ∈ S, bt x
def nvv (S : Finset ℕ) := ∑ x ∈ S, vt x
def DD (S : Finset ℕ) := dc (msk S) (nvv S)+∑ x ∈ S, kv (msk S) (nvv S) x
def sm (K : ℕ) := (rg 10).filter fun i => bit i K = 1
lemma msk_sm : ∀ K ∈ rg 1024, msk (sm K) = K := by
  intro K h; have := mr h
  --> K : ℕ;  h : K ∈ rg 1024;  this : K < 1024
  have e (i) : (if bit i K = 1 then bt i else 0) = bit i K*bt i := by
    have : bit i K = 0 ∨ bit i K = 1 := by unfold bit; /-> ⊢ K / 2 ^ i % 2 = 0 ∨ K / 2 ^ i % 2 = 1 -/ omega
    rcases this with h | h <;> simp [h]
  simp only [msk, sm, sum_filter, e]; simp [sum_range_succ, bit, bt]; /-> ⊢ K % 2 + K / 2 % 2 * 2 + K / 4 % 2 * 4 + K / 8 % 2 * 8 + K / 16 % 2 * 16 + K / 32 % 2 * 32 + K / 64 % 2 * 64 + K / 128 % 2 * 128 + K / 256 % 2 * 256 + K / 512 % 2 * 512 = K -/ omega
lemma sm_msk {S} (h : S ⊆ rg 10) : msk S < 1024 ∧ sm (msk S) = S := by
  obtain ⟨K, m, rfl⟩ := surj_on_of_inj_on_of_card_le (s := rg 1024) (t := (rg 10).powerset) (fun K _ => sm K) (fun K _ => mem_powerset.2 (filter_subset _ _)) (fun a b x y e => by rw [← msk_sm a x, ← msk_sm b y]; exact congrArg _ e) (by rw [card_powerset]; simp) S (mem_powerset.2 h)
  --> K : ℕ;  m : K ∈ rg 1024;  h : sm K ⊆ rg 10  ⊢ msk (sm K) < 1024 ∧ sm (msk (sm K)) = sm K
  simp [msk_sm K m, mr m]
lemma sms (K) : sm K ⊆ rg 10 := filter_subset _ _
lemma msm {K i} : i ∈ sm K ↔ i < 10 ∧ bit i K = 1 := by simp [sm]
lemma msk_f (S) : msk S = msk (S.filter (· < 10)) := by rw [msk, msk, sum_filter]; sg x _h; unfold bt; /-> x : ℕ;  _h : x ∈ S  ⊢ (if x < 10 then 2 ^ x else 0) = if x < 10 then if x < 10 then 2 ^ x else 0 else 0 -/ split_ifs <;> rfl
lemma msk_ok (S) : msk S < 1024 ∧ sm (msk S) = S.filter (· < 10) := by rw [msk_f]; /-> ⊢ msk ({x ∈ S | x < 10}) < 1024 ∧ sm (msk ({x ∈ S | x < 10})) = {x ∈ S | x < 10} -/ exact sm_msk fun x => by simp
lemma bit_msk (S) {i} (h : i < 10) : bit i (msk S) = if i ∈ S then 1 else 0 := by
  have := Finset.ext_iff.1 (msk_ok S).2 i; simp [msm, h] at this; unfold bit at *; /-> this : msk S / 2 ^ i % 2 = 1 ↔ i ∈ S  ⊢ msk S / 2 ^ i % 2 = if i ∈ S then 1 else 0 -/ grind
def Vi (T : Finset ℕ) := ∀ x ∈ T, 10 ≤ x
lemma sum_un {T} (h : Vi T) (K) (f : ℕ → ℕ) : ∑ x ∈ sm K ∪ T, f x = ∑ x ∈ sm K, f x+∑ x ∈ T, f x := sum_union (disjoint_left.2 fun x a b => by have := h x b; rw [msm] at a; /-> a : x < 10 ∧ bit x K = 1;  this : 10 ≤ x  ⊢ False -/ omega)
lemma un_ok {T K} (h : Vi T) (k : K < 1024) : msk (sm K ∪ T) = K ∧ nvv (sm K ∪ T) = nvv T := by
  rw [msk, nvv, sum_un h, sum_un h, ← msk, msk_sm K (rm' k), ← nvv.eq_1 T, sum_eq_zero, sum_eq_zero]; /-> ⊢ K + 0 = K ∧ 0 + nvv T = nvv T -/ simp
  --> ⊢ ∀ x ∈ sm K, vt x = 0
  · intro x a; rw [msm] at a; /-> x : ℕ;  a : x < 10 ∧ bit x K = 1 -/ exact if_neg (by omega)
  --> ⊢ ∀ x ∈ T, bt x = 0
  · intro x a; /-> x : ℕ;  a : x ∈ T -/ exact if_neg (by have := h x a; /-> this : 10 ≤ x  ⊢ ¬x < 10 -/ omega)
lemma sgn_e (n) : sgn n = (-1)^n := by rw [neg_one_pow_eq_ite, sgn]; simp [Nat.even_iff]
lemma core_op {T K i} (h : Vi T) (k : K < 1024) (l : i < 10) : (up i K < 1024 ∧ ∀ c, an i c (sm K ∪ T) = sa i K*c (sm (up i K) ∪ T)) ∧ (dw i K < 1024 ∧ ∀ c, cr i c (sm K ∪ T) = sc i K*c (sm (dw i K) ∪ T)) := by
  have n : i ∉ T := fun a => by have := h i a; /-> a : i ∈ T;  this : 10 ≤ i  ⊢ False -/ omega
  have z : zs (sm K ∪ T) i = sgn (cbm i K) := by
    rw [sgn_e, zs]; congr 1; trans ∑ j ∈ rg i, if j ∈ sm K ∪ T then 1 else 0
    --> ⊢ cb (sm K ∪ T) i = ∑ j ∈ rg i, if j ∈ sm K ∪ T then 1 else 0
    · rw [cb, ← sum_filter, ← sum_filter]; congr 1; ext; /-> ⊢ a✝ ∈ {a ∈ sm K ∪ T | a < i} ↔ a✝ ∈ {a ∈ rg i | a ∈ sm K ∪ T} -/ simp only [mem_filter, mem_range, and_comm]
    --> ⊢ (∑ j ∈ rg i, if j ∈ sm K ∪ T then 1 else 0) = cbm i K
    · sg j a; /-> j : ℕ;  a : j ∈ rg i  ⊢ (if j ∈ sm K ∪ T then 1 else 0) = bit j K -/ rw [← bit_msk _ ((mr a).trans l), (un_ok h k).1]
  have b : bt i = 2^i := if_pos l
  have m := msk_sm K (rm' k); unfold msk at m
  --> m : ∑ x ∈ sm K, bt x = K
  by_cases e : bit i K = 1
  --> e : bit i K = 1
  · have a : i ∈ sm K := msm.2 ⟨l, e⟩
    have := sm_msk ((erase_subset i _).trans (sms K))
    --> this : msk ((sm K).erase i) < 1024 ∧ sm (msk ((sm K).erase i)) = (sm K).erase i
    rw [show msk ((sm K).erase i) = K-2^i by rw [← sum_erase_add _ _ a] at m; unfold msk; omega] at this
    --> this : K - 2 ^ i < 1024 ∧ sm (K - 2 ^ i) = (sm K).erase i
    simp [an_ap, cr_ap, up, dw, sa, sc, e, k, a, this, z, erase_union_distrib, n]
  --> e : ¬bit i K = 1
  · have a : i ∉ sm K := by simp [msm, e]
    have := sm_msk (insert_subset (rm' l) (sms K)); rw [msk, sum_insert a, m, b, add_comm] at this
    --> this : K + 2 ^ i < 1024 ∧ sm (K + 2 ^ i) = insert i (sm K)
    simp [an_ap, cr_ap, up, dw, sa, sc, e, k, a, this, z, n]
def Om (f m : ℕ) (c : FV) : FV := if f = 0 then if m < 10 then an m c else cr ((m-10)/100) (a2 ((m-10)%100/10) ((m-10)%100%10) c) else a2 (m/10) (m%10) c
lemma Om_ap {T K f m} (h : Vi T) (k : K < 1024) (l : m < nm f) (c) : tg f K m < 1024 ∧ Om f m c (sm K ∪ T) = ms f K m*c (sm (tg f K m) ∪ T) := by
  have t {K m} (k : K < 1024) (l : m < 100) : tg2 m K < 1024 ∧ a2 (m/10) (m%10) c (sm K ∪ T) = sn2 m K*c (sm (tg2 m K) ∪ T) := by
    have a := (core_op (i := m%10) h k (by omega)).1; have b := (core_op (i := m/10) h a.1 (by omega)).1
    --> a : up (m % 10) K < 1024 ∧ ∀ (c : FV), (an (m % 10)) c (sm K ∪ T) = sa (m % 10) K * c (sm (up (m % 10) K) ∪ T)
    --> b : up (m / 10) (up (m % 10) K) < 1024 ∧ ∀ (c : FV), (an (m / 10)) c (sm (up (m % 10) K) ∪ T) = sa (m / 10) (up (m % 10) K) * c (sm (up (m / 10) (up (m % 10) K)) ∪ T)
    exact ⟨b.1, by rw [a2, a.2, b.2, sn2, tg2, mul_assoc]⟩
  unfold Om tg ms; unfold nm at l; split_ifs at l ⊢ with a b
  --> a : f = 0;  l : m < 1010;  b : m < 10
  --> ⊢ up m K < 1024 ∧ (an m) c (sm K ∪ T) = sa m K * c (sm (up m K) ∪ T)
  · have := (core_op h k b).1; /-> this : up m K < 1024 ∧ ∀ (c : FV), (an m) c (sm K ∪ T) = sa m K * c (sm (up m K) ∪ T) -/ exact ⟨this.1, this.2 c⟩
  --> a : f = 0;  l : m < 1010;  b : ¬m < 10
  --> ⊢ tg2 ((m - 10) % 100) (dw ((m - 10) / 100) K) < 1024 ∧ (cr ((m - 10) / 100)) (a2 ((m - 10) % 100 / 10) ((m - 10) % 100 % 10) c) (sm K ∪ T) = sc ((m - 10) / 100) K * sn2 ((m - 10) % 100) (dw ((m - 10) / 100) K) * c (sm (tg2 ((m - 10) % 100) (dw ((m - 10) / 100) K)) ∪ T)
  · have x := (core_op (i := (m-10)/100) h k (by omega)).2; have y := t (m := (m-10)%100) x.1 (by omega)
    --> x : dw ((m - 10) / 100) K < 1024 ∧ ∀ (c : FV), (cr ((m - 10) / 100)) c (sm K ∪ T) = sc ((m - 10) / 100) K * c (sm (dw ((m - 10) / 100) K) ∪ T)
    --> y : tg2 ((m - 10) % 100) (dw ((m - 10) / 100) K) < 1024 ∧ a2 ((m - 10) % 100 / 10) ((m - 10) % 100 % 10) c (sm (dw ((m - 10) / 100) K) ∪ T) = sn2 ((m - 10) % 100) (dw ((m - 10) / 100) K) * c (sm (tg2 ((m - 10) % 100) (dw ((m - 10) / 100) K)) ∪ T)
    exact ⟨y.1, by rw [x.2, y.2, mul_assoc]⟩
  --> a : ¬f = 0;  l : m < 100
  --> ⊢ tg2 (m % 100) K < 1024 ∧ a2 (m / 10) (m % 10) c (sm K ∪ T) = sn2 (m % 100) K * c (sm (tg2 (m % 100) K) ∪ T)
  · rw [Nat.mod_eq_of_lt l]; /-> ⊢ tg2 m K < 1024 ∧ a2 (m / 10) (m % 10) c (sm K ∪ T) = sn2 m K * c (sm (tg2 m K) ∪ T) -/ exact t k l
def QF (n : ℕ) (A : ℕ → ℕ → ℝ) (x : ℕ → ℝ) := ∑ i ∈ rg n, ∑ j ∈ rg n, x i*A i j*x j
lemma cm_eq (F : Facts) {f} (hf : f < 2) (v) {S T} (s : S < 1024) (t : T < 1024) : cm f v S T = ∑ K ∈ rg 1024, ∑ m ∈ rg (nm f), mz f K S m*∑ n ∈ rg (nm f), mz f K T n*GG f v K m n := by
  have A {S K} (s : S < 1024) (k : K < 1024) (g : ℕ → ℝ) := sparse F ((A_k F S s f hf).2 K k).1 (fun m => mz f K S m*g m) fun m l => by
    --> s✝ : S✝ < 1024;  K : ℕ;  k : K < 1024;  g : ℕ → ℝ;  m : ℕ;  l : m < nm f
    --> ⊢ mult (k2 f K S) m = 1 ∨ mz f K S m * g m = 0
    rcases ((A_k F S s f hf).2 K k).2 m l with e | e | e <;> simp [mz, e]
  --> A : ∀ {S K : ℕ}, S < 1024 → K < 1024 → ∀ (g : ℕ → ℝ), ∑ y ∈ rg (qn (k2 f K S)), mz f K S (ql (k2 f K S) y) * g (ql (k2 f K S) y) = ∑ q ∈ rg (nm f), mz f K S q * g q
  have B {K} (k : K < 1024) : cm1 f v K S T = ∑ m ∈ rg (nm f), mz f K S m*∑ n ∈ rg (nm f), mz f K T n*GG f v K m n := by
    rw [← A s k]; simp only [← A t k, cm1, cm2]; /-> ⊢ (if qn (k2 f K T) = 0 then 0 else ∑ y ∈ rg (qn (k2 f K S)), mz f K S (ql (k2 f K S) y) * ∑ y_1 ∈ rg (qn (k2 f K T)), mz f K T (ql (k2 f K T) y_1) * GG f v K (ql (k2 f K S) y) (ql (k2 f K T) y_1)) = ∑ y ∈ rg (qn (k2 f K S)), mz f K S (ql (k2 f K S) y) * ∑ y_1 ∈ rg (qn (k2 f K T)), mz f K T (ql (k2 f K T) y_1) * GG f v K (ql (k2 f K S) y) (ql (k2 f K T) y_1) -/ split_ifs with e <;> simp [e]
  rw [cm, sparse F (A_k F S s f hf).1 (fun K => cm1 f v K S T)]; /-> ⊢ ∑ q ∈ rg 1024, cm1 f v q S T = … -/ exact scg fun K k => B (mr k)
  --> ⊢ ∀ q < 1024, mult (k1 f S) q = 1 ∨ cm1 f v q S T = 0
  intro K k; rw [B k, or_iff_not_imp_left]; intro z; refine sum_eq_zero fun m l => ?_
  --> K : ℕ;  k : K < 1024;  z : ¬mult (k1 f S) K = 1;  m : ℕ;  l : m ∈ rg (nm f)
  --> ⊢ mz f K S m * ∑ n ∈ rg (nm f), mz f K T n * GG f v K m n = 0
  rcases ((A_k F S s f hf).2 K k).2 m (mr l) with e | e | e ; simp [mz, e]; exact (z e.1).elim; /-> e : ms f K m = 0 -/ simp [mz, e]
lemma QF_lin (n k : ℕ) (A B : ℕ → ℕ → ℝ) (x : ℕ → ℝ) : QF n (fun S T => ∑ m ∈ rg k, B S m*∑ j ∈ rg k, B T j*A m j) x = QF k A fun m => ∑ S ∈ rg n, B S m*x S := by
  simp only [QF, mul_sum, sum_mul]; simp only [sum_comm (s := rg n) (t := rg k)]; sg i _h; sg j _h; rw [sum_comm]; /-> i : ℕ;  _h✝ : i ∈ rg k;  j : ℕ;  _h : j ∈ rg k  ⊢ ∑ y ∈ rg n, ∑ x_1 ∈ rg n, x x_1 * (B x_1 i * (B y j * A i j)) * x y = ∑ x_1 ∈ rg n, ∑ i_1 ∈ rg n, B i_1 i * x i_1 * A i j * (B x_1 j * x x_1) -/ sr
lemma QF_sum (n) (s : Finset ℕ) (A : ℕ → ℕ → ℕ → ℝ) (x) : QF n (fun i j => ∑ k ∈ s, A k i j) x = ∑ k ∈ s, QF n (A k) x := by simp only [QF, mul_sum, sum_mul, ← sum_comm (s := s)]
lemma QF_add (n) (A B : ℕ → ℕ → ℝ) (x) : QF n (fun i j => A i j+B i j) x = QF n A x+QF n B x := by simp only [QF, mul_add, add_mul, sum_add_distrib]
lemma QF_sub (n) (A B : ℕ → ℕ → ℝ) (x) : QF n (fun i j => A i j-B i j) x = QF n A x-QF n B x := by simp only [QF, mul_sub, sub_mul, sum_sub_distrib]
lemma QF_cm (n) (c : ℝ) (A : ℕ → ℕ → ℝ) (x) : QF n (fun i j => c*A i j) x = c*QF n A x := by simp only [QF, mul_sum]; sr
lemma QF_dg (n) (d x : ℕ → ℝ) : QF n (fun i j => if i = j then d i else 0) x = ∑ i ∈ rg n, d i*x i^2 := by sg i h; simp [mr h]; ring
lemma QF_cg {n A B x y} (h : ∀ i < n, ∀ j < n, A i j = B i j) (k : ∀ i < n, x i = y i) : QF n A x = QF n B y := by sg i a; sg j b; rw [h i (mr a) j (mr b), k i (mr a), k j (mr b)]
lemma psdQ {n A} (h : psd n A) (x) : 0 ≤ QF n A x := h x
lemma QF_sq (n) (a x : ℕ → ℝ) (d : ℝ) : QF n (fun i j => a i*a j/d) x = (∑ i ∈ rg n, a i*x i)^2/d := by rw [sq, sum_mul_sum]; simp only [QF, sum_div]; /-> ⊢ ∑ x_1 ∈ rg n, ∑ x_2 ∈ rg n, x x_1 * (a x_1 * a x_2 / d) * x x_2 = ∑ x_1 ∈ rg n, ∑ i ∈ rg n, a x_1 * x x_1 * (a i * x i) / d -/ sr
lemma core_ineq (F : Facts) {N} (hN : 10 ≤ N) (c : FV) : ∑ S ∈ PS N, dc (msk S) (min (nvv S) 9)*c S^2 ≤ ∑ S ∈ PS N, (QF (nm 0) (GG 0 (min (nvv S) 9) (msk S)) (Om 0 · c S)+QF (nm 1) (GG 1 (min (nvv S) 9) (msk S)) (Om 1 · c S)) := by
  have vi {T} (h : T ∈ (Ico 10 N).powerset) : Vi T := fun x m => (mem_Ico.1 (mem_powerset.1 h m)).1
  have sp (f : FV) : ∑ S ∈ PS N, f S = ∑ T ∈ (Ico 10 N).powerset, ∑ K ∈ rg 1024, f (sm K ∪ T) := by
    rw [← sum_product']; symm
    --> ⊢ ∑ x ∈ (Ico 10 N).powerset ×ˢ rg 1024, f (sm x.2 ∪ x.1) = ∑ S ∈ PS N, f S
    refine sum_nbij' (fun z => sm z.2 ∪ z.1) (fun S => (S.filter (10 ≤ ·), msk S)) ?_ ?_ ?_ ?_ (fun _ _ => rfl)
    --> ⊢ ∀ a ∈ (Ico 10 N).powerset ×ˢ rg 1024, sm a.2 ∪ a.1 ∈ PS N
    · simp only [mem_product, PS, mem_powerset, subset_iff, mem_union, msm, mem_range, mem_Ico]; /-> ⊢ ∀ (a : Finset ℕ × ℕ), (∀ ⦃x : ℕ⦄, x ∈ a.1 → 10 ≤ x ∧ x < N) ∧ a.2 < 1024 → ∀ ⦃x : ℕ⦄, x < 10 ∧ bit x a.2 = 1 ∨ x ∈ a.1 → x < N -/ grind
    --> ⊢ ∀ a ∈ PS N, ({x ∈ a | 10 ≤ x}, msk a) ∈ (Ico 10 N).powerset ×ˢ rg 1024
    · simp only [mem_product, PS, mem_powerset, subset_iff, mem_range, (msk_ok _).1, mem_filter, mem_Ico]; /-> ⊢ ∀ (a : Finset ℕ), (∀ ⦃x : ℕ⦄, x ∈ a → x < N) → (∀ ⦃x : ℕ⦄, x ∈ a ∧ 10 ≤ x → 10 ≤ x ∧ x < N) ∧ True -/ grind
    --> ⊢ ∀ a ∈ (Ico 10 N).powerset ×ˢ rg 1024, ({x ∈ sm a.2 ∪ a.1 | 10 ≤ x}, msk (sm a.2 ∪ a.1)) = a
    · intro z h; rw [mem_product] at h; have v := vi h.1; refine Prod.ext ?_ (un_ok v (mr h.2)).1
      --> z : Finset ℕ × ℕ;  h : z.1 ∈ (Ico 10 N).powerset ∧ z.2 ∈ rg 1024;  v : Vi z.1
      --> ⊢ ({x ∈ sm z.2 ∪ z.1 | 10 ≤ x}, msk (sm z.2 ∪ z.1)).1 = z.1
      ext x; have := v x; simp only [mem_filter, mem_union, msm]; /-> x : ℕ;  this : x ∈ z.1 → 10 ≤ x  ⊢ (x < 10 ∧ bit x z.2 = 1 ∨ x ∈ z.1) ∧ 10 ≤ x ↔ x ∈ z.1 -/ grind
    --> ⊢ ∀ a ∈ PS N, sm ({x ∈ a | 10 ≤ x}, msk a).2 ∪ ({x ∈ a | 10 ≤ x}, msk a).1 = a
    · intro S _; simp only [(msk_ok S).2]; /-> S : Finset ℕ;  a✝ : S ∈ PS N  ⊢ {x ∈ S | x < 10} ∪ {x ∈ S | 10 ≤ x} = S -/ grind
  rw [sp, sp]; refine sum_le_sum fun T h => ?_
  --> T : Finset ℕ;  h : T ∈ (Ico 10 N).powerset
  --> ⊢ ∑ K ∈ rg 1024, dc (msk (sm K ∪ T)) (min (nvv (sm K ∪ T)) 9) * c (sm K ∪ T) ^ 2 ≤ ∑ K ∈ rg 1024, ((QF (nm 0) (GG 0 (min (nvv (sm K ∪ T)) 9) (msk (sm K ∪ T))) fun x => Om 0 x c (sm K ∪ T)) + QF (nm 1) (GG 1 (min (nvv (sm K ∪ T)) 9) (msk (sm K ∪ T))) fun x => Om 1 x c (sm K ∪ T))
  have v := vi h
  --> v : Vi T
  have e {f} (hf : f < 2) : QF 1024 (cm f (min (nvv T) 9)) (fun K => c (sm K ∪ T)) = ∑ K ∈ rg 1024, QF (nm f) (GG f (min (nvv (sm K ∪ T)) 9) (msk (sm K ∪ T))) (Om f · c (sm K ∪ T)) := by
    rw [QF_cg (fun S s T t => cm_eq F hf _ s t) fun _ _ => rfl, QF_sum]; sg K k; rw [QF_lin]; simp only [un_ok v (mr k)]
    --> K : ℕ;  k : K ∈ rg 1024
    --> ⊢ (QF (nm f) (GG f (min (nvv T) 9) K) fun m => ∑ S ∈ rg 1024, mz f K S m * c (sm S ∪ T)) = QF (nm f) (GG f (min (nvv T) 9) K) fun x => Om f x c (sm K ∪ T)
    refine QF_cg (fun _ _ _ _ => rfl) fun m l => ?_
    --> m : ℕ;  l : m < nm f  ⊢ ∑ S ∈ rg 1024, mz f K S m * c (sm S ∪ T) = Om f m c (sm K ∪ T)
    simp [mz, Om_ap v (mr k) l c]
  have := psdQ (A_core F (min (nvv T) 9) (by omega)) fun K => c (sm K ∪ T)
  --> this : 0 ≤ QF 1024 (fun S T_1 => cm 0 (min (nvv T) 9) S T_1 + cm 1 (min (nvv T) 9) S T_1 - if S = T_1 then dc S (min (nvv T) 9) else 0) fun K => c (sm K ∪ T)
  rw [QF_sub, QF_add, QF_dg, e two_pos, e one_lt_two, sub_nonneg, ← sum_add_distrib] at this
  --> this : ∑ i ∈ rg 1024, dc i (min (nvv T) 9) * c (sm i ∪ T) ^ 2 ≤ ∑ x ∈ rg 1024, ((QF (nm 0) (GG 0 (min (nvv (sm x ∪ T)) 9) (msk (sm x ∪ T))) fun x_1 => Om 0 x_1 c (sm x ∪ T)) + QF (nm 1) (GG 1 (min (nvv (sm x ∪ T)) 9) (msk (sm x ∪ T))) fun x_1 => Om 1 x_1 c (sm x ∪ T))
  exact (scg fun K k => by simp only [un_ok v (mr k)]).trans_le this
lemma sum_mul' (a b) (f : ℕ → ℝ) : ∑ m ∈ rg (a*b), f m = ∑ i ∈ rg b, ∑ j ∈ rg a, f (a*i+j) := by
  induction b with
  | zero => simp
  | succ b ih => rw [mul_add_one, sum_range_add, ih, sum_range_succ]
lemma sum100 (f : ℕ → ℕ → ℝ) : ∑ m ∈ rg 100, (if m/10 < m%10 then f (m/10) (m%10) else 0) = S2 10 f := by
  rw [sum_mul' 10 10, S2_e, sum_comm]; sg j a; sg i b; have := mr a
  --> j : ℕ;  a : j ∈ rg 10;  i : ℕ;  b : i ∈ rg 10;  this : j < 10
  --> ⊢ (if (10 * i + j) / 10 < (10 * i + j) % 10 then f ((10 * i + j) / 10) ((10 * i + j) % 10) else 0) = if i < j then f i j else 0
  rw [show (10*i+j)/10 = i by omega, show (10*i+j)%10 = j by omega]
lemma S2_add (a b f) : S2 (a+b) f = S2 a f+∑ q ∈ rg b, ∑ p ∈ rg a, f p (a+q)+S2 b fun p q => f (a+p) (a+q) := by
  simp only [S2, sum_range_add, sum_add_distrib, add_assoc]
def NV := M2-10
lemma M2e (F : Facts) : M2 = 10+NV := by have := (A_mu F).2.2.1; unfold NV M2; /-> this : 5 ≤ M  ⊢ 2 * M = 10 + (2 * M - 10) -/ omega
lemma sum_vt (S : Finset ℕ) (f : ℕ → ℝ) : ∑ a ∈ rg NV, (if 10+a ∈ S then f (10+a) else 0) = ∑ x ∈ S, if 10 ≤ x ∧ x < M2 then f x else 0 := by
  rw [NV, ← sum_Ico_eq_sum_range fun x => if x ∈ S then f x else 0, ← sum_filter, ← sum_filter]; congr 1; /-> ⊢ {a ∈ Ico 10 M2 | a ∈ S} = {a ∈ S | 10 ≤ a ∧ a < M2} -/ grind
lemma numb {N} (hN : M2 ≤ N) (w : ℕ → ℕ → ℕ → ℝ) (c) : ∑ S ∈ PS N, ∑ a ∈ rg NV, w (msk S) (nvv S) (10+a)*an (10+a) c S^2 = ∑ S ∈ PS N, (∑ x ∈ S, if 10 ≤ x ∧ x < M2 then w (msk S) (nvv S-1) x else 0)*c S^2 := by
  simp only [← sum_vt, sum_mul, sum_comm (s := PS N), ite_mul, zero_mul]; sg a h; have := mr h; unfold NV at this
  --> a : ℕ;  h : a ∈ rg NV;  this : a < M2 - 10
  --> ⊢ ∑ x ∈ PS N, w (msk x) (nvv x) (10 + a) * (an (10 + a)) c x ^ 2 = ∑ x ∈ PS N, if 10 + a ∈ x then w (msk x) (nvv x - 1) (10 + a) * c x ^ 2 else 0
  rw [← sum_ins (by omega)]; sg S _h; rw [an_ap]; split_ifs with e; /-> S : Finset ℕ;  _h : S ∈ PS N;  e : 10 + a ∈ S  ⊢ w (msk S) (nvv S) (10 + a) * 0 ^ 2 = 0 -/ simp
  --> S : Finset ℕ;  _h : S ∈ PS N;  e : 10 + a ∉ S
  --> ⊢ w (msk S) (nvv S) (10 + a) * (zs S (10 + a) * c (insert (10 + a) S)) ^ 2 = w (msk (insert (10 + a) S)) (nvv (insert (10 + a) S) - 1) (10 + a) * c (insert (10 + a) S) ^ 2
  simp [msk, nvv, sum_insert e, show bt (10+a) = 0 from if_neg (by omega), show vt (10+a) = 1 from if_pos (by omega), mul_pow, sq (zs _ _), zs_sq]
lemma amgm {a e : ℝ} (p : 0 < a) (q : 0 < e) (x y : ℝ) : 0 ≤ e/a*x^2+2*(x*y)+a*(y^2/e) := by field_simp; /-> ⊢ 0 * e * a ≤ e * x * (e * x + a * 2 * y) + a ^ 2 * y ^ 2 -/ nlinarith [sq_nonneg (e*x+a*y)]
lemma h1s (F : Facts) (p q) : h1 p q = h1 q p := by
  by_cases h : p < M ∧ q < M; /-> h : p < M ∧ q < M -/ exact A_hsym F p h.1 q h.2
  --> h : ¬(p < M ∧ q < M)
  rw [h1, h1, if_neg (by tauto), if_neg (by tauto)]
lemma sum_lt {k n} (h : k ≤ n) (f : ℕ → ℝ) : ∑ i ∈ rg n, (if i < k then f i else 0) = ∑ i ∈ rg k, f i := by rw [← sum_filter]; congr 1; grind
def sgm (c : FV) (p q : ℕ) (S : Finset ℕ) := S2 10 fun r s => wa 2 3 r s p q*a2 r s c S
lemma crude (F : Facts) {N} (hN : M2 ≤ N) (c : FV) (hc : ∀ S, c S ≠ 0 → S.card = 9) : ∑ S ∈ PS N, DD S*c S^2 ≤
    ∑ S ∈ PS N, QF M2 hs (an · c S)+∑ S ∈ PS N, S2 M2 (fun p q => (if q < 10 then 1 else 2)*(a2 p q c S*sgm c p q S))+
    ∑ S ∈ PS N, ∑ i ∈ rg 10, bit i (msk S)*QF NV (fun a b => wes (min (i/2) 2) (10+a) (10+b)) (fun a => an (10+a) c S) := by
  have M := M2e F
  --> M : M2 = 10 + NV
  let tau (a : ℕ) (S) := ∑ m ∈ rg 1010, cx m a*Om 0 m c S
  have sg1 (p q S) : ∑ m ∈ rg 100, wc m p q*a2 (m/10) (m%10) c S = sgm c p q S := by rw [sgm, ← sum100]; /-> ⊢ … = ∑ m ∈ rg 100, if m / 10 < m % 10 then wa 2 3 (m / 10) (m % 10) p q * a2 (m / 10) (m % 10) c S else 0 -/ simp only [wc, ite_mul, zero_mul]
  have ta (a S) : tau a S = ∑ i ∈ rg 10, hs (10+a) i*an i c S-∑ p ∈ rg 10, cr p (sgm c p (10+a)) S := by
    simp only [tau]; rw [sum_range_add _ 10 1000, sum_mul' 100 10, sub_eq_add_neg, ← sum_neg_distrib]; refine congrArg₂ _ ?_ ?_
    --> ⊢ ∑ x ∈ rg 10, cx x a * Om 0 x c S = ∑ i ∈ rg 10, hs (10 + a) i * (an i) c S
    · sg i h; /-> i : ℕ;  h : i ∈ rg 10  ⊢ cx i a * Om 0 i c S = hs (10 + a) i * (an i) c S -/ simp [cx, Om, mr h]
    --> ⊢ ∑ i ∈ rg 10, ∑ j ∈ rg 100, cx (10 + (100 * i + j)) a * Om 0 (10 + (100 * i + j)) c S = ∑ x ∈ rg 10, -(cr x) (sgm c x (10 + a)) S
    sg p _h; rw [cr_ap, ← sg1, mul_sum, ite_sum_zero, ← sum_neg_distrib]; sg m h; have := mr h
    --> p : ℕ;  _h : p ∈ rg 10;  m : ℕ;  h : m ∈ rg 100;  this : m < 100
    --> ⊢ cx (10 + (100 * p + m)) a * Om 0 (10 + (100 * p + m)) c S = -if p ∈ S then zs S p * (wc m p (10 + a) * a2 (m / 10) (m % 10) c (S.erase p)) else 0
    simp only [cx, Om, if_true, show ¬10+(100*p+m) < 10 by omega, if_false, Nat.add_sub_cancel_left, show (100*p+m)/100 = p by omega, show (100*p+m)%100 = m by omega, cr_ap]; /-> ⊢ (-wc m p (10 + a) * if p ∈ S then zs S p * a2 (m / 10) (m % 10) c (S.erase p) else 0) = … -/ split_ifs <;> ring
  have e0 (v K S) : QF (nm 0) (GG 0 v K) (Om 0 · c S) = QF 10 hs (an · c S)-al K v*∑ a ∈ rg NV, tau a S^2/ew (10+a) := by
    unfold GG; simp only [if_true, nm, QF_sub, QF_cm]; refine congrArg₂ _ ?_ (congrArg _ ?_)
    --> ⊢ (QF 1010 (fun i j => if i < 10 ∧ j < 10 then hs i j else 0) fun x => Om 0 x c S) = QF 10 hs fun x => (an x) c S
    · simp only [QF, ← sum_lt (show 10 ≤ 1010 by omega), ite_sum_zero]; sr; simp only [Om]; /-> a✝¹ : i✝¹ ∈ rg 1010;  a✝ : i✝ ∈ rg 1010  ⊢ (long) -/ grind
    --> ⊢ (QF 1010 Gx fun x => Om 0 x c S) = ∑ a ∈ rg NV, tau a S ^ 2 / ew (10 + a)
    · unfold Gx; /-> ⊢ (QF 1010 (fun m n => ∑ a ∈ rg (M2 - 10), cxe m a * cx n a) fun x => Om 0 x c S) = … -/ simp only [cxe, div_mul_eq_mul_div, QF_sum, QF_sq, tau, NV]
  have e1 (v K S) : QF (nm 1) (GG 1 v K) (Om 1 · c S) = S2 10 (fun p q => a2 p q c S*sgm c p q S)-be K v*S2 NV fun a b => sgm c (10+a) (10+b) S^2/(fw (10+a)+fw (10+b)) := by
    unfold GG; simp only [one_ne_zero, if_false, nm, QF_sub, QF_cm, Om]; refine congrArg₂ _ ?_ (congrArg _ ?_)
    --> ⊢ (QF 100 (fun i j => if i / 10 < i % 10 then wc j (i / 10) (i % 10) else 0) fun x => a2 (x / 10) (x % 10) c S) = S2 10 fun p q => a2 p q c S * sgm c p q S
    · simp only [← sum100, ← sg1, QF, mul_sum, ite_sum_zero]; sr; /-> a✝¹ : i✝¹ ∈ rg 100;  a✝ : i✝ ∈ rg 100  ⊢ (a2 (i✝¹ / 10) (i✝¹ % 10) c S * if i✝¹ / 10 < i✝¹ % 10 then wc i✝ (i✝¹ / 10) (i✝¹ % 10) else 0) * a2 (i✝ / 10) (i✝ % 10) c S = if i✝¹ / 10 < i✝¹ % 10 then a2 (i✝¹ / 10) (i✝¹ % 10) c S * (wc i✝ (i✝¹ / 10) (i✝¹ % 10) * a2 (i✝ / 10) (i✝ % 10) c S) else 0 -/ split_ifs <;> ring
    --> ⊢ (QF 100 Gt fun x => a2 (x / 10) (x % 10) c S) = …
    · simp only [← sg1, ← QF_sq, S2, ← QF_sum]; refine QF_cg (fun m h n _ => ?_) fun _ _ => rfl
      --> m : ℕ;  h : m < 100;  n : ℕ;  x✝ : n < 100
      --> ⊢ Gt m n = ∑ k ∈ rg NV, ∑ k_1 ∈ rg k, wc m (10 + k_1) (10 + k) * wc n (10 + k_1) (10 + k) / (fw (10 + k_1) + fw (10 + k))
      rw [Gt, scg fun p k => sparse F (A_kc F m h p (mr k)).1 (Numerics.gt m n p) fun q l => ((A_kc F m h p (mr k)).2 q l).imp_right fun e => by simp [Numerics.gt, e], M, sum_range_add, sum_eq_zero, zero_add, ← S2, S2_e, sum_comm, sum_range_add, sum_eq_zero]
      --> ⊢ 0 + ∑ x ∈ rg NV, ∑ x_1 ∈ rg NV, gt m n (10 + x_1) (10 + x) = ∑ q ∈ rg NV, ∑ p ∈ rg NV, if p < q then wc m (10 + p) (10 + q) * wc n (10 + p) (10 + q) / (fw (10 + p) + fw (10 + q)) else 0
      · simp [Numerics.gt]
      --> ⊢ ∀ x ∈ rg 10, ∑ x_1 ∈ rg NV, gt m n (10 + x_1) x = 0
      all_goals exact fun p k => sum_eq_zero fun q _ => if_neg (by have := mr k; omega)
  have f1 (S) : QF M2 hs (an · c S) = QF 10 hs (an · c S)+2*∑ a ∈ rg NV, an (10+a) c S*∑ i ∈ rg 10, hs (10+a) i*an i c S+QF NV (fun a b => hs (10+a) (10+b)) (fun a => an (10+a) c S) := by
    have : ∑ i ∈ rg 10, ∑ a ∈ rg NV, an i c S*(hs i (10+a)*an (10+a) c S) = ∑ a ∈ rg NV, ∑ i ∈ rg 10, an (10+a) c S*(hs (10+a) i*an i c S) := by
      rw [sum_comm]; sg a _h; sg i _h; simp only [hs, h1s F (i/2), eq_comm (a := i%2)]; /-> a : ℕ;  _h✝ : a ∈ rg NV;  i : ℕ;  _h : i ∈ rg 10  ⊢ (an i) c S * ((if (10 + a) % 2 = i % 2 then h1 ((10 + a) / 2) (i / 2) else 0) * (an (10 + a)) c S) = (an (10 + a)) c S * ((if (10 + a) % 2 = i % 2 then h1 ((10 + a) / 2) (i / 2) else 0) * (an i) c S) -/ ring
    simp only [M, QF, sum_range_add, sum_add_distrib, two_mul, mul_sum, mul_assoc, this]; ring
  have f2 (g : ℕ → ℕ → ℝ) : S2 M2 (fun p q => (if q < 10 then 1 else 2)*g p q) = S2 10 g+2*∑ a ∈ rg NV, ∑ p ∈ rg 10, g p (10+a)+2*S2 NV fun a b => g (10+a) (10+b) := by
    rw [M, S2_add, S2_cg (g := g) fun p q _ h => by simp [h]]; /-> ⊢ (S2 10 g + ∑ q ∈ rg NV, ∑ p ∈ rg 10, (if 10 + q < 10 then 1 else 2) * g p (10 + q) + S2 NV fun p q => (if 10 + q < 10 then 1 else 2) * g (10 + p) (10 + q)) = … -/ simp [S2, mul_sum]
  have f3 : ∑ S ∈ PS N, ∑ a ∈ rg NV, an (10+a) c S*tau a S = ∑ S ∈ PS N, ∑ a ∈ rg NV, an (10+a) c S*∑ i ∈ rg 10, hs (10+a) i*an i c S+∑ S ∈ PS N, ∑ a ∈ rg NV, ∑ p ∈ rg 10, a2 p (10+a) c S*sgm c p (10+a) S := by
    simp only [ta, sub_eq_add_neg, mul_add, sum_add_distrib, add_right_inj]
    --> ⊢ ∑ x ∈ PS N, ∑ x_1 ∈ rg NV, (an (10 + x_1)) c x * -∑ p ∈ rg 10, (cr p) (sgm c p (10 + x_1)) x = …
    simp only [mul_neg, mul_sum, sum_neg_distrib, sum_comm (s := PS N), ← ip_ap]; simp only [← sum_neg_distrib]; sg a _h; sg p h; rw [adj (by have := mr h; omega), an_an]; /-> a : ℕ;  _h : a ∈ rg NV;  p : ℕ;  h : p ∈ rg 10  ⊢ -((ip N) (-(an (10 + a)) ((an p) c))) (sgm c p (10 + a)) = ((ip N) (a2 p (10 + a) c)) (sgm c p (10 + a)) -/ simp [a2]
  have po (S) := (A_pos F).1 _ (msk_ok S).1 (min (nvv S) 9) (by omega)
  --> po : ∀ (S : Finset ℕ), 0 < al (msk S) (min (nvv S) 9) ∧ 0 < be (msk S) (min (nvv S) 9)
  have pe {a} (h : a < NV) := (A_pos F).2 (10+a) (by omega)
  --> pe : ∀ {a : ℕ}, a < NV → 0 < ew (10 + a) ∧ 0 < fw (10 + a)
  have i1 := sum_nonneg (s := PS N) fun S _ => sum_nonneg (s := rg NV) fun a h => amgm (po S).1 (pe (mr h)).1 (an (10+a) c S) (tau a S)
  --> i1 : 0 ≤ ∑ i ∈ PS N, ∑ i_1 ∈ rg NV, (ew (10 + i_1) / al (msk i) (min (nvv i) 9) * (an (10 + i_1)) c i ^ 2 + 2 * ((an (10 + i_1)) c i * tau i_1 i) + al (msk i) (min (nvv i) 9) * (tau i_1 i ^ 2 / ew (10 + i_1)))
  have i2 := sum_nonneg (s := PS N) fun S _ => sum_nonneg (s := rg NV) fun b h => sum_nonneg (s := rg b) fun a k => amgm (po S).2 (add_pos (pe ((mr k).trans (mr h))).2 (pe (mr h)).2) (a2 (10+a) (10+b) c S) (sgm c (10+a) (10+b) S)
  --> i2 : 0 ≤ ∑ i ∈ PS N, ∑ i_1 ∈ rg NV, ∑ i_2 ∈ rg i_1, ((fw (10 + i_2) + fw (10 + i_1)) / be (msk i) (min (nvv i) 9) * a2 (10 + i_2) (10 + i_1) c i ^ 2 + 2 * (a2 (10 + i_2) (10 + i_1) c i * sgm c (10 + i_2) (10 + i_1) i) + be (msk i) (min (nvv i) 9) * (sgm c (10 + i_2) (10 + i_1) i ^ 2 / (fw (10 + i_2) + fw (10 + i_1))))
  have i3 : ∑ S ∈ PS N, ∑ a ∈ rg NV, kkm (msk S) (10+a)*an (10+a) c S^2 ≤ ∑ S ∈ PS N, (QF NV (fun a b => hs (10+a) (10+b)) (fun a => an (10+a) c S)+∑ i ∈ rg 10, bit i (msk S)*QF NV (fun a b => wes (min (i/2) 2) (10+a) (10+b)) (fun a => an (10+a) c S)) := sum_le_sum fun S _ => by
    --> S : Finset ℕ;  x✝ : S ∈ PS N
    --> ⊢ ∑ a ∈ rg NV, kkm (msk S) (10 + a) * (an (10 + a)) c S ^ 2 ≤ (QF NV (fun a b => hs (10 + a) (10 + b)) fun a => (an (10 + a)) c S) + …
    generalize msk S = K
    --> K : ℕ  ⊢ ∑ a ∈ rg NV, kkm K (10 + a) * (an (10 + a)) c S ^ 2 ≤ … + ∑ i ∈ rg 10, ↑(bit i K) * …
    have b (i) : bit i K ≤ 1 := by unfold bit; /-> ⊢ K / 2 ^ i % 2 ≤ 1 -/ omega
    have := psdQ (A_virt F (bit 0 K+bit 1 K) (by grw [b, b]; omega) (bit 2 K+bit 3 K) (by grw [b, b]; omega) (bit 4 K+bit 5 K+bit 6 K+bit 7 K+bit 8 K+bit 9 K) (by grw [b, b, b, b, b, b]; omega)) fun a => an (10+a) c S
    --> this : 0 ≤ QF (M2 - 10) (fun p q => hs (10 + p) (10 + q) + ↑(bit 0 K + bit 1 K) * wes 0 (10 + p) (10 + q) + ↑(bit 2 K + bit 3 K) * wes 1 (10 + p) (10 + q) + ↑(bit 4 K + bit 5 K + bit 6 K + bit 7 K + bit 8 K + bit 9 K) * wes 2 (10 + p) (10 + q) - if p = q then kk (bit 0 K + bit 1 K) (bit 2 K + bit 3 K) (bit 4 K + bit 5 K + bit 6 K + bit 7 K + bit 8 K + bit 9 K) (10 + p) else 0) fun a => (an (10 + a)) c S
    simp only [QF_sub, QF_add, QF_cm, QF_dg] at this; norm_num [sum_range_succ, NV, kkm]; push_cast at this; linarith
  have i4 := core_ineq F (N := N) (by omega) c
  --> i4 : ∑ S ∈ PS N, dc (msk S) (min (nvv S) 9) * c S ^ 2 ≤ ∑ S ∈ PS N, ((QF (nm 0) (GG 0 (min (nvv S) 9) (msk S)) fun x => Om 0 x c S) + QF (nm 1) (GG 1 (min (nvv S) 9) (msk S)) fun x => Om 1 x c S)
  have n1 : ∑ S ∈ PS N, ∑ b ∈ rg NV, ∑ a ∈ rg b, (fw (10+a)+fw (10+b))/be (msk S) (min (nvv S) 9)*a2 (10+a) (10+b) c S^2 = ∑ S ∈ PS N, ∑ a ∈ rg NV, nvv S*fw (10+a)/be (msk S) (min (nvv S-1) 9)*an (10+a) c S^2 := by
    trans ∑ S ∈ PS N, ∑ a ∈ rg NV, ∑ b ∈ rg NV, fw (10+a)/be (msk S) (min (nvv S) 9)*a2 (10+a) (10+b) c S^2
    --> ⊢ … = ∑ S ∈ PS N, ∑ a ∈ rg NV, ∑ b ∈ rg NV, fw (10 + a) / be (msk S) (min (nvv S) 9) * a2 (10 + a) (10 + b) c S ^ 2
    · sg S _h; rw [S2_sym _ _ (by simp [a2_ap, z2])]; sg b _h; sg a _h; simp [a2, an_an (10+b)]; /-> S : Finset ℕ;  _h✝¹ : S ∈ PS N;  b : ℕ;  _h✝ : b ∈ rg NV;  a : ℕ;  _h : a ∈ rg b  ⊢ … * (an (10 + a)) ((an (10 + b)) c) S ^ 2 = … * (an (10 + a)) ((an (10 + b)) c) S ^ 2 + fw (10 + b) / be (msk S) (min (nvv S) 9) * (an (10 + a)) ((an (10 + b)) c) S ^ 2 -/ ring
    --> ⊢ ∑ S ∈ PS N, ∑ a ∈ rg NV, ∑ b ∈ rg NV, fw (10 + a) / be (msk S) (min (nvv S) 9) * a2 (10 + a) (10 + b) c S ^ 2 = …
    rw [sum_comm, sum_comm (s := PS N)]; sg a _h; refine (numb hN (fun K v _ => fw (10+a)/be K (min v 9)) _).trans ?_
    --> a : ℕ;  _h : a ∈ rg NV
    --> ⊢ ∑ S ∈ PS N, (∑ x ∈ S, if 10 ≤ x ∧ x < M2 then fw (10 + a) / be (msk S) (min (nvv S - 1) 9) else 0) * (an (10 + a)) c S ^ 2 = ∑ x ∈ PS N, ↑(nvv x) * fw (10 + a) / be (msk x) (min (nvv x - 1) 9) * (an (10 + a)) c x ^ 2
    sg S _h; rw [mul_div_assoc]; congr 1; /-> S : Finset ℕ;  _h : S ∈ PS N  ⊢ … = ↑(nvv S) * (fw (10 + a) / be (msk S) (min (nvv S - 1) 9)) -/ simp [nvv, vt, ← sum_filter]
  have n2 := numb hN (fun K v p => kkm K p-ew p/al K (min v 9)-v*fw p/be K (min (v-1) 9)) c
  --> n2 : ∑ S ∈ PS N, ∑ a ∈ rg NV, (kkm (msk S) (10 + a) - ew (10 + a) / al (msk S) (min (nvv S) 9) - ↑(nvv S) * fw (10 + a) / be (msk S) (min (nvv S - 1) 9)) * (an (10 + a)) c S ^ 2 = ∑ S ∈ PS N, (∑ x ∈ S, if 10 ≤ x ∧ x < M2 then kkm (msk S) x - ew x / al (msk S) (min (nvv S - 1) 9) - ↑(nvv S - 1) * fw x / be (msk S) (min (nvv S - 1 - 1) 9) else 0) * c S ^ 2
  suffices ∑ S ∈ PS N, DD S*c S^2 = ∑ S ∈ PS N, dc (msk S) (min (nvv S) 9)*c S^2+∑ S ∈ PS N, ∑ a ∈ rg NV, (kkm (msk S) (10+a)-ew (10+a)/al (msk S) (min (nvv S) 9)-nvv S*fw (10+a)/be (msk S) (min (nvv S-1) 9))*an (10+a) c S^2 by
    --> this : ∑ S ∈ PS N, DD S * c S ^ 2 = ∑ S ∈ PS N, dc (msk S) (min (nvv S) 9) * c S ^ 2 + ∑ S ∈ PS N, ∑ a ∈ rg NV, (kkm (msk S) (10 + a) - ew (10 + a) / al (msk S) (min (nvv S) 9) - ↑(nvv S) * fw (10 + a) / be (msk S) (min (nvv S - 1) 9)) * (an (10 + a)) c S ^ 2
    simp only [this, e0, e1, f1, f2] at i4 ⊢
    --> i4 : … ≤ ∑ x ∈ PS N, ((QF 10 hs fun x_1 => (an x_1) c x) - al (msk x) (min (nvv x) 9) * ∑ a ∈ rg NV, tau a x ^ 2 / ew (10 + a) + ((S2 10 fun p q => a2 p q c x * sgm c p q x) - be (msk x) (min (nvv x) 9) * S2 NV fun a b => sgm c (10 + a) (10 + b) x ^ 2 / (fw (10 + a) + fw (10 + b))))
    --> ⊢ (long)
    simp only [S2, sub_mul, sum_sub_distrib, sum_add_distrib, ← mul_sum] at i1 i2 i3 i4 ⊢
    --> i1 : 0 ≤ ∑ x ∈ PS N, ∑ x_1 ∈ rg NV, ew (10 + x_1) / al (msk x) (min (nvv x) 9) * (an (10 + x_1)) c x ^ 2 + 2 * ∑ i ∈ PS N, ∑ i_1 ∈ rg NV, (an (10 + i_1)) c i * tau i_1 i + ∑ x ∈ PS N, al (msk x) (min (nvv x) 9) * ∑ i ∈ rg NV, tau i x ^ 2 / ew (10 + i)
    --> i2 : 0 ≤ ∑ x ∈ PS N, ∑ x_1 ∈ rg NV, ∑ x_2 ∈ rg x_1, (fw (10 + x_2) + fw (10 + x_1)) / be (msk x) (min (nvv x) 9) * a2 (10 + x_2) (10 + x_1) c x ^ 2 + 2 * ∑ i ∈ PS N, ∑ i_1 ∈ rg NV, ∑ i_2 ∈ rg i_1, a2 (10 + i_2) (10 + i_1) c i * sgm c (10 + i_2) (10 + i_1) i + ∑ x ∈ PS N, be (msk x) (min (nvv x) 9) * ∑ i ∈ rg NV, ∑ i_1 ∈ rg i, sgm c (10 + i_1) (10 + i) x ^ 2 / (fw (10 + i_1) + fw (10 + i))
    --> i3 : … ≤ (∑ x ∈ PS N, QF NV (fun a b => hs (10 + a) (10 + b)) fun a => (an (10 + a)) c x) + ∑ x ∈ PS N, ∑ i ∈ rg 10, ↑(bit i (msk x)) * QF NV … fun a => (an (10 + a)) c x
    --> i4 : … ≤ (∑ x ∈ PS N, QF 10 hs fun x_1 => (an x_1) c x) - ∑ x ∈ PS N, … + (∑ x ∈ PS N, ∑ x_1 ∈ rg 10, ∑ x_2 ∈ rg x_1, a2 x_2 x_1 c x * sgm c x_2 x_1 x - ∑ x ∈ PS N, be (msk x) (min (nvv x) 9) * ∑ x_1 ∈ rg NV, ∑ x_2 ∈ rg x_1, sgm c (10 + x_2) (10 + x_1) x ^ 2 / (fw (10 + x_2) + fw (10 + x_1)))
    --> ⊢ (long)
    linarith
  rw [n2, ← sum_add_distrib]; sg S _h; by_cases z : c S = 0; /-> S : Finset ℕ;  _h : S ∈ PS N;  z : c S = 0  ⊢ DD S * c S ^ 2 = … + (∑ x ∈ S, if 10 ≤ x ∧ x < M2 then kkm (msk S) x - ew x / al (msk S) (min (nvv S - 1) 9) - ↑(nvv S - 1) * fw x / be (msk S) (min (nvv S - 1 - 1) 9) else 0) * c S ^ 2 -/ simp [z]
  --> S : Finset ℕ;  _h : S ∈ PS N;  z : ¬c S = 0
  --> ⊢ DD S * c S ^ 2 = … + (∑ x ∈ S, if 10 ≤ x ∧ x < M2 then kkm (msk S) x - ew x / al (msk S) (min (nvv S - 1) 9) - ↑(nvv S - 1) * fw x / be (msk S) (min (nvv S - 1 - 1) 9) else 0) * c S ^ 2
  have : nvv S ≤ 9 := by rw [← hc S z, card_eq_sum_ones]; /-> ⊢ nvv S ≤ ∑ x ∈ S, 1 -/ exact sum_le_sum fun x _ => by unfold vt; /-> x : ℕ;  x✝ : x ∈ S  ⊢ (if 10 ≤ x ∧ x < M2 then 1 else 0) ≤ 1 -/ split_ifs <;> omega
  rw [← add_mul, DD]; iterate 3 rw [min_eq_left (by omega)]
  --> ⊢ (dc (msk S) (nvv S) + ∑ x ∈ S, kv (msk S) (nvv S) x) * c S ^ 2 = (dc (msk S) (nvv S) + ∑ x ∈ S, if 10 ≤ x ∧ x < M2 then kkm (msk S) x - ew x / al (msk S) (nvv S - 1) - ↑(nvv S - 1) * fw x / be (msk S) (nvv S - 1 - 1) else 0) * c S ^ 2
  congr 2; sg x m; rw [kv]; split_ifs with e; swap; /-> x : ℕ;  m : x ∈ S;  e : ¬(10 ≤ x ∧ x < M2)  ⊢ 0 = 0 -/ rfl
  --> x : ℕ;  m : x ∈ S;  e : 10 ≤ x ∧ x < M2
  --> ⊢ … - (↑(nvv S) - 1) * fw x / be (msk S) (nvv S - 2) = kkm (msk S) x - ew x / al (msk S) (nvv S - 1) - …
  have : 1 ≤ nvv S := (if_pos e).ge.trans (single_le_sum (f := vt) (by simp) m)
  simp [this, Nat.sub_sub]
end
noncomputable section
open MeasureTheory Finset
set_option maxHeartbeats 1000000
set_option maxRecDepth 10000
open Numerics
local notation "rg" => Finset.range
def i2 (A : Finset ℕ) (p q : ℕ) := insert p (insert q A)
lemma mi2 {A p q x} : x ∈ i2 A p q ↔ x = p ∨ x = q ∨ x ∈ A := by simp [i2]
lemma i2_c (A p q) : i2 A p q = i2 A q p := insert_comm _ _ _
def de (A : Finset ℕ) : FV := fun S => if S = A then 1 else 0
lemma ip_de {N A} (h : A ⊆ rg N) (c) : ip N c (de A) = c A := by simp [ip_ap, de, PS, h]
def Vv (n : ℕ) (A : Finset ℕ) (x : ℕ → ℕ → ℝ) : FV := ∑ q ∈ rg n, ∑ p ∈ rg q, x p q•de (i2 A p q)
lemma Vv_ap (n A x K) : Vv n A x K = S2 n fun p q => if K = i2 A p q then x p q else 0 := by simp [Vv, S2, de]
lemma ip_Vv {N n A} (h : n ≤ N) (k : A ⊆ rg n) (x d) : ip N d (Vv n A x) = S2 n fun p q => x p q*d (i2 A p q) := by
  simp only [Vv, map_sum, map_smul]; sg q a; sg p b; rw [ip_de]; rfl; unfold i2; /-> q : ℕ;  a : q ∈ rg n;  p : ℕ;  b : p ∈ rg q  ⊢ insert p (insert q A) ⊆ rg N -/ grind
structure Gd (n : ℕ) (A : Finset ℕ) (x : ℕ → ℕ → ℝ) : Prop where
  b : A ⊆ rg n
  c : A.card = 7
  s : ∀ p q, x p q = x q p
  z : ∀ p q, p ∈ A ∨ q ∈ A ∨ p = q → x p q = 0
lemma S2_one {n a} {f : ℕ → ℕ → ℝ} (h : a < n) (s : ∀ p q, f p q = f q p) (z : f a a = 0) (k : ∀ p q, p ≠ a → q ≠ a → f p q = 0) : S2 n f = ∑ q ∈ rg n, f a q := by
  have := S2_sym n (fun p q => if p = a then f p q else 0) (by simpa)
  --> this : (∑ p ∈ rg n, ∑ q ∈ rg n, if p = a then f p q else 0) = S2 n fun p q => (if p = a then f p q else 0) + if q = a then f q p else 0
  refine ((S2_cg fun p q _ _ => ?_).trans this.symm).trans (by simp [h]); /-> p q : ℕ;  x✝¹ : p < q;  x✝ : q < n  ⊢ f p q = (if p = a then f p q else 0) + if q = a then f q p else 0 -/ grind
lemma S2_two {n a b} {f : ℕ → ℕ → ℝ} (h : a < n) (l : b < n) (e : a ≠ b) (s : ∀ p q, f p q = f q p) (k : ∀ p q, f p q ≠ 0 → (p = a ∨ q = a) ∧ (p = b ∨ q = b)) : S2 n f = f a b := by
  rw [S2_one h s (by grind) (by grind)]; /-> ⊢ ∑ q ∈ rg n, f a q = f a b -/ exact sum_eq_single_of_mem b (rm' l) (by grind)
lemma S2_z {n f} (h : ∀ p q, f p q = 0) : S2 n f = 0 := by simp [S2, h]
lemma Vv_z {n A x K} (h : ¬A ⊆ K) : Vv n A x K = 0 := by rw [Vv_ap]; /-> ⊢ (S2 n fun p q => if K = i2 A p q then x p q else 0) = 0 -/ exact S2_z fun p q => if_neg (by unfold i2; /-> p q : ℕ  ⊢ ¬K = insert p (insert q A) -/ grind)
lemma Vv_e {n A x p q} (g : Gd n A x) (a : p < n) (b : q < n) : Vv n A x (i2 A p q) = x p q := by
  rw [Vv_ap]; by_cases h : p ∈ A ∨ q ∈ A ∨ p = q
  --> h : p ∈ A ∨ q ∈ A ∨ p = q
  --> ⊢ (S2 n fun p_1 q_1 => if i2 A p q = i2 A p_1 q_1 then x p_1 q_1 else 0) = x p q
  · rw [g.z p q h]; refine S2_z fun r s => ite_eq_right_iff.2 fun e => g.z _ _ ?_
    --> r s : ℕ;  e : i2 A p q = i2 A r s  ⊢ r ∈ A ∨ s ∈ A ∨ r = s
    simp only [Finset.ext_iff, mi2] at e; have := e r; have := e s; /-> e : ∀ (a : ℕ), a = p ∨ a = q ∨ a ∈ A ↔ a = r ∨ a = s ∨ a ∈ A;  this✝ : r = p ∨ r = q ∨ r ∈ A ↔ r = r ∨ r = s ∨ r ∈ A;  this : s = p ∨ s = q ∨ s ∈ A ↔ s = r ∨ s = s ∨ s ∈ A -/ grind
  --> h : ¬(p ∈ A ∨ q ∈ A ∨ p = q)
  --> ⊢ (S2 n fun p_1 q_1 => if i2 A p q = i2 A p_1 q_1 then x p_1 q_1 else 0) = x p q
  rw [S2_two a b (by tauto) (fun r s => by rw [i2_c A r, g.s]), if_pos rfl]
  --> ⊢ ∀ (p_1 q_1 : ℕ), (if i2 A p q = i2 A p_1 q_1 then x p_1 q_1 else 0) ≠ 0 → (p_1 = p ∨ q_1 = p) ∧ (p_1 = q ∨ q_1 = q)
  intro r s e; have e := (ite_ne_right_iff.1 e).1
  --> r s : ℕ;  e✝ : (if i2 A p q = i2 A r s then x r s else 0) ≠ 0;  e : i2 A p q = i2 A r s
  --> ⊢ (r = p ∨ s = p) ∧ (r = q ∨ s = q)
  simp only [Finset.ext_iff, mi2] at e; have := e p; have := e q; /-> e : ∀ (a : ℕ), a = p ∨ a = q ∨ a ∈ A ↔ a = r ∨ a = s ∨ a ∈ A;  this✝ : p = p ∨ p = q ∨ p ∈ A ↔ p = r ∨ p = s ∨ p ∈ A;  this : q = p ∨ q = q ∨ q ∈ A ↔ q = r ∨ q = s ∨ q ∈ A -/ grind
def Dt (I : ℕ) := (rg 9).image (orb I)
def Ok (n I : ℕ) := ∀ j < 9, orb I j < n ∧ ∀ i < j, orb I i < orb I j
def Aa (I r s : ℕ) := (Dt I).filter fun x => x ≠ r ∧ x ≠ s
def Pr (I r s : ℕ) := r ∈ Dt I ∧ s ∈ Dt I ∧ r < s
lemma mDt {I x} : x ∈ Dt I ↔ ∃ i < 9, orb I i = x := by simp [Dt]
lemma mAa {I r s x} : x ∈ Aa I r s ↔ x ∈ Dt I ∧ x ≠ r ∧ x ≠ s := by simp [Aa]
lemma mem_z {I p} : Numerics.mem I p = 0 ↔ p ∉ Dt I := by simp [Numerics.mem, mem1, mem2, mem0, mDt]
attribute [irreducible] Dt
lemma mA_z {I r s p} : mA I r s p = 0 ↔ p ∉ Aa I r s := by simp [mA, mem_z, mAa]; /-> ⊢ ¬p = r → ¬p = s → p ∉ Dt I ↔ p ∈ Dt I → ¬p = r → p = s -/ grind
attribute [irreducible] Aa
lemma Pr.i2 {I r s} (h : Pr I r s) : Dt I = i2 (Aa I r s) r s := by ext; simp only [mi2, mAa]; unfold Pr at h; /-> h : r ∈ Dt I ∧ s ∈ Dt I ∧ r < s  ⊢ a✝ ∈ Dt I ↔ a✝ = r ∨ a✝ = s ∨ a✝ ∈ Dt I ∧ a✝ ≠ r ∧ a✝ ≠ s -/ grind
lemma sum_i2 {α} [AddCommMonoid α] {A p q} (h : ¬(p ∈ A ∨ q ∈ A ∨ p = q)) (f : ℕ → α) : ∑ x ∈ i2 A p q, f x = f p+(f q+∑ x ∈ A, f x) := by
  rw [i2, sum_insert (by grind), sum_insert (by tauto)]
section
variable {n I J r s a b : ℕ} (h : Ok n I)
include h
lemma Ok.lt {i j} (a : i < 9) (b : j < 9) : orb I i < orb I j ↔ i < j := by have := (h i a).2 j; have := (h j b).2 i; /-> this✝ : j < i → orb I j < orb I i;  this : i < j → orb I i < orb I j -/ grind
lemma Ok.sum {α} [AddCommMonoid α] (f : ℕ → α) : ∑ x ∈ Dt I, f x = ∑ i ∈ rg 9, f (orb I i) :=
  by rw [Dt]; /-> ⊢ ∑ x ∈ image (orb I) (rg 9), f x = ∑ i ∈ rg 9, f (orb I i) -/ exact sum_image fun i a j b e => by have := h.lt (mr a) (mr b); have := h.lt (mr b) (mr a); /-> i : ℕ;  a : i ∈ ↑(rg 9);  j : ℕ;  b : j ∈ ↑(rg 9);  e : orb I i = orb I j;  this✝ : orb I i < orb I j ↔ i < j;  this : orb I j < orb I i ↔ j < i  ⊢ i = j -/ omega
lemma Ok.sub : Dt I ⊆ rg n := fun x m => by obtain ⟨i, a, rfl⟩ := mDt.1 m; /-> i : ℕ;  a : i < 9;  m : orb I i ∈ Dt I  ⊢ orb I i ∈ rg n -/ exact rm' (h i a).1
lemma Ok.card : (Dt I).card = 9 := by rw [card_eq_sum_ones, h.sum]; /-> ⊢ ∑ i ∈ rg 9, 1 = 9 -/ rfl
lemma Ok.pr {i j} (b : j ∈ rg 9) (a : i ∈ rg j) : Pr I (orb I i) (orb I j) := ⟨mDt.2 ⟨i, (mr a).trans (mr b), rfl⟩, mDt.2 ⟨j, mr b, rfl⟩, (h j (mr b)).2 i (mr a)⟩
lemma Ok.sA (p : Pr I r s) (f : ℕ → ℕ) : ∑ i ∈ rg 9, f (orb I i)-f r-f s = ∑ x ∈ Aa I r s, f x := by
  rw [← h.sum, p.i2, sum_i2 (by simp [mAa, p.2.2.ne])]; /-> ⊢ f r + (f s + ∑ x ∈ Aa I r s, f x) - f r - f s = ∑ x ∈ Aa I r s, f x -/ omega
lemma Ok.xx (k : Pr I r s) (u e p q) : xx u e I r s p q = z2 (Aa I r s) r s*z2 (Aa I r s) p q*wa u e r s p q := by
  have c (p) : cbA I r s p = cb (Aa I r s) p := h.sA k fun x => if x < p then 1 else 0
  rw [z2, if_neg (by simp [mAa, k.2.2.ne]), if_neg k.2.2.not_gt]; simp only [Numerics.xx, ne_eq, mA_z, not_not, c, z2]
  --> ⊢ (if p ∈ Aa I r s ∨ q ∈ Aa I r s ∨ p = q then 0 else if (cb (Aa I r s) r + cb (Aa I r s) s + cb (Aa I r s) p + cb (Aa I r s) q + if q < p then 1 else 0) % 2 = 0 then wa u e r s p q else -wa u e r s p q) = ((-1) ^ (cb (Aa I r s) r + cb (Aa I r s) s + 0) * if p ∈ Aa I r s ∨ q ∈ Aa I r s ∨ p = q then 0 else (-1) ^ (cb (Aa I r s) p + cb (Aa I r s) q + if q < p then 1 else 0)) * wa u e r s p q
  by_cases x : p ∈ Aa I r s ∨ q ∈ Aa I r s ∨ p = q <;> simp only [x, if_true, if_false]; /-> x : p ∈ Aa I r s ∨ q ∈ Aa I r s ∨ p = q  ⊢ 0 = (-1) ^ (cb (Aa I r s) r + cb (Aa I r s) s + 0) * 0 * wa u e r s p q -/ simp
  --> x : ¬(p ∈ Aa I r s ∨ q ∈ Aa I r s ∨ p = q)
  --> ⊢ (if … then wa u e r s p q else -wa u e r s p q) = … * … * wa u e r s p q
  rw [← pow_add, ← sgn_e, sgn]; /-> ⊢ … = (if (cb (Aa I r s) r + cb (Aa I r s) s + 0 + …) % 2 = 0 then 1 else -1) * wa u e r s p q -/ simp [add_assoc]
lemma Ok.gd (k : Pr I r s) (u e) : Gd n (Aa I r s) (Numerics.xx u e I r s) :=
  ⟨fun x m => h.sub (mAa.1 m).1, by rw [card_eq_sum_ones, ← h.sA k]; rfl, fun p q => by simp only [h.xx k, z2_c _ p q, wa]; ring, fun p q x => by simp [h.xx k, z2, x]⟩
lemma Ok.dsum (f : ℕ → ℕ) (J a b) : ∑ x ∈ Aa I r s \ Aa J a b, f x = ∑ i ∈ rg 9, if orb I i ≠ r ∧ orb I i ≠ s ∧ mA J a b (orb I i) = 0 then f (orb I i) else 0 := by
  rw [sdiff_eq_filter, Aa.eq_1 I, filter_filter, sum_filter, h.sum]; /-> ⊢ (∑ i ∈ rg 9, if (orb I i ≠ r ∧ orb I i ≠ s) ∧ orb I i ∉ Aa J a b then f (orb I i) else 0) = … -/ simp only [mA_z, and_assoc]
lemma Ok.dC : dC I r s J a b = (Aa I r s \ Aa J a b).card := by rw [card_eq_sum_ones, h.dsum]; /-> ⊢ Numerics.dC I r s J a b = ∑ i ∈ rg 9, if orb I i ≠ r ∧ orb I i ≠ s ∧ mA J a b (orb I i) = 0 then 1 else 0 -/ rfl
lemma Ok.dS (t) : dS I r s J a b t = ∑ x ∈ Aa I r s \ Aa J a b, if t ≤ 2*x then x else 0 := by simp only [h.dsum, Numerics.dS, ite_and]
lemma Ok.two (c : (Aa I r s \ Aa J a b).card = 2) : ∃ p q, p < q ∧ q < n ∧ Aa I r s \ Aa J a b = {p, q} ∧ Numerics.dS I r s J a b 0 = p+q ∧ Numerics.dS I r s J a b (p+q) = q := by
  obtain ⟨p, q, l, e⟩ : ∃ p q, p < q ∧ Aa I r s \ Aa J a b = {p, q} := by
    obtain ⟨p, q, l, e⟩ := card_eq_two.1 c
    --> p q : ℕ;  l : p ≠ q;  e : Aa I r s \ Aa J a b = {p, q}
    rcases l.lt_or_gt with l | l; exact ⟨p, q, l, e⟩; /-> l : q < p -/ exact ⟨q, p, l, e.trans (pair_comm _ _)⟩
  refine ⟨p, q, l, mr (h.sub (mAa.1 (mem_sdiff.1 (e.ge (by simp))).1).1), e, ?_, ?_⟩ <;> rw [h.dS, e, sum_pair l.ne] <;> split_ifs <;> omega
lemma Ok.dif : dif I J = (Dt I \ Dt J).card := by rw [sdiff_eq_filter, card_filter, h.sum]; /-> ⊢ Numerics.dif I J = ∑ i ∈ rg 9, if orb I i ∉ Dt J then 1 else 0 -/ simp only [Numerics.dif, mem_z]
end
def rv (u k I : ℕ) : FV := ∑ j ∈ rg 9, ∑ i ∈ rg j, Vv (2*no u) (Aa I (orb I i) (orb I j)) (xx u k I (orb I i) (orb I j))
lemma H2_de {u I N} (h : Ok (2*no u) I) (l : 2*no u ≤ N) (k d) : H2 N (2*no u) (wa u k) d (de (Dt I)) = ip N d (rv u k I) := by
  trans ∑ s ∈ Dt I, ∑ r ∈ Dt I, if r < s then ip N d (Vv (2*no u) (Aa I r s) (xx u k I r s)) else 0
  --> ⊢ … = ∑ s ∈ Dt I, ∑ r ∈ Dt I, if r < s then ((ip N) d) (Vv (2 * no u) (Aa I r s) (xx u k I r s)) else 0
  · conv_rhs => rw [← inter_eq_right.2 h.sub]; simp only [← sum_ite_mem, ite_sum_zero]
    --> ⊢ … = ∑ x ∈ rg (2 * no u), ∑ x_1 ∈ rg (2 * no u), if x ∈ Dt I then if x_1 ∈ Dt I then if x_1 < x then ((ip N) d) (Vv (2 * no u) (Aa I x_1 x) (xx u k I x_1 x)) else 0 else 0 else 0
    rw [H2, S2_e]; sg s _h; sg r _h; by_cases c : r < s; swap; /-> s : ℕ;  _h✝ : s ∈ rg (2 * no u);  r : ℕ;  _h : r ∈ rg (2 * no u);  c : ¬r < s  ⊢ (if r < s then S2 (2 * no u) fun p q => wa u k r s p q * ((ip N) (a2 p q d)) (a2 r s (de (Dt I))) else 0) = if s ∈ Dt I then if r ∈ Dt I then if r < s then ((ip N) d) (Vv (2 * no u) (Aa I r s) (xx u k I r s)) else 0 else 0 else 0 -/ simp [c]
    --> s : ℕ;  _h✝ : s ∈ rg (2 * no u);  r : ℕ;  _h : r ∈ rg (2 * no u);  c : r < s
    --> ⊢ (if r < s then S2 (2 * no u) fun p q => wa u k r s p q * ((ip N) (a2 p q d)) (a2 r s (de (Dt I))) else 0) = if s ∈ Dt I then if r ∈ Dt I then if r < s then ((ip N) d) (Vv (2 * no u) (Aa I r s) (xx u k I r s)) else 0 else 0 else 0
    by_cases m : r ∈ Dt I ∧ s ∈ Dt I
    --> m : r ∈ Dt I ∧ s ∈ Dt I
    · have p : Pr I r s := ⟨m.1, m.2, c⟩
      have : a2 r s (de (Dt I)) = z2 (Aa I r s) r s•de (Aa I r s) := by
        ext A; rw [a2_ap, ← i2]; by_cases e : A = Aa I r s; /-> A : Finset ℕ;  e : A = Aa I r s  ⊢ z2 A r s * de (Dt I) (i2 A r s) = (z2 (Aa I r s) r s • de (Aa I r s)) A -/ simp [e, de, ← p.i2]
        --> A : Finset ℕ;  e : ¬A = Aa I r s
        --> ⊢ z2 A r s * de (Dt I) (i2 A r s) = (z2 (Aa I r s) r s • de (Aa I r s)) A
        simp [de, e]; intro x; by_contra z; have := z2_z z; apply e; ext; simp only [mAa, ← x, mi2]; /-> x : i2 A r s = Dt I;  z : ¬z2 A r s = 0;  this : r ∉ A ∧ s ∉ A ∧ r ≠ s  ⊢ a✝ ∈ A ↔ (a✝ = r ∨ a✝ = s ∨ a✝ ∈ A) ∧ a✝ ≠ r ∧ a✝ ≠ s -/ grind
      simp only [c, m, if_true, ip_Vv l (h.gd p u k).b, this, map_smul, ip_de ((h.gd p u k).b.trans (range_mono l)), a2_ap, h.xx p, S2, i2, smul_eq_mul]; /-> ⊢ ∑ x ∈ rg (2 * no u), ∑ x_1 ∈ rg x, wa u k r s x_1 x * (z2 (Aa I r s) r s * (z2 (Aa I r s) x_1 x * d (insert x_1 (insert x (Aa I r s))))) = ∑ x ∈ rg (2 * no u), ∑ p ∈ rg x, z2 (Aa I r s) r s * z2 (Aa I r s) p x * wa u k r s p x * d (insert p (insert x (Aa I r s))) -/ sr
    --> m : ¬(r ∈ Dt I ∧ s ∈ Dt I)
    · have : a2 r s (de (Dt I)) = 0 := by ext A; rw [a2_ap, de, if_neg (fun e => m (by simp [← e]))]; /-> A : Finset ℕ  ⊢ z2 A r s * 0 = 0 A -/ simp
      simp [this, S2]; /-> ⊢ s ∈ Dt I → r ∈ Dt I → r < s → 0 = ((ip N) d) (Vv (2 * no u) (Aa I r s) (xx u k I r s)) -/ grind
  --> ⊢ (∑ s ∈ Dt I, ∑ r ∈ Dt I, if r < s then ((ip N) d) (Vv (2 * no u) (Aa I r s) (xx u k I r s)) else 0) = ((ip N) d) (rv u k I)
  simp only [h.sum, rv, map_sum]; sg j b; rw [← sum_lt (mr b).le]; sg i a; /-> j : ℕ;  b : j ∈ rg 9;  i : ℕ;  a : i ∈ rg 9  ⊢ (if orb I i < orb I j then ((ip N) d) (Vv (2 * no u) (Aa I (orb I i) (orb I j)) (xx u k I (orb I i) (orb I j))) else 0) = if i < j then ((ip N) d) (Vv (2 * no u) (Aa I (orb I i) (orb I j)) (xx u k I (orb I i) (orb I j))) else 0 -/ simp only [h.lt (mr a) (mr b)]
lemma Hel_eq {u I J} (h : Ok (2*no u) I) (g : Ok (2*no u) J) (k) : Hel u k J I = rv u k I (Dt J) := by
  have E : Aa J (2*no u) (2*no u) = Dt J := by rw [Aa]; /-> ⊢ {x ∈ Dt J | x ≠ 2 * no u ∧ x ≠ 2 * no u} = Dt J -/ exact filter_true_of_mem fun x m => by have := mr (g.sub m); /-> x : ℕ;  m : x ∈ Dt J;  this : x < 2 * no u  ⊢ x ≠ 2 * no u ∧ x ≠ 2 * no u -/ omega
  simp only [Hel, rv, Finset.sum_apply]; rw [← ite_not, ite_sum_zero]; sg j b; rw [ite_sum_zero]; sg i a
  --> j : ℕ;  b : j ∈ rg 9;  i : ℕ;  a : i ∈ rg j
  --> ⊢ (if ¬2 < dif I J then if dC I (orb I i) (orb I j) J (2 * no u) (2 * no u) = 0 then x2 u k I (orb I i) (orb I j) J (2 * no u) (2 * no u) else 0 else 0) = Vv (2 * no u) (Aa I (orb I i) (orb I j)) (xx u k I (orb I i) (orb I j)) (Dt J)
  have G := h.gd (h.pr b a) u k; generalize orb I i = r, orb I j = s at *
  --> r s : ℕ;  G : Gd (2 * no u) (Aa I r s) (xx u k I r s)
  --> ⊢ (if ¬2 < dif I J then if dC I r s J (2 * no u) (2 * no u) = 0 then x2 u k I r s J (2 * no u) (2 * no u) else 0 else 0) = Vv (2 * no u) (Aa I r s) (xx u k I r s) (Dt J)
  simp only [h.dC, E, card_eq_zero, sdiff_eq_empty_iff_subset]
  --> ⊢ (if ¬2 < dif I J then if Aa I r s ⊆ Dt J then … else 0 else 0) = …
  by_cases c : Aa I r s ⊆ Dt J; swap; /-> c : ¬Aa I r s ⊆ Dt J -/ simp [c, Vv_z c]
  --> c : Aa I r s ⊆ Dt J
  have : (Dt I \ Dt J).card ≤ 2 := le_trans (card_le_card (t := {r, s}) fun x => by have := @c x; rw [mAa] at this; grind) card_le_two
  rw [if_pos (by rw [h.dif]; omega), if_pos c]
  --> ⊢ x2 u k I r s J (2 * no u) (2 * no u) = Vv (2 * no u) (Aa I r s) (xx u k I r s) (Dt J)
  obtain ⟨p, q, l, m, e, x, y⟩ := g.two (by rw [E, card_sdiff_of_subset c, g.card, G.c] : (Aa J (2*no u) (2*no u) \ Aa I r s).card = 2)
  --> p q : ℕ;  l : p < q;  m : q < 2 * no u;  e : Aa J (2 * no u) (2 * no u) \ Aa I r s = {p, q}
  --> x : dS J (2 * no u) (2 * no u) I r s 0 = p + q;  y : dS J (2 * no u) (2 * no u) I r s (p + q) = q
  simp only [x2, x, y, Nat.add_sub_cancel]; rw [← Vv_e G (by omega) m]; congr 1
  --> ⊢ i2 (Aa I r s) p q = Dt J
  rw [← sdiff_union_of_subset c, ← E, e]; /-> ⊢ i2 (Aa I r s) p q = {p, q} ∪ Aa I r s -/ simp [i2]
def lws (w : ℕ) (S : Finset ℕ) := ∑ x ∈ S, lw w (x/2)
def omg (w : ℕ) (S : Finset ℕ) : ℝ := if w = 2 then 1 else if lws w S ≤ 16 then 0 else 1/max (DD S-EE w) 0.01
lemma og_eq {n I r s w} (h : Ok n I) (k : Pr I r s) (hw : w < 3) (u e p q z) : og w I r s p q (xx u e I r s p q*z) = xx u e I r s p q*(omg w (i2 (Aa I r s) p q)*z) := by
  simp only [og, ne_eq, mA_z, not_not]
  --> ⊢ (if p ∈ Aa I r s ∨ q ∈ Aa I r s ∨ p = q then 0 else if w = 2 then xx u e I r s p q * z else if aK w I r s p q ≤ 16 then 0 else xx u e I r s p q * z / og1 w (aK 2 I r s p q) (aK 3 I r s p q) I r s p q) = …
  by_cases x : p ∈ Aa I r s ∨ q ∈ Aa I r s ∨ p = q; /-> x : p ∈ Aa I r s ∨ q ∈ Aa I r s ∨ p = q -/ simp [x, (h.gd k u e).z p q x]
  --> x : ¬(p ∈ Aa I r s ∨ q ∈ Aa I r s ∨ p = q)
  have A (f) : aK f I r s p q = ∑ x ∈ i2 (Aa I r s) p q, af f x := by rw [aK, aI, h.sA k, sum_i2 x]; /-> ⊢ ∑ x ∈ Aa I r s, af f x + af f p + af f q = af f p + (af f q + ∑ x ∈ Aa I r s, af f x) -/ ring
  by_cases c : w = 2; /-> c : w = 2 -/ simp [x, c, omg]
  --> c : ¬w = 2
  have B : aK w I r s p q = lws w (i2 (Aa I r s) p q) := by rw [A]; sg x _h; /-> x : ℕ;  _h : x ∈ i2 (Aa I r s) p q  ⊢ af w x = lw w (x / 2) -/ exact if_pos (by omega)
  have C (K v) : og1 w K v I r s p q = max (dc K v+∑ x ∈ i2 (Aa I r s) p q, kv K v x-EE w) 0.01 := by
    rw [og1, sum_i2 x, Aa, sum_filter, h.sum]; by_cases l : orb I 7 < 10; swap; /-> l : ¬orb I 7 < 10  ⊢ max (dc K v + (kv K v p + (kv K v q + if orb I 7 < 10 then if orb I 8 ≠ r ∧ orb I 8 ≠ s then kv K v (orb I 8) else 0 else ∑ i ∈ rg 9, if orb I i ≠ r ∧ orb I i ≠ s then kv K v (orb I i) else 0)) - EE w) 1e-2 = max (dc K v + (kv K v p + (kv K v q + ∑ i ∈ rg 9, if orb I i ≠ r ∧ orb I i ≠ s then kv K v (orb I i) else 0)) - EE w) 1e-2 -/ rw [if_neg l]
    --> l : orb I 7 < 10
    --> ⊢ max (dc K v + (kv K v p + (kv K v q + if orb I 7 < 10 then if orb I 8 ≠ r ∧ orb I 8 ≠ s then kv K v (orb I 8) else 0 else ∑ i ∈ rg 9, if orb I i ≠ r ∧ orb I i ≠ s then kv K v (orb I i) else 0)) - EE w) 1e-2 = max (dc K v + (kv K v p + (kv K v q + ∑ i ∈ rg 9, if orb I i ≠ r ∧ orb I i ≠ s then kv K v (orb I i) else 0)) - EE w) 1e-2
    rw [if_pos l, sum_range_succ, sum_eq_zero, zero_add]; intro i m; have := mr m; have := h.lt (i := 7) (j := i) (by omega) (by omega)
    --> i : ℕ;  m : i ∈ rg 8;  this✝ : i < 8;  this : orb I 7 < orb I i ↔ 7 < i
    --> ⊢ (if orb I i ≠ r ∧ orb I i ≠ s then kv K v (orb I i) else 0) = 0
    rw [show kv K v (orb I i) = 0 from if_neg (by omega), ite_self]
  rw [if_neg x, if_neg c, B, C, show aK 2 I r s p q = msk (i2 (Aa I r s) p q) from A 2, show aK 3 I r s p q = nvv (i2 (Aa I r s) p q) from A 3, omg, if_neg c, DD]; split_ifs <;> ring
def Ky (u k r s : ℕ) := r < NU ∧ s < NU ∧ kp (3*u+k) r s ≠ 0
lemma bad_ok {u k I} (h : bad u k I = 0) : Ok (2*no u) I ∧ ∀ j ∈ rg 9, ∀ i ∈ rg j, Ky u k (orb I i) (orb I j) := by
  simp only [bad, sum_eq_zero_iff, Nat.add_eq_zero_iff, ite_eq_left_iff, one_ne_zero, imp_false, not_not, mem_range] at h
  --> h : ∀ i < 9, (orb I i < 2 * no u ∧ orb I i < NU) ∧ ∀ i_1 < i, orb I i_1 < orb I i ∧ kp (3 * u + k) (orb I i_1) (orb I i) ≠ 0
  exact ⟨fun j a => ⟨(h j a).1.1, fun i b => ((h j a).2 i b).1⟩, fun j a i b => by have := (h j (mr a)).1; have := (h j (mr a)).2 i (mr b); unfold Ky; /-> j : ℕ;  a : j ∈ rg 9;  i : ℕ;  b : i ∈ rg j;  this✝ : orb I j < 2 * no u ∧ orb I j < NU;  this : orb I i < orb I j ∧ kp (3 * u + k) (orb I i) (orb I j) ≠ 0  ⊢ orb I i < NU ∧ orb I j < NU ∧ kp (3 * u + k) (orb I i) (orb I j) ≠ 0 -/ omega⟩
variable (F : Facts) {u k w I J r s a b : ℕ} (hu : u < 3) (hk : k < 3) (hw : w < 3)
include F hu hk hw
lemma TT_eq (h : Ok (2*no u) I) (g : Ok (2*no u) J) (P : Pr I r s) (Q : Pr J a b) (X : Ky u k r s) (Y : Ky u k a b) :
    TT u k w I r s J a b = S2 (2*no u) fun p q => xx u k I r s p q*(omg w (i2 (Aa I r s) p q)*Vv (2*no u) (Aa J a b) (xx u k J a b) (i2 (Aa I r s) p q)) := by
  have R {p o} (n) (x : p < 2*no u) (y : o < 2*no u) : row u k w I r s J a b p o n = ∑ q ∈ rg (2*no u), if q < n then xx u k I r s p q*(omg w (i2 (Aa I r s) p q)*xx u k J a b o q) else 0 := by
    have K := (A_key F u hu k hk r X.1 s X.2.1).resolve_left X.2.2 p x
    --> K : kok (key (kp (3 * u + k) r s) p) (2 * no u) = 1 ∧ ∀ q < 2 * no u, mult (key (kp (3 * u + k) r s) p) q = 1 ∨ wa u k r s p q = 0
    have L := (A_key F u hu k hk a Y.1 b Y.2.1).resolve_left Y.2.2 o y
    --> L : kok (key (kp (3 * u + k) a b) o) (2 * no u) = 1 ∧ ∀ q < 2 * no u, mult (key (kp (3 * u + k) a b) o) q = 1 ∨ wa u k a b o q = 0
    refine (sparse F K.1 (fun q => if q < n ∧ mult (key (kp (3*u+k) a b) o) q = 1 then t1 u k w I r s J a b p o q else 0) fun q l => (K.2 q l).imp_right fun e => ?_).trans ?_ <;> simp only [t1, og_eq h P hw]
    --> q : ℕ;  l : q < 2 * no u;  e : wa u k r s p q = 0
    --> ⊢ (if q < n ∧ mult (key (kp (3 * u + k) a b) o) q = 1 then … else 0) = 0
    · simp [h.xx P, e]
    --> ⊢ (∑ x ∈ rg (2 * no u), if x < n ∧ mult (key (kp (3 * u + k) a b) o) x = 1 then xx u k I r s p x * (omg w (i2 (Aa I r s) p x) * xx u k J a b o x) else 0) = …
    · sg q l; /-> q : ℕ;  l : q ∈ rg (2 * no u)  ⊢ (if q < n ∧ mult (key (kp (3 * u + k) a b) o) q = 1 then … else 0) = if q < n then xx u k I r s p q * (omg w (i2 (Aa I r s) p q) * xx u k J a b o q) else 0 -/ rcases L.2 q (mr l) with e | e <;> simp [e, g.xx Q]
  have GA := h.gd P u k; have GB := g.gd Q u k
  --> GA : Gd (2 * no u) (Aa I r s) (xx u k I r s);  GB : Gd (2 * no u) (Aa J a b) (xx u k J a b)
  have cc := card_sdiff_comm (GA.c.trans GB.c.symm)
  --> cc : #(Aa I r s \ Aa J a b) = #(Aa J a b \ Aa I r s)
  have sy (p q) : xx u k I r s p q*(omg w (i2 (Aa I r s) p q)*Vv (2*no u) (Aa J a b) (xx u k J a b) (i2 (Aa I r s) p q)) = xx u k I r s q p*(omg w (i2 (Aa I r s) q p)*Vv (2*no u) (Aa J a b) (xx u k J a b) (i2 (Aa I r s) q p)) := by rw [GA.s, i2_c]
  have nz (p q) (z : xx u k I r s p q*(omg w (i2 (Aa I r s) p q)*Vv (2*no u) (Aa J a b) (xx u k J a b) (i2 (Aa I r s) p q)) ≠ 0) : Aa J a b \ Aa I r s ⊆ {p, q} := by
    have := not_not.1 (_root_.mt Vv_z (right_ne_zero_of_mul (right_ne_zero_of_mul z)))
    --> this : Aa J a b ⊆ i2 (Aa I r s) p q
    intro x; have := @this x; simp [mi2] at this ⊢; /-> x : ℕ;  this : x ∈ Aa J a b → x = p ∨ x = q ∨ x ∈ Aa I r s  ⊢ x ∈ Aa J a b → x ∉ Aa I r s → x = p ∨ x = q -/ tauto
  simp only [TT, g.dC]; split_ifs with c c c
  --> c : #(Aa J a b \ Aa I r s) = 0  ⊢ ∑ p ∈ rg (2 * no u), row u k w I r s J a b p p p = …
  · have e := eq_of_subset_of_card_le (sdiff_eq_empty_iff_subset.1 (card_eq_zero.1 c)) (by rw [GA.c, GB.c])
    --> e : Aa J a b = Aa I r s
    sg q x; rw [R _ (mr x) (mr x), sum_lt (mr x).le]; sg p y; dsimp only; /-> q : ℕ;  x : q ∈ rg (2 * no u);  p : ℕ;  y : p ∈ rg q  ⊢ xx u k I r s q p * (omg w (i2 (Aa I r s) q p) * xx u k J a b q p) = … -/ rw [sy, ← e, Vv_e GB (mr x) ((mr y).trans (mr x))]
  --> c✝ : ¬#(Aa J a b \ Aa I r s) = 0;  c : #(Aa J a b \ Aa I r s) = 1
  --> ⊢ row u k w I r s J a b (dS J a b I r s 0) (dS I r s J a b 0) (2 * no u) = …
  · obtain ⟨p, e⟩ := card_eq_one.1 c; obtain ⟨o, f⟩ := card_eq_one.1 (cc.trans c)
    --> p : ℕ;  e : Aa J a b \ Aa I r s = {p};  o : ℕ;  f : Aa I r s \ Aa J a b = {o}
    have x := mr (GB.b (mem_sdiff.1 (e.ge (mem_singleton_self _))).1); have y := mr (GA.b (mem_sdiff.1 (f.ge (mem_singleton_self _))).1)
    --> x : p < 2 * no u;  y : o < 2 * no u
    simp only [h.dS, g.dS, e, f, sum_singleton, zero_le, if_true]; rw [R _ x y, S2_one x sy (by simp [GA.z])]
    --> ⊢ (∑ q ∈ rg (2 * no u), if q < 2 * no u then xx u k I r s p q * (omg w (i2 (Aa I r s) p q) * xx u k J a b o q) else 0) = ∑ q ∈ rg (2 * no u), …
    · sg q m; rw [if_pos (mr m), ← Vv_e GB y (mr m)]; congr 3; ext z; have := Finset.ext_iff.1 e z; have v := Finset.ext_iff.1 f z
      --> q : ℕ;  m : q ∈ rg (2 * no u);  z : ℕ;  this : z ∈ Aa J a b \ Aa I r s ↔ z ∈ {p}
      --> v : z ∈ Aa I r s \ Aa J a b ↔ z ∈ {o}  ⊢ z ∈ i2 (Aa J a b) o q ↔ z ∈ i2 (Aa I r s) p q
      simp only [mi2, mem_sdiff, mem_singleton] at this v ⊢; clear * - this v; /-> this : z ∈ Aa J a b ∧ z ∉ Aa I r s ↔ z = p;  v : z ∈ Aa I r s ∧ z ∉ Aa J a b ↔ z = o  ⊢ z = o ∨ z = q ∨ z ∈ Aa J a b ↔ z = p ∨ z = q ∨ z ∈ Aa I r s -/ grind
    --> ⊢ ∀ (p_1 q : ℕ), p_1 ≠ p → q ≠ p → xx u k I r s p_1 q * (omg w (i2 (Aa I r s) p_1 q) * Vv (2 * no u) (Aa J a b) (xx u k J a b) (i2 (Aa I r s) p_1 q)) = 0
    · intro p' q x y; by_contra z; have := nz _ _ z; simp [e] at this; /-> p' q : ℕ;  x : p' ≠ p;  y : q ≠ p;  z : ¬xx u k I r s p' q * (omg w (i2 (Aa I r s) p' q) * Vv (2 * no u) (Aa J a b) (xx u k J a b) (i2 (Aa I r s) p' q)) = 0;  this : p = p' ∨ p = q  ⊢ False -/ omega
  --> c✝¹ : ¬#(Aa J a b \ Aa I r s) = 0;  c✝ : ¬#(Aa J a b \ Aa I r s) = 1;  c : #(Aa J a b \ Aa I r s) = 2
  --> ⊢ t2 u k w I r s J a b = …
  · obtain ⟨p, q, l, m, e, x, y⟩ := g.two c; obtain ⟨p', q', l', m', f, x', y'⟩ := h.two (cc.trans c)
    --> p q : ℕ;  l : p < q;  m : q < 2 * no u;  e : Aa J a b \ Aa I r s = {p, q}
    --> x : dS J a b I r s 0 = p + q;  y : dS J a b I r s (p + q) = q;  p' q' : ℕ;  l' : p' < q'
    --> m' : q' < 2 * no u;  f : Aa I r s \ Aa J a b = {p', q'};  x' : dS I r s J a b 0 = p' + q'
    --> y' : dS I r s J a b (p' + q') = q'
    simp only [t2, x2, x, y, x', y', Nat.add_sub_cancel, og_eq h P hw]; rw [S2_two (l.trans m) m l.ne sy, ← Vv_e GB (l'.trans m') m']
    --> ⊢ xx u k I r s p q * (omg w (i2 (Aa I r s) p q) * Vv (2 * no u) (Aa J a b) (xx u k J a b) (i2 (Aa J a b) p' q')) = …
    · congr 3; ext z; have := Finset.ext_iff.1 e z; have v := Finset.ext_iff.1 f z
      --> z : ℕ;  this : z ∈ Aa J a b \ Aa I r s ↔ z ∈ {p, q};  v : z ∈ Aa I r s \ Aa J a b ↔ z ∈ {p', q'}
      --> ⊢ z ∈ i2 (Aa J a b) p' q' ↔ z ∈ i2 (Aa I r s) p q
      simp only [mi2, mem_sdiff, mem_singleton, mem_insert] at this v ⊢; clear * - this v; /-> this : z ∈ Aa J a b ∧ z ∉ Aa I r s ↔ z = p ∨ z = q;  v : z ∈ Aa I r s ∧ z ∉ Aa J a b ↔ z = p' ∨ z = q'  ⊢ z = p' ∨ z = q' ∨ z ∈ Aa J a b ↔ z = p ∨ z = q ∨ z ∈ Aa I r s -/ grind
    --> ⊢ ∀ (p_1 q_1 : ℕ), xx u k I r s p_1 q_1 * (omg w (i2 (Aa I r s) p_1 q_1) * Vv (2 * no u) (Aa J a b) (xx u k J a b) (i2 (Aa I r s) p_1 q_1)) ≠ 0 → (p_1 = p ∨ q_1 = p) ∧ (p_1 = q ∨ q_1 = q)
    · intro _ _ z; have := nz _ _ z; simp [e, insert_subset_iff] at this; /-> z : xx u k I r s p✝ q✝ * (omg w (i2 (Aa I r s) p✝ q✝) * Vv (2 * no u) (Aa J a b) (xx u k J a b) (i2 (Aa I r s) p✝ q✝)) ≠ 0;  this : (p = p✝ ∨ p = q✝) ∧ (q = p✝ ∨ q = q✝)  ⊢ (p✝ = p ∨ q✝ = p) ∧ (p✝ = q ∨ q✝ = q) -/ omega
  --> c✝¹ : ¬#(Aa J a b \ Aa I r s) = 0;  c✝ : ¬#(Aa J a b \ Aa I r s) = 1;  c : ¬#(Aa J a b \ Aa I r s) = 2
  --> ⊢ 0 = S2 (2 * no u) fun p q => xx u k I r s p q * (omg w (i2 (Aa I r s) p q) * Vv (2 * no u) (Aa J a b) (xx u k J a b) (i2 (Aa I r s) p q))
  · refine (S2_z fun p q => ?_).symm; by_contra z; have := (card_le_card (nz _ _ z)).trans card_le_two; /-> p q : ℕ;  z : ¬xx u k I r s p q * (omg w (i2 (Aa I r s) p q) * Vv (2 * no u) (Aa J a b) (xx u k J a b) (i2 (Aa I r s) p q)) = 0;  this : #(Aa J a b \ Aa I r s) ≤ 2  ⊢ False -/ omega
lemma NN_eq {N} (l : 2*no u ≤ N) (h : bad u k I = 0) (g : bad u k J = 0) : NN u k w I J = ∑ S ∈ PS N, omg w S*rv u k J S*rv u k I S := by
  obtain ⟨h, X⟩ := bad_ok h; obtain ⟨g, Y⟩ := bad_ok g
  --> h : Ok (2 * no u) I;  X : ∀ j ∈ rg 9, ∀ i ∈ rg j, Ky u k (orb I i) (orb I j);  g : Ok (2 * no u) J
  --> Y : ∀ j ∈ rg 9, ∀ i ∈ rg j, Ky u k (orb J i) (orb J j)
  rw [← ip_ap, rv.eq_1 u k I]; simp only [map_sum]; sg j x; sg i y
  --> j : ℕ;  x : j ∈ rg 9;  i : ℕ;  y : i ∈ rg j
  --> ⊢ ∑ b ∈ rg 9, ∑ a ∈ rg b, TT u k w I (orb I i) (orb I j) J (orb J a) (orb J b) = ((ip N) fun S => omg w S * rv u k J S) (Vv (2 * no u) (Aa I (orb I i) (orb I j)) (xx u k I (orb I i) (orb I j)))
  simp only [ip_ap, rv, Finset.sum_apply, mul_sum, sum_mul, sum_comm (s := PS N)]; sg b z; sg a v
  --> b : ℕ;  z : b ∈ rg 9;  a : ℕ;  v : a ∈ rg b
  --> ⊢ … = ∑ x ∈ PS N, omg w x * Vv (2 * no u) (Aa J (orb J a) (orb J b)) (xx u k J (orb J a) (orb J b)) x * Vv (2 * no u) (Aa I (orb I i) (orb I j)) (xx u k I (orb I i) (orb I j)) x
  rw [← ip_ap, ip_Vv l (h.gd (h.pr x y) u k).b]; /-> ⊢ … = S2 (2 * no u) fun p q => xx u k I (orb I i) (orb I j) p q * (omg w (i2 (Aa I (orb I i) (orb I j)) p q) * Vv (2 * no u) (Aa J (orb J a) (orb J b)) (xx u k J (orb J a) (orb J b)) (i2 (Aa I (orb I i) (orb I j)) p q)) -/ exact TT_eq F hu hk hw h g (h.pr x y) (g.pr z v) (X j x i y) (Y b z a v)
end
noncomputable section
open MeasureTheory Finset
set_option maxHeartbeats 1000000
set_option maxRecDepth 10000
open Numerics
local notation "rg" => Finset.range
open Classical in
def toX (f : Space → ℝ) : XS := if h : Ni f then ⟨f, h⟩ else 0
def IOs := (rg NH).sigma fun m => rg (nf (hl m))
def ph (m n : ℕ) := toX (Gn m (nb (hl m)) (phi (hl m) n))
def Ph (w : ℕ → ℕ → ℝ) : XS := ∑ m ∈ rg NH, ∑ n ∈ rg (nf (hl m)), w m n•ph m n
def Fw (f : ℕ) (w : ℕ → ℕ → ℝ) (x : Space) := ∑ z ∈ IOs, w z.1 z.2*Fn z.1 (nb (hl z.1)) (co f (hl z.1) z.2) x
variable (F : Facts)
include F
lemma Fw_ip (f g w) : HI (fun x => Fw f w x*Fw g w x) (∑ m ∈ rg NH, QF (nf (hl m)) (ipc f g (hl m)) (w m)) := by
  refine (HI.bil IOs IOs _ _ fun z a y b => Fn_ip F (mr (mem_sigma.1 a).1) (mr (mem_sigma.1 b).1) le_rfl le_rfl _ _).cg (fun _ => rfl) ?_
  --> ⊢ ∑ m ∈ rg NH, … = ∑ i ∈ IOs, ∑ j ∈ IOs, w i.fst i.snd * w j.fst j.snd * if i.fst = j.fst then ∑ k ∈ rg 4, ∑ a ∈ rg (nb (hl i.fst)), ∑ j_1 ∈ rg 4, ∑ b ∈ rg (nb (hl j.fst)), co f (hl i.fst) i.snd k a * co g (hl j.fst) j.snd j_1 b * RM (hl i.fst) (k + j_1) a b else 0
  simp only [IOs, sum_sigma]; sg m h; sg i _h; rw [sum_eq_single_of_mem m h fun n _ e => by simp [e.symm]]
  --> m : ℕ;  h : m ∈ rg NH;  i : ℕ;  _h : i ∈ rg (nf (hl m))
  --> ⊢ ∑ j ∈ rg (nf (hl m)), w m i * ipc f g (hl m) i j * w m j = ∑ x ∈ rg (nf (hl m)), w m i * w m x * if m = m then ∑ x_1 ∈ rg 4, ∑ x_2 ∈ rg (nb (hl m)), ∑ x_3 ∈ rg 4, ∑ x_4 ∈ rg (nb (hl m)), co f (hl m) i x_1 x_2 * co g (hl m) x x_3 x_4 * RM (hl m) (x_1 + x_3) x_2 x_4 else 0
  simp only [if_true, ipc, coh, mul_sum, sum_mul]; /-> ⊢ ∑ x ∈ rg (nf (hl m)), ∑ x_1 ∈ rg 4, ∑ x_2 ∈ rg (nb (hl m)), ∑ x_3 ∈ rg 4, ∑ i_1 ∈ rg (nb (hl m)), w m i * (co f (hl m) i x_1 x_2 * (co g (hl m) x x_3 i_1 * RM (hl m) (x_1 + x_3) x_2 i_1)) * w m x = ∑ x ∈ rg (nf (hl m)), ∑ x_1 ∈ rg 4, ∑ x_2 ∈ rg (nb (hl m)), ∑ x_3 ∈ rg 4, ∑ i_1 ∈ rg (nb (hl m)), w m i * w m x * (co f (hl m) i x_1 x_2 * co g (hl m) x x_3 i_1 * RM (hl m) (x_1 + x_3) x_2 i_1) -/ sr
lemma one_aux (f : XS) (w : ℕ → ℕ → ℝ) (hw : ∀ m < NH, ∀ n < ns 2 (hl m), HI (fun x => ob 2 (oi 2 m n) x*f.1 x) (w m n)) :
    ∑ m ∈ rg NH, QF (ns 2 (hl m)) (hr (hl m)) (w m)+0.000001*∑ m ∈ rg NH, ∑ n ∈ rg (4-hl m), w m (ns 2 (hl m)+n)^2 ≤ 2*qh (Ph w) f-qh (Ph w) (Ph w)+(MU-9.68)*∫ x, f.1 x*f.1 x := by
  have e (x) : (Ph w).1 x = ∑ z ∈ IOs, w z.1 z.2*Gn z.1 (nb (hl z.1)) (phi (hl z.1) z.2) x := by
    simp [Ph, IOs, sum_sigma]; sg m h; sg n _h; /-> m : ℕ;  h : m ∈ rg NH;  n : ℕ;  _h : n ∈ rg (nf (hl m))  ⊢ w m n * ↑(ph m n) x = w m n * Gn m (nb (hl m)) (phi (hl m) n) x -/ rw [ph, toX, dif_pos (hapG F (mr h) le_rfl _).n]
  have H : Hap (Ph w).1 (Fw 1 w) := by rw [funext e]; /-> ⊢ Hap (fun x => ∑ z ∈ IOs, w z.fst z.snd * Gn z.fst (nb (hl z.fst)) (phi (hl z.fst) z.snd) x) (Fw 1 w) -/ exact Hap.sum IOs _ fun z a => hapG F (mr (mem_sigma.1 a).1) le_rfl _
  have a : qh (Ph w) (Ph w) = _ := (H.qh _).2.symm.trans ((ic0 fun x h => by rw [e, mul_comm]; simp only [Gn_Fn _ _ _ h]; rfl).trans (Fw_ip F 0 1 w).2)
  --> a : qh (Ph w) (Ph w) = ∑ m ∈ rg NH, QF (nf (hl m)) (ipc 0 1 (hl m)) (w m)
  have b : HI (fun x => Fw 2 w x*f.1 x) (qh (Ph w) f-∑ m ∈ rg NH, QF (nf (hl m)) (fun i j => if j < ns 2 (hl m) then bm (hl m) i j else 0) (w m)) := by
    refine ((H.qh f).sub (HI.sum IOs fun z a => HI.sum (rg (ns 2 (hl z.1))) fun j b => (hw z.1 (mr (mem_sigma.1 a).1) j (mr b)).cm (w z.1 z.2*bm (hl z.1) z.2 j))).ae (ae0.mono fun x h => ?_) ?_
    --> x : Space;  h : x ≠ 0
    --> ⊢ Fw 1 w x * ↑f x - ∑ i ∈ IOs, ∑ i_1 ∈ rg (ns 2 (hl i.fst)), w i.fst i.snd * bm (hl i.fst) i.snd i_1 * (ob 2 (oi 2 i.fst i_1) x * ↑f x) = Fw 2 w x * ↑f x
    · simp only [Fw, sum_mul, ← sum_sub_distrib]; sg z a; obtain ⟨m, n⟩ := z; have l : m < NH := mr (mem_sigma.1 a).1
      --> m n : ℕ;  a : ⟨m, n⟩ ∈ IOs
      --> ⊢ w ⟨m, n⟩.fst ⟨m, n⟩.snd * Fn ⟨m, n⟩.fst (nb (hl ⟨m, n⟩.fst)) (co 1 (hl ⟨m, n⟩.fst) ⟨m, n⟩.snd) x * ↑f x - ∑ i ∈ rg (ns 2 (hl ⟨m, n⟩.fst)), w ⟨m, n⟩.fst ⟨m, n⟩.snd * bm (hl ⟨m, n⟩.fst) ⟨m, n⟩.snd i * (ob 2 (oi 2 ⟨m, n⟩.fst i) x * ↑f x) = w ⟨m, n⟩.fst ⟨m, n⟩.snd * Fn ⟨m, n⟩.fst (nb (hl ⟨m, n⟩.fst)) (co 2 (hl ⟨m, n⟩.fst) ⟨m, n⟩.snd) x * ↑f x
      have o (j) (b : j ∈ rg (ns 2 (hl m))) : ob 2 (oi 2 m j) x = Fn m (nb (hl m)) (fun k b => if k = 1 ∧ b < ns 2 (hl m) then cf 2 (hl m) j b else 0) x := by
        simp only [ite_and]; rw [← Gn_Fn _ _ _ h, ob_Gn]; /-> ⊢ Gn (om 2 (oi 2 m j)) (ns 2 (hl (om 2 (oi 2 m j)))) (cf 2 (hl (om 2 (oi 2 m j))) (on 2 (oi 2 m j))) x = Gn m (nb (hl m)) (fun b => if b < ns 2 (hl m) then cf 2 (hl m) j b else 0) x -/ simp only [A_oi F 2 (by omega) m l j (mr b), Gn, ite_mul, zero_mul, sum_lt (nsb F l)]
      dsimp only; rw [scg fun j b => by rw [o j b]]
      --> ⊢ w m n * Fn m (nb (hl m)) (co 1 (hl m) n) x * ↑f x - ∑ i ∈ rg (ns 2 (hl m)), w m n * bm (hl m) n i * (Fn m (nb (hl m)) (fun k b => if k = 1 ∧ b < ns 2 (hl m) then cf 2 (hl m) i b else 0) x * ↑f x) = w m n * Fn m (nb (hl m)) (co 2 (hl m) n) x * ↑f x
      simp only [Fn, sum_mul, mul_sum]; rw [sum_comm, ← sum_sub_distrib]; sg y _h
      --> y : ℕ × ℕ;  _h : y ∈ rg 4 ×ˢ rg (nb (hl m))
      --> ⊢ w m n * (co 1 (hl m) n y.1 y.2 * (Yn m x * (‖x‖ ^ y.1 / ‖x‖ * ga (eb (hl m) y.2) x))) * ↑f x - ∑ x_1 ∈ rg (ns 2 (hl m)), w m n * bm (hl m) n x_1 * ((if y.1 = 1 ∧ y.2 < ns 2 (hl m) then cf 2 (hl m) x_1 y.2 else 0) * (Yn m x * (‖x‖ ^ y.1 / ‖x‖ * ga (eb (hl m) y.2) x)) * ↑f x) = w m n * (co 2 (hl m) n y.1 y.2 * (Yn m x * (‖x‖ ^ y.1 / ‖x‖ * ga (eb (hl m) y.2) x))) * ↑f x
      simp only [co, one_ne_zero, two_ne_zero, OfNat.ofNat_ne_one, if_false, if_true, sub_mul, mul_sub, sum_mul, mul_sum, sub_right_inj]; /-> ⊢ … = ∑ i ∈ rg (ns 2 (hl m)), w m n * ((bm (hl m) n i * if y.1 = 1 ∧ y.2 < ns 2 (hl m) then cf 2 (hl m) i y.2 else 0) * …) * ↑f x -/ sr
    --> ⊢ qh (Ph w) f - … = qh (Ph w) f - ∑ i ∈ IOs, ∑ i_1 ∈ rg (ns 2 (hl i.fst)), w i.fst i.snd * bm (hl i.fst) i.snd i_1 * w i.fst i_1
    · simp only [IOs, sum_sigma, QF, mul_ite, ite_mul, mul_zero, zero_mul, nf, sum_lt (Nat.le_add_right _ _)]
  have d := sub_pos.2 (A_mu F).1
  --> d : 0 < MU - 9.68
  have c := ((((hi ((xni f).b.mul (xni f).b).int).cm (MU-9.68)).add (b.cm 2)).add ((Fw_ip F 2 2 w).cm (MU-9.68)⁻¹)).nn fun x => (amgm one_pos d (f.1 x) (Fw 2 w x)).trans_eq (by ring)
  --> c : 0 ≤ ((MU - 9.68) * ∫ (x : Space), ↑f x * ↑f x) + 2 * (qh (Ph w) f - ∑ m ∈ rg NH, QF (nf (hl m)) (fun i j => if j < ns 2 (hl m) then bm (hl m) i j else 0) (w m)) + (MU - 9.68)⁻¹ * ∑ m ∈ rg NH, QF (nf (hl m)) (ipc 2 2 (hl m)) (w m)
  have p := sum_nonneg (s := rg NH) fun m h => psdQ (A_one F _ (A_hl F m (mr h)).1) (w m)
  --> p : 0 ≤ ∑ i ∈ rg NH, QF (nf (hl i)) (fun m n => ((if n < ns 2 (hl i) then 2 * bm (hl i) m n else 0) - ipc 0 1 (hl i) m n - ipc 2 2 (hl i) m n / (MU - 9.68) - if m < ns 2 (hl i) ∧ n < ns 2 (hl i) then hr (hl i) m n else 0) - if m = n ∧ ns 2 (hl i) ≤ m then 1e-6 else 0) (w i)
  have q1 (l x) : QF (nf l) (fun m n => if m < ns 2 l ∧ n < ns 2 l then hr l m n else 0) x = QF (ns 2 l) (hr l) x := by
    simp [QF, ite_and, nf, sum_lt]
  have q2 (l x) : QF (nf l) (fun m n => if m = n ∧ ns 2 l ≤ m then 0.000001 else 0) x = 0.000001*∑ n ∈ rg (4-l), x (ns 2 l+n)^2 := by
    simp only [ite_and, QF_dg, nf, sum_range_add]; rw [sum_eq_zero fun i h => by simp [(mr h).not_ge]]; /-> ⊢ 0 + ∑ x_1 ∈ rg (4 - l), (if ns 2 l ≤ ns 2 l + x_1 then 1e-6 else 0) * x (ns 2 l + x_1) ^ 2 = … -/ simp [mul_sum]
  have q3 (a b : ℕ) (x : ℝ) : (if a < b then 2*x else 0) = 2*if a < b then x else 0 := by simp
  simp only [QF_sub, q1, q2, div_eq_inv_mul, q3, QF_cm, sum_sub_distrib, ← mul_sum] at p
  --> p : 0 ≤ 2 * ∑ i ∈ rg NH, QF (nf (hl i)) (fun i_1 j => if j < ns 2 (hl i) then bm (hl i) i_1 j else 0) (w i) - ∑ x ∈ rg NH, QF (nf (hl x)) (ipc 0 1 (hl x)) (w x) - (MU - 9.68)⁻¹ * ∑ i ∈ rg NH, QF (nf (hl i)) (ipc 2 2 (hl i)) (w i) - ∑ x ∈ rg NH, QF (ns 2 (hl x)) (hr (hl x)) (w x) - 1e-6 * ∑ i ∈ rg NH, ∑ n ∈ rg (4 - hl i), w i (ns 2 (hl i) + n) ^ 2
  linarith
lemma one_body (f : XS) (y : ℕ → ℝ) (hy : ∀ p < M, HI (fun x => ob 2 p x*f.1 x) (y p)) : QF M h1 y ≤ qh f f+(MU-9.68)*∫ x, f.1 x*f.1 x := by
  let s := (rg NH).sigma fun m => rg (4-hl m)
  have card : Fintype.card s = 30 := by
    rw [Fintype.card_coe, card_sigma]; apply Nat.cast_injective (R := ℝ); simp only [card_range, Nat.cast_sum]
    --> ⊢ ∑ x ∈ rg NH, ↑(4 - hl x) = ↑30
    trans ∑ l ∈ rg 4, ∑ m ∈ rg NH, if hl m = l then ((4-l : ℕ) : ℝ) else 0
    --> ⊢ ∑ x ∈ rg NH, ↑(4 - hl x) = ∑ l ∈ rg 4, ∑ m ∈ rg NH, if hl m = l then ↑(4 - l) else 0
    · rw [sum_comm]; sg m _h; simp; /-> m : ℕ;  _h : m ∈ rg NH  ⊢ 4 ≤ hl m → 4 - hl m = 0 -/ omega
    --> ⊢ (∑ l ∈ rg 4, ∑ m ∈ rg NH, if hl m = l then ↑(4 - l) else 0) = ↑30
    rw [scg fun l h => sum_har F ((mr h).trans_le (A_mu F).2.1) _]; /-> ⊢ ∑ i ∈ rg 4, ∑ i_1 ∈ rg (2 * i + 1), ↑(4 - i) = ↑30 -/ norm_num [sum_range_succ]
  let W (y : ℕ → ℝ) (c : s → ℝ) (m n : ℕ) := if n < ns 2 (hl m) then y (oi 2 m n) else if h : ⟨m, n-ns 2 (hl m)⟩ ∈ s then c ⟨_, h⟩ else 0
  have W1 (y c) (z : s) : W y c z.1.1 (ns 2 (hl z.1.1)+z.1.2) = c z := by simp [W]
  let P (y : ℕ → ℝ) : XS := ∑ m ∈ rg NH, ∑ n ∈ rg (ns 2 (hl m)), y (oi 2 m n)•ph m n
  have W2 (y c) : Ph (W y c) = P y+∑ z : s, c z•ph z.1.1 (ns 2 (hl z.1.1)+z.1.2) := by
    simp only [Ph, nf, sum_range_add, sum_add_distrib]; refine congrArg₂ _ ?_ ?_
    --> ⊢ ∑ x ∈ rg NH, ∑ n ∈ rg (ns 2 (hl x)), W y c x n • ph x n = P y
    · sg m _h; sg n h; /-> m : ℕ;  _h : m ∈ rg NH;  n : ℕ;  h : n ∈ rg (ns 2 (hl m))  ⊢ W y c m n • ph m n = y (oi 2 m n) • ph m n -/ simp [W, mr h]
    --> ⊢ ∑ x ∈ rg NH, ∑ x_1 ∈ rg (4 - hl x), W y c x (ns 2 (hl x) + x_1) • ph x (ns 2 (hl x) + x_1) = …
    · rw [sum_sigma', ← sum_coe_sort]; sg z _h; /-> z : ↥((rg NH).sigma fun x => rg (4 - hl x));  _h : z ∈ univ  ⊢ W y c (↑z).fst (ns 2 (hl (↑z).fst) + (↑z).snd) • … = c z • ph (↑z).fst (ns 2 (hl (↑z).fst) + (↑z).snd) -/ rw [W1]
  have K (f : XS) (y : ℕ → ℝ) (c : s → ℝ) (hy : ∀ p < M, HI (fun x => ob 2 p x*f.1 x) (y p)) : QF M h1 y+0.000001*∑ z, c z^2 ≤ 2*qh (Ph (W y c)) f-qh (Ph (W y c)) (Ph (W y c))+(MU-9.68)*∫ x, f.1 x*f.1 x := by
    refine le_of_eq_of_le (congrArg₂ _ ?_ (congrArg _ ?_)) (one_aux F f _ fun m a n b => (hy _ (A_oi F 2 (by omega) m a n b).1).cg (fun _ => rfl) (if_pos b))
    --> ⊢ QF M h1 y = ∑ m ∈ rg NH, QF (ns 2 (hl m)) (hr (hl m)) (W y c m)
    · have t : 2 < 3 := by omega
      trans ∑ p ∈ rg (no 2), ∑ m ∈ rg NH, ∑ n ∈ rg (ns 2 (hl m)), y (oi 2 (om 2 p) (on 2 p))*(if om 2 p = m then hr (hl (om 2 p)) (on 2 p) n else 0)*y (oi 2 m n)
      --> ⊢ QF M h1 y = ∑ p ∈ rg (no 2), ∑ m ∈ rg NH, ∑ n ∈ rg (ns 2 (hl m)), (y (oi 2 (om 2 p) (on 2 p)) * if om 2 p = m then hr (hl (om 2 p)) (on 2 p) n else 0) * y (oi 2 m n)
      · sg p a; rw [← sum_orb F t]; sg q b; simp only [A_o F 2 t p (mr a), A_o F 2 t q (mr b)]; /-> p : ℕ;  a : p ∈ rg (no 2);  q : ℕ;  b : q ∈ rg (no 2)  ⊢ y p * h1 p q * y q = (y p * if om 2 p = om 2 q then hr (hl (om 2 p)) (on 2 p) (on 2 q) else 0) * y q -/ simp [h1, M, mr a, mr b, ol]
      --> ⊢ ∑ p ∈ rg (no 2), ∑ m ∈ rg NH, ∑ n ∈ rg (ns 2 (hl m)), (y (oi 2 (om 2 p) (on 2 p)) * if om 2 p = m then hr (hl (om 2 p)) (on 2 p) n else 0) * y (oi 2 m n) = …
      rw [sum_orb F t fun k j => ∑ m ∈ rg NH, ∑ n ∈ rg (ns 2 (hl m)), y (oi 2 k j)*(if k = m then hr (hl k) j n else 0)*y (oi 2 m n)]
      --> ⊢ ∑ m ∈ rg NH, ∑ n ∈ rg (ns 2 (hl m)), ∑ m_1 ∈ rg NH, ∑ n_1 ∈ rg (ns 2 (hl m_1)), (y (oi 2 m n) * if m = m_1 then hr (hl m) n n_1 else 0) * y (oi 2 m_1 n_1) = …
      sg m a; sg j b; simp [mr a]; sg n c; /-> m : ℕ;  a : m ∈ rg NH;  j : ℕ;  b : j ∈ rg (ns 2 (hl m));  n : ℕ;  c : n ∈ rg (ns 2 (hl m))  ⊢ y (oi 2 m j) * hr (hl m) j n * y (oi 2 m n) = W y c✝ m j * hr (hl m) j n * W y c✝ m n -/ simp [W, mr b, mr c]
    --> ⊢ ∑ z, c z ^ 2 = ∑ m ∈ rg NH, ∑ n ∈ rg (4 - hl m), W y c m (ns 2 (hl m) + n) ^ 2
    · rw [sum_sigma', ← sum_coe_sort s]; /-> ⊢ ∑ z, c z ^ 2 = ∑ i, W y c (↑i).fst (ns 2 (hl (↑i).fst) + (↑i).snd) ^ 2 -/ simp only [W1]
  obtain ⟨c, h⟩ := index30 card (fun z => ph z.1.1 (ns 2 (hl z.1.1)+z.1.2)) (fun c h => by
    --> c : ↥s → ℝ
    --> h : 0 ≤ qh (∑ i, c i • ph (↑i).fst (ns 2 (hl (↑i).fst) + (↑i).snd)) (∑ i, c i • ph (↑i).fst (ns 2 (hl (↑i).fst) + (↑i).snd))
    --> ⊢ c = 0
    have := K 0 0 c fun p _ => by simpa using HI.zero
    --> this : QF M h1 0 + 1e-6 * ∑ z, c z ^ 2 ≤ 2 * qh (Ph (W 0 c)) 0 - qh (Ph (W 0 c)) (Ph (W 0 c)) + (MU - 9.68) * ∫ (x : Space), ↑0 x * ↑0 x
    rw [W2, show P 0 = 0 by simp [P], zero_add, show QF M h1 0 = 0 by simp [QF], show ∀ g, qh g 0 = 0 by simp [qh], show ∫ x, (0 : XS).1 x*(0 : XS).1 x = 0 by simp] at this
    --> this : 0 + 1e-6 * ∑ z, c z ^ 2 ≤ 2 * 0 - qh (∑ z, c z • ph (↑z).fst (ns 2 (hl (↑z).fst) + (↑z).snd)) (∑ z, c z • ph (↑z).fst (ns 2 (hl (↑z).fst) + (↑z).snd)) + (MU - 9.68) * 0
    have : ∑ z, c z^2 = 0 := le_antisymm (by linarith) (by positivity)
    ext z; exact pow_eq_zero_iff two_ne_zero |>.1 ((sum_eq_zero_iff_of_nonneg fun _ _ => sq_nonneg _).1 this z (mem_univ _))) (f-P y)
  --> c : ↥s → ℝ
  --> h : 0 ≤ qh (f - P y - ∑ i, c i • ph (↑i).fst (ns 2 (hl (↑i).fst) + (↑i).snd)) (f - P y - ∑ i, c i • ph (↑i).fst (ns 2 (hl (↑i).fst) + (↑i).snd))
  rw [sub_sub, ← W2, qh_sub] at h
  --> h : 0 ≤ qh f f - 2 * qh (Ph (W y c)) f + qh (Ph (W y c)) (Ph (W y c))
  linarith [K f y c hy, show 0 ≤ ∑ z, c z^2 by positivity]
end
noncomputable section
open MeasureTheory Finset
set_option maxHeartbeats 1000000
set_option maxRecDepth 10000
open Numerics
local notation "rg" => Finset.range
abbrev V2 := ℕ → ℕ → ℝ
def d2 (n : ℕ) : V2 →ₗ[ℝ] V2 →ₗ[ℝ] ℝ := LinearMap.mk₂ ℝ (fun x y => ∑ p ∈ rg n, ∑ q ∈ rg n, x p q*y p q) (by simp [add_mul, sum_add_distrib]) (by simp [mul_sum, mul_assoc]) (by simp [mul_add, sum_add_distrib]) (by simp [mul_sum, mul_left_comm])
lemma d2_ap (n x y) : d2 n x y = ∑ p ∈ rg n, ∑ q ∈ rg n, x p q*y p q := rfl
lemma d2_c (n x y) : d2 n x y = d2 n y x := by simp [d2_ap, mul_comm]
def ap4 (n : ℕ) (W : W4) : V2 →ₗ[ℝ] V2 := LinearMap.pi fun p => LinearMap.pi fun q => d2 n fun r s => W r s p q
lemma ap4_ap (n W z p q) : ap4 n W z p q = ∑ r ∈ rg n, ∑ s ∈ rg n, W r s p q*z r s := rfl
def Q4 (n W x y) := d2 n x (ap4 n W y)
def ER (u : ℕ) : W4 := fun r s p q => eri u p q r s
def RG (a : ℕ) := ap4 M (ER 2) (G a)
def Wg : W4 := fun r s p q => ∑ j ∈ rg NJ, G j r s*G j p q
def Wc (W : W4) : W4 := fun r s p q => if r < 5 ∧ s < 5 then (if p < 5 ∧ q < 5 then 1 else 2)*W r s p q else 0
def Wv (w : ℕ → V2) : W4 := fun r s p q => (if r = p ∧ p < 5 then w (min p 2) q s else 0)+(if s = q ∧ q < 5 then w (min q 2) p r else 0)
lemma Q4_g (x y) : Q4 M Wg x y = ∑ j ∈ rg NJ, d2 M (G j) x*d2 M (G j) y := by
  simp only [Q4, d2_ap, ap4_ap, Wg, sum_mul]; simp only [mul_sum, ← sum_comm (s := rg NJ)]; /-> ⊢ ∑ x_1 ∈ rg NJ, ∑ y_1 ∈ rg M, ∑ y_2 ∈ rg M, ∑ x_2 ∈ rg M, ∑ i ∈ rg M, x y_1 y_2 * (G x_1 x_2 i * G x_1 y_1 y_2 * y x_2 i) = ∑ x_1 ∈ rg NJ, ∑ x_2 ∈ rg M, ∑ x_3 ∈ rg M, ∑ x_4 ∈ rg M, ∑ i ∈ rg M, G x_1 x_2 x_3 * x x_2 x_3 * (G x_1 x_4 i * y x_4 i) -/ sr
lemma ap4_v {n p q} (a : p ∈ rg n) (b : q ∈ rg n) (w z) : ap4 n (Wv w) z p q = (if p < 5 then ∑ s ∈ rg n, w (min p 2) q s*z p s else 0)+(if q < 5 then ∑ s ∈ rg n, w (min q 2) p s*z s q else 0) := by
  simp [ap4_ap, Wv, add_mul, sum_add_distrib, ite_and, mr a, mr b]
lemma Q4_v {n} (h : 5 ≤ n) (w x y) : Q4 n (Wv w) x y = ∑ c ∈ rg 5, ((∑ p ∈ rg n, x c p*∑ q ∈ rg n, w (min c 2) p q*y c q)+∑ p ∈ rg n, x p c*∑ q ∈ rg n, w (min c 2) p q*y q c) := by
  rw [Q4, d2_ap, scg fun p a => scg fun q b => by rw [ap4_v a b]]
  --> ⊢ ∑ i ∈ rg n, ∑ i_1 ∈ rg n, x i i_1 * ((if i < 5 then ∑ s ∈ rg n, w (min i 2) i_1 s * y i s else 0) + if i_1 < 5 then ∑ s ∈ rg n, w (min i_1 2) i s * y s i_1 else 0) = …
  simp [mul_add, sum_add_distrib, sum_lt h]; /-> ⊢ ∑ x_1 ∈ rg n, ∑ i ∈ rg 5, x x_1 i * ∑ s ∈ rg n, w (min i 2) x_1 s * y s i = ∑ x_1 ∈ rg 5, ∑ p ∈ rg n, x p x_1 * ∑ q ∈ rg n, w (min x_1 2) p q * y q x_1 -/ rw [sum_comm]
lemma frob (m n : ℕ) (E : V2) (x y : ℕ → ℝ) {e : ℝ} (p : 0 < e) (h : ∑ i ∈ rg m, ∑ j ∈ rg n, E i j^2 ≤ e^2) : 2*∑ i ∈ rg m, x i*∑ j ∈ rg n, y j*E i j ≤ e*(∑ i ∈ rg m, x i^2+∑ j ∈ rg n, y j^2) := by
  have a := sum_le_sum (s := rg m) fun i _ => sum_mul_sq_le_sq_mul_sq (rg n) y (E i)
  --> a : ∑ i ∈ rg m, (∑ i_1 ∈ rg n, y i_1 * E i i_1) ^ 2 ≤ ∑ i ∈ rg m, (∑ i ∈ rg n, y i ^ 2) * ∑ i_1 ∈ rg n, E i i_1 ^ 2
  rw [← mul_sum] at a; grw [h] at a
  --> a : ∑ i ∈ rg m, (∑ i_1 ∈ rg n, y i_1 * E i i_1) ^ 2 ≤ (∑ i ∈ rg n, y i ^ 2) * e ^ 2
  have b := sum_le_sum (s := rg m) fun i _ => two_mul_le_add_sq (e*x i) (∑ j ∈ rg n, y j*E i j)
  --> b : ∑ i ∈ rg m, 2 * (e * x i) * ∑ j ∈ rg n, y j * E i j ≤ ∑ i ∈ rg m, ((e * x i) ^ 2 + (∑ j ∈ rg n, y j * E i j) ^ 2)
  simp only [mul_assoc, mul_pow, sum_add_distrib, ← mul_sum] at b
  --> b : 2 * (e * ∑ i ∈ rg m, x i * ∑ j ∈ rg n, y j * E i j) ≤ e ^ 2 * ∑ i ∈ rg m, x i ^ 2 + ∑ x ∈ rg m, (∑ j ∈ rg n, y j * E x j) ^ 2
  apply le_of_mul_le_mul_left _ p; /-> ⊢ e * (2 * ∑ i ∈ rg m, x i * ∑ j ∈ rg n, y j * E i j) ≤ e * (e * (∑ i ∈ rg m, x i ^ 2 + ∑ j ∈ rg n, y j ^ 2)) -/ linarith
variable (F : Facts)
include F
lemma Wm_eq (r s) {p q} (a : p < M) (b : q < M) : Wm r s p q = Wg r s p q := by
  unfold Wm; split_ifs with h; swap; /-> h : ¬(om 2 r < MH ∧ om 2 s < MH)  ⊢ ∑ j ∈ rg NJ, G j r s * G j p q = Wg r s p q -/ rfl
  --> h : om 2 r < MH ∧ om 2 s < MH  ⊢ Wm0 (kj (om 2 r) (om 2 s) (om 2 p) (om 2 q)) r s p q = Wg r s p q
  have := A_kj F _ h.1 _ h.2 _ (omb F (by omega) a) _ (omb F (by omega) b)
  --> this : kok (kj (om 2 r) (om 2 s) (om 2 p) (om 2 q)) NJ = 1 ∧ ∀ j < NJ, mult (kj (om 2 r) (om 2 s) (om 2 p) (om 2 q)) j = 1 ∨ GB (ja j) (om 2 r) (om 2 s) = 0 ∨ GB (ja j) (om 2 p) (om 2 q) = 0
  exact sparse F this.1 (fun j => G j r s*G j p q) fun j l => (this.2 j l).imp_right fun e => by rcases e with e | e <;> simp [G, e]
lemma sum_l {l} (h : l < NL) (f : ℕ → ℕ → ℝ) : ∑ p ∈ rg M, (if hl (om 2 p) = l then f (om 2 p) (on 2 p) else 0) = ∑ x ∈ rg (2*l+1), ∑ n ∈ rg (ns 2 l), f (l*l+x) n := by
  rw [M, sum_orb F (by omega) fun m n => if hl m = l then f m n else 0, ← sum_har F h fun m => ∑ n ∈ rg (ns 2 l), f m n]
  --> ⊢ (∑ m ∈ rg NH, ∑ n ∈ rg (ns 2 (hl m)), if hl m = l then f m n else 0) = ∑ m ∈ rg NH, if hl m = l then ∑ n ∈ rg (ns 2 l), f m n else 0
  sg m _h; /-> m : ℕ;  _h : m ∈ rg NH  ⊢ (∑ n ∈ rg (ns 2 (hl m)), if hl m = l then f m n else 0) = if hl m = l then ∑ n ∈ rg (ns 2 l), f m n else 0 -/ split_ifs with e <;> simp [e]
lemma G_fac {a} (h : a < NJ) {ι} (s : ℕ → ℕ → Finset ι) (A : ι → V2) (B : ι → ℕ → ℕ → V2) :
    d2 M (G a) (fun p q => ∑ j ∈ s (ol 2 p) (ol 2 q), A j (om 2 p) (om 2 q)*B j (ol 2 p) (ol 2 q) (on 2 p) (on 2 q)) = ∑ c ∈ rg (nch (ab (ja a))),
    let l := c1 (ab (ja a)) c; let k := c2 (ab (ja a)) c
    ∑ j ∈ s l k, (∑ x ∈ rg (2*l+1), ∑ y ∈ rg (2*k+1), GA (ja a) (l*l+x) (k*k+y)*A j (l*l+x) (k*k+y))*∑ x ∈ rg (ns 2 l), ∑ y ∈ rg (ns 2 k), GR (jt a) (sid 2 l x) (sid 2 k y)*B j l k x y := by
  conv_lhs => simp only [d2_ap, G, GB, sum_mul, ← sum_comm (s := rg (nch _))]
  --> ⊢ ∑ x ∈ rg (nch (ab (ja a))), ∑ y ∈ rg M, ∑ y_1 ∈ rg M, (if hl (om 2 y) = c1 (ab (ja a)) x ∧ hl (om 2 y_1) = c2 (ab (ja a)) x then GA (ja a) (om 2 y) (om 2 y_1) else 0) * GR (jt a) (os 2 y) (os 2 y_1) * ∑ j ∈ s (ol 2 y) (ol 2 y_1), A j (om 2 y) (om 2 y_1) * B j (ol 2 y) (ol 2 y_1) (on 2 y) (on 2 y_1) = …
  sg c m; have := (A_j F a h).2.2 c (mr m); dsimp only; generalize c1 _ c = l, c2 _ c = k at *
  --> c : ℕ;  m : c ∈ rg (nch (ab (ja a)));  l k : ℕ;  this : l < NL ∧ k < NL
  --> ⊢ ∑ y ∈ rg M, ∑ y_1 ∈ rg M, (if hl (om 2 y) = l ∧ hl (om 2 y_1) = k then GA (ja a) (om 2 y) (om 2 y_1) else 0) * GR (jt a) (os 2 y) (os 2 y_1) * … = …
  simp only [sum_mul_sum]; simp only [sum_comm (s := s l k)]
  --> ⊢ … = ∑ x ∈ rg (2 * l + 1), ∑ x_1 ∈ rg (ns 2 l), ∑ x_2 ∈ rg (2 * k + 1), ∑ y ∈ rg (ns 2 k), ∑ x_3 ∈ s l k, GA (ja a) (l * l + x) (k * k + x_2) * A x_3 (l * l + x) (k * k + x_2) * (GR (jt a) (sid 2 l x_1) (sid 2 k y) * B x_3 l k x_1 y)
  have E (u v) := sum_l F this.2 fun m n => ∑ j ∈ s l k, GA (ja a) u m*A j u m*(GR (jt a) (sid 2 l v) (sid 2 k n)*B j l k v n)
  --> E : ∀ (u v : ℕ), (∑ p ∈ rg M, if hl (om 2 p) = k then ∑ j ∈ s l k, GA (ja a) u (om 2 p) * A j u (om 2 p) * (GR (jt a) (sid 2 l v) (sid 2 k (on 2 p)) * B j l k v (on 2 p)) else 0) = ∑ x ∈ rg (2 * k + 1), ∑ n ∈ rg (ns 2 k), ∑ j ∈ s l k, GA (ja a) u (k * k + x) * A j u (k * k + x) * (GR (jt a) (sid 2 l v) (sid 2 k n) * B j l k v n)
  simp only [← E]
  --> ⊢ … = ∑ x ∈ rg (2 * l + 1), ∑ x_1 ∈ rg (ns 2 l), ∑ p ∈ rg M, if hl (om 2 p) = k then ∑ j ∈ s l k, GA (ja a) (l * l + x) (om 2 p) * A j (l * l + x) (om 2 p) * (GR (jt a) (sid 2 l x_1) (sid 2 k (on 2 p)) * B j l k x_1 (on 2 p)) else 0
  rw [← sum_l F this.1 fun m n => ∑ q ∈ rg M, if hl (om 2 q) = k then ∑ j ∈ s l k, GA (ja a) m (om 2 q)*A j m (om 2 q)*(GR (jt a) (sid 2 l n) (sid 2 k (on 2 q))*B j l k n (on 2 q)) else 0]
  --> ⊢ … = ∑ p ∈ rg M, if hl (om 2 p) = l then ∑ q ∈ rg M, if hl (om 2 q) = k then ∑ j ∈ s l k, GA (ja a) (om 2 p) (om 2 q) * A j (om 2 p) (om 2 q) * (GR (jt a) (sid 2 l (on 2 p)) (sid 2 k (on 2 q)) * B j l k (on 2 p) (on 2 q)) else 0 else 0
  sg p _h; rw [ite_sum_zero]; sg q _h; by_cases x : hl (om 2 p) = l <;> by_cases y : hl (om 2 q) = k <;> simp [x, y, os, ol, mul_sum]; /-> p : ℕ;  _h✝ : p ∈ rg M;  q : ℕ;  _h : q ∈ rg M;  x : hl (om 2 p) = l;  y : hl (om 2 q) = k  ⊢ ∑ i ∈ s l k, GA (ja a) (om 2 p) (om 2 q) * … * (A i (om 2 p) (om 2 q) * B i l k (on 2 p) (on 2 q)) = ∑ j ∈ s l k, GA (ja a) (om 2 p) (om 2 q) * A j (om 2 p) (om 2 q) * (GR (jt a) (sid 2 l (on 2 p)) (sid 2 k (on 2 q)) * B j l k (on 2 p) (on 2 q)) -/ sr
lemma RG_eq {a} (h : a < NJ) (p q) : RG a p q = ∑ c ∈ rg (nch (tb (jt a))), ∑ j ∈ rg (kn (ol 2 p+c1 (tb (jt a)) c) (ol 2 q+c2 (tb (jt a)) c)), AY (ja a) c (om 2 p) (om 2 q) j*X0 (jt a) (c1 (tb (jt a)) c) (c2 (tb (jt a)) c) (os 2 p) (os 2 q) j := by
  refine ((d2_c ..).trans (G_fac F h (fun l k => rg (kn (ol 2 p+l) (ol 2 q+k))) (fun j m n => ang (om 2 p) (om 2 q) m n j) fun j l k x y => rad (os 2 p) (os 2 q) (sid 2 l x) (sid 2 k y) j)).trans ?_
  --> ⊢ (∑ c ∈ rg (nch (ab (ja a))), have l := c1 (ab (ja a)) c; have k := c2 (ab (ja a)) c; ∑ j ∈ rg (kn (ol 2 p + l) (ol 2 q + k)), (∑ x ∈ rg (2 * l + 1), ∑ y ∈ rg (2 * k + 1), GA (ja a) (l * l + x) (k * k + y) * ang (om 2 p) (om 2 q) (l * l + x) (k * k + y) j) * ∑ x ∈ rg (ns 2 l), ∑ y ∈ rg (ns 2 k), GR (jt a) (sid 2 l x) (sid 2 k y) * rad (os 2 p) (os 2 q) (sid 2 l x) (sid 2 k y) j) = …
  rw [← (A_j F a h).2.1]; sg c x; sg j y; rw [AY_e, AY_f, if_pos ⟨mr x, mr y⟩]; congr 1; unfold AY0; sr; /-> c : ℕ;  x : c ∈ rg (nch (ab (ja a)));  j : ℕ;  y : j ∈ rg (kn (ol 2 p + c1 (ab (ja a)) c) (ol 2 q + c2 (ab (ja a)) c));  a✝¹ : i✝¹ ∈ rg (2 * c1 (ab (ja a)) c + 1);  a✝ : i✝ ∈ rg (2 * c2 (ab (ja a)) c + 1)  ⊢ (long) -/ split_ifs with e <;> simp [e]
lemma err_eq : ∑ a ∈ rg NJ, ∑ b ∈ rg NJ, (d2 M (G b) (RG a)-dl a b)^2+∑ a ∈ rg NJ, ∑ x ∈ rg NX2, (RG a (xp 1 x) (xq 1 x)-Nd a x)^2 ≤ EPS^2 := by
  refine le_of_eq_of_le ?_ (A_err F); simp only [err]; rw [← sum_add_distrib, sum_comm]; sg a h; have h := mr h; have A := A_j F a h
  --> a : ℕ;  h✝ : a ∈ rg NJ;  h : a < NJ
  --> A : jt a < NTY ∧ ab (ja a) = tb (jt a) ∧ ∀ c < nch (ab (ja a)), c1 (ab (ja a)) c < NL ∧ c2 (ab (ja a)) c < NL
  --> ⊢ (long)
  rw [sum_ite_eq, if_pos (rm' A.1)]; refine congrArg₂ _ ?_ ?_
  · sg b k; congr 2; have B := A_j F b (mr k)
    --> b : ℕ;  k : b ∈ rg NJ
    --> B : jt b < NTY ∧ ab (ja b) = tb (jt b) ∧ ∀ c < nch (ab (ja b)), c1 (ab (ja b)) c < NL ∧ c2 (ab (ja b)) c < NL
    --> ⊢ (long)
    have := G_fac F (mr k) (fun l k => (rg (nch (tb (jt a)))).sigma fun c => rg (kn (l+c1 (tb (jt a)) c) (k+c2 (tb (jt a)) c))) (fun z m n => AY (ja a) z.1 m n z.2) fun z l k x y => X0 (jt a) (c1 (tb (jt a)) z.1) (c2 (tb (jt a)) z.1) (sid 2 l x) (sid 2 k y) z.2
    simp only [sum_sigma] at this; rw [funext₂ (RG_eq F h)]; refine this.trans ?_
    rw [B.2.1]; sg d x; sg c y; sg j z; rw [AA, A.2.1, B.2.1, if_pos ⟨mr y, mr x, mr z⟩, if_pos ⟨mr x, mr z⟩]; congr 1
    --> d : ℕ;  x : d ∈ rg (nch (tb (jt b)));  c : ℕ;  y : c ∈ rg (nch (tb (jt a)));  j : ℕ
    --> z : j ∈ rg (kc2 (tb (jt a)) c (tb (jt b)) d)  ⊢ (long)
    sg p u; sg q v; /-> p : ℕ;  u : p ∈ rg (ns 2 (c1 (tb (jt b)) d));  q : ℕ;  v : q ∈ rg (ns 2 (c2 (tb (jt b)) d))  ⊢ (long) -/ rw [if_pos ⟨mr u, mr v, mr z⟩]
  · sg x k; congr 2; have X := A_x F 1 (by omega) x (mr k); rw [RG_eq F h]; sg c _h; sg j z
    --> x : ℕ;  k : x ∈ rg NX2;  X : xp 1 x < M ∧ xq 1 x < M;  c : ℕ;  _h : c ∈ rg (nch (tb (jt a)));  j : ℕ
    --> z : j ∈ rg (kn (ol 2 (xp 1 x) + c1 (tb (jt a)) c) (ol 2 (xq 1 x) + c2 (tb (jt a)) c))  ⊢ (long)
    rw [if_pos ⟨(A_o F 2 (by omega) _ X.1).2.1, (A_o F 2 (by omega) _ X.2).2.1, mr z⟩]; /-> ⊢ AY (ja a) c (om 2 (xp 1 x)) (om 2 (xq 1 x)) j * X0 (jt a) (c1 (tb (jt a)) c) (c2 (tb (jt a)) c) (os 2 (xp 1 x)) (os 2 (xq 1 x)) j = AY (ja a) c (om 2 (xp 1 x)) (om 2 (xq 1 x)) j * X0 (jt a) (c1 (tb (jt a)) c) (c2 (tb (jt a)) c) (sid 2 (ol 2 (xp 1 x)) (on 2 (xp 1 x))) (sid 2 (ol 2 (xq 1 x)) (on 2 (xq 1 x))) j -/ rfl
lemma d2_x {e} (h : e < 2) {z : V2} (k : ∀ p < M, ∀ q < M, mx e p q = 1 ∨ z p q = 0) (y) : d2 M z y = ∑ x ∈ rg (nx e), z (xp e x) (xq e x)*y (xp e x) (xq e x) := by
  trans ∑ p ∈ rg M, ∑ q ∈ rg M, mx e p q*(z p q*y p q)
  --> ⊢ ((d2 M) z) y = ∑ p ∈ rg M, ∑ q ∈ rg M, ↑(mx e p q) * (z p q * y p q)
  · rw [d2_ap]; sg p a; sg q b; /-> p : ℕ;  a : p ∈ rg M;  q : ℕ;  b : q ∈ rg M  ⊢ z p q * y p q = ↑(mx e p q) * (z p q * y p q) -/ rcases k p (mr a) q (mr b) with e | e <;> simp [e]
  --> ⊢ ∑ p ∈ rg M, ∑ q ∈ rg M, ↑(mx e p q) * (z p q * y p q) = …
  simp only [mx, Nat.cast_sum, sum_mul, ← sum_comm (s := rg (nx e))]; sg x m; /-> x : ℕ;  m : x ∈ rg (nx e)  ⊢ ∑ y_1 ∈ rg M, ∑ y_2 ∈ rg M, ↑(if xp e x = y_1 ∧ xq e x = y_2 then 1 else 0) * (z y_1 y_2 * y y_1 y_2) = … -/ simp [ite_and, A_x F e h x (mr m)]
lemma ER_c (x y) : Q4 M (ER 2) x y = Q4 M (ER 2) y x := by
  simp only [Q4, d2_ap, ap4_ap, mul_sum, ← sum_product' (rg M) (rg M)]; rw [sum_comm]; sg a h; sg b k; simp only [mem_product, mem_range] at h k
  --> a b : ℕ × ℕ;  h : a.1 < M ∧ a.2 < M;  k : b.1 < M ∧ b.2 < M
  --> ⊢ x b.1 b.2 * (ER 2 a.1 a.2 b.1 b.2 * y a.1 a.2) = y a.1 a.2 * (ER 2 b.1 b.2 a.1 a.2 * x b.1 b.2)
  have t : 2 < 3 := by omega
  rw [ER, ER, ← (eri_ok F t h.1 h.2 k.1 k.2).2, ((eri_ok F t k.1 k.2 h.1 h.2).cg (fun _ => mul_comm _ _) (fun _ => mul_comm _ _) rfl).2]; /-> ⊢ x b.1 b.2 * (eri 2 b.1 b.2 a.1 a.2 * y a.1 a.2) = y a.1 a.2 * (eri 2 b.1 b.2 a.1 a.2 * x b.1 b.2) -/ ring
lemma two_aux {z y : V2} (hz : ∀ p < M, ∀ q < M, mx 0 p q = 1 ∨ z p q = 0) (hy : ∀ p < M, ∀ q < M, mx 1 p q = 1 ∨ y p q = 0) :
    Q4 M (ER 2) (∑ j ∈ rg NJ, d2 M (G j) z•G j+y) (∑ j ∈ rg NJ, d2 M (G j) z•G j+y) ≤ Q4 M Wg z z+ETA*d2 M z z+2*d2 M z y+Q4 M (Wv rs) y y := by
  have Z := d2_x F two_pos hz; have Y := d2_x F one_lt_two hy
  --> Z : ∀ (y : V2), ((d2 M) z) y = ∑ x ∈ rg (nx 0), z (xp 0 x) (xq 0 x) * y (xp 0 x) (xq 0 x)
  --> Y : ∀ (y_1 : V2), ((d2 M) y) y_1 = ∑ x ∈ rg (nx 1), y (xp 1 x) (xq 1 x) * y_1 (xp 1 x) (xq 1 x)
  simp only [nx, if_true, one_ne_zero, if_false] at Z Y
  --> Z : ∀ (y : V2), ((d2 M) z) y = ∑ x ∈ rg NX1, z (xp 0 x) (xq 0 x) * y (xp 0 x) (xq 0 x)
  --> Y : ∀ (y_1 : V2), ((d2 M) y) y_1 = ∑ x ∈ rg NX2, y (xp 1 x) (xq 1 x) * y_1 (xp 1 x) (xq 1 x)
  obtain ⟨u, hu⟩ : ∃ u : ℕ → ℝ, ∀ j, d2 M (G j) z = u j := ⟨_, fun _ => rfl⟩
  have U (j) : u j = ∑ x ∈ rg NX1, z (xp 0 x) (xq 0 x)*G1 x j := by rw [← hu, d2_c, Z]; /-> ⊢ ∑ x ∈ rg NX1, z (xp 0 x) (xq 0 x) * G j (xp 0 x) (xq 0 x) = ∑ x ∈ rg NX1, z (xp 0 x) (xq 0 x) * G1 x j -/ rfl
  have YY (W) : Q4 M W y y = QF NX2 (fun a b => W (xp 1 b) (xq 1 b) (xp 1 a) (xq 1 a)) fun a => y (xp 1 a) (xq 1 a) := by
    rw [Q4, Y]; sg a _h; rw [ap4_ap, ← d2_ap, d2_c, Y, mul_sum]; /-> a : ℕ;  _h : a ∈ rg NX2  ⊢ ∑ i ∈ rg NX2, y (xp 1 a) (xq 1 a) * (y (xp 1 i) (xq 1 i) * W (xp 1 i) (xq 1 i) (xp 1 a) (xq 1 a)) = ∑ j ∈ rg NX2, (fun a => y (xp 1 a) (xq 1 a)) a * … a j * (fun a => y (xp 1 a) (xq 1 a)) j -/ sr
  have e := (A_mu F).2.2.2.1
  --> e : 0 < EPS
  have f1 := frob _ _ _ u u e (le_of_add_le_of_nonneg_left (err_eq F) (by positivity))
  --> f1 : 2 * ∑ i ∈ rg NJ, u i * ∑ j ∈ rg NJ, u j * (((d2 M) (G j)) (RG i) - dl i j) ≤ EPS * (∑ i ∈ rg NJ, u i ^ 2 + ∑ j ∈ rg NJ, u j ^ 2)
  have f2 := frob _ _ _ u (fun a => y (xp 1 a) (xq 1 a)) e (le_of_add_le_of_nonneg_right (err_eq F) (by positivity))
  --> f2 : 2 * ∑ i ∈ rg NJ, u i * ∑ j ∈ rg NX2, y (xp 1 j) (xq 1 j) * (RG i (xp 1 j) (xq 1 j) - Nd i j) ≤ EPS * (∑ i ∈ rg NJ, u i ^ 2 + ∑ j ∈ rg NX2, y (xp 1 j) (xq 1 j) ^ 2)
  have P : 0 ≤ QF NX1 P11 (fun a => z (xp 0 a) (xq 0 a))+∑ a ∈ rg NX1, ∑ b ∈ rg NX2, z (xp 0 a) (xq 0 a)*P12 a b*y (xp 1 b) (xq 1 b)+QF NX2 P22 fun a => y (xp 1 a) (xq 1 a) := by
    refine (A_two F fun a => if a < NX1 then z (xp 0 a) (xq 0 a) else y (xp 1 (a-NX1)) (xq 1 (a-NX1))).trans_eq ?_
    --> ⊢ (∑ i ∈ rg (NX1 + NX2), ∑ j ∈ rg (NX1 + NX2), (if i < NX1 then z (xp 0 i) (xq 0 i) else y (xp 1 (i - NX1)) (xq 1 (i - NX1))) * (fun x y => if x < NX1 then if y < NX1 then P11 x y else P12 x (y - NX1) else if y < NX1 then 0 else P22 (x - NX1) (y - NX1)) i j * if j < NX1 then z (xp 0 j) (xq 0 j) else y (xp 1 (j - NX1)) (xq 1 (j - NX1))) = …
    simp +contextual only [sum_range_add, sum_add_distrib, QF, Nat.add_sub_cancel_left, show ∀ a, ¬NX1+a < NX1 by omega, if_false, fun i => @mr i NX1, if_true, mul_zero, zero_mul, sum_const_zero, zero_add, add_zero, add_assoc]
  have p1 : QF NX1 P11 (fun a => z (xp 0 a) (xq 0 a)) = ETA*d2 M z z-2*EPS*∑ j ∈ rg NJ, u j^2 := by
    unfold P11 dl; push_cast; rw [QF_sub, QF_cm, QF_cm, QF_dg, QF_sum, Z]; simp only [sq, one_mul, U, sum_mul_sum, QF]; congr 2; /-> ⊢ ∑ k ∈ rg NJ, ∑ x ∈ rg NX1, ∑ x_1 ∈ rg NX1, z (xp 0 x) (xq 0 x) * (G1 x k * G1 x_1 k) * z (xp 0 x_1) (xq 0 x_1) = ∑ x ∈ rg NJ, ∑ i ∈ rg NX1, ∑ j ∈ rg NX1, z (xp 0 i) (xq 0 i) * G1 i x * (z (xp 0 j) (xq 0 j) * G1 j x) -/ sr
  have p2 : ∑ a ∈ rg NX1, ∑ b ∈ rg NX2, z (xp 0 a) (xq 0 a)*P12 a b*y (xp 1 b) (xq 1 b) = 2*(d2 M z y-∑ j ∈ rg NJ, u j*∑ b ∈ rg NX2, y (xp 1 b) (xq 1 b)*Nd j b) := by
    simp only [Z, U, sum_mul]; rw [sum_comm (s := rg NJ), ← sum_sub_distrib, mul_sum]; sg a h
    --> a : ℕ;  h : a ∈ rg NX1
    --> ⊢ … = 2 * (z (xp 0 a) (xq 0 a) * y (xp 0 a) (xq 0 a) - ∑ x ∈ rg NJ, z (xp 0 a) (xq 0 a) * G1 a x * ∑ b ∈ rg NX2, y (xp 1 b) (xq 1 b) * Nd x b)
    have := Y fun p q => if p = xp 0 a ∧ q = xq 0 a then 1 else 0
    --> this : (((d2 M) y) fun p q => if p = xp 0 a ∧ q = xq 0 a then 1 else 0) = ∑ x ∈ rg NX2, y (xp 1 x) (xq 1 x) * if xp 1 x = xp 0 a ∧ xq 1 x = xq 0 a then 1 else 0
    conv_lhs at this => simp [d2_ap, ite_and, A_x F 0 two_pos a (mr h)]
    --> this : y (xp 0 a) (xq 0 a) = ∑ x ∈ rg NX2, y (xp 1 x) (xq 1 x) * if xp 1 x = xp 0 a ∧ xq 1 x = xq 0 a then 1 else 0
    rw [this]; simp only [P12, mul_sub, sub_mul, sum_sub_distrib, mul_sum, sum_mul]; rw [sum_comm (s := rg NJ)]; push_cast; congr 1 <;> sr
  have p3 : QF NX2 P22 (fun a => y (xp 1 a) (xq 1 a)) = Q4 M (Wv rs) y y-Q4 M (ER 2) y y-EPS*∑ a ∈ rg NX2, y (xp 1 a) (xq 1 a)^2 := by
    unfold P22 dl; push_cast; rw [QF_sub, QF_sub, QF_cm, QF_dg, YY, YY]; simp only [one_mul, ER, rK, Wv, eq_comm]
  have q1 : ∑ a ∈ rg NJ, u a*∑ b ∈ rg NJ, u b*dl a b = ∑ a ∈ rg NJ, u a^2 := by sg a h; /-> a : ℕ;  h : a ∈ rg NJ  ⊢ u a * ∑ b ∈ rg NJ, u b * dl a b = u a ^ 2 -/ simp [dl, mr h, sq]
  simp only [Q4_g, hu, ← sq]
  --> ⊢ Q4 M (ER 2) (∑ x ∈ rg NJ, u x • G x + y) (∑ x ∈ rg NJ, u x • G x + y) ≤ ∑ x ∈ rg NJ, u x ^ 2 + ETA * ((d2 M) z) z + 2 * ((d2 M) z) y + Q4 M (Wv rs) y y
  have s := ER_c F (∑ j ∈ rg NJ, u j•G j) y
  --> s : Q4 M (ER 2) (∑ j ∈ rg NJ, u j • G j) y = Q4 M (ER 2) y (∑ j ∈ rg NJ, u j • G j)
  have q2 : Q4 M (ER 2) y (∑ j ∈ rg NJ, u j•G j) = ∑ a ∈ rg NJ, u a*∑ b ∈ rg NX2, y (xp 1 b) (xq 1 b)*RG a (xp 1 b) (xq 1 b) := by
    simp only [Q4, map_sum, map_smul]; /-> ⊢ ∑ x ∈ rg NJ, u x • ((d2 M) y) ((ap4 M (ER 2)) (G x)) = … -/ simp only [Y, RG, smul_eq_mul]
  have q3 : Q4 M (ER 2) (∑ j ∈ rg NJ, u j•G j) (∑ j ∈ rg NJ, u j•G j) = ∑ a ∈ rg NJ, u a*∑ b ∈ rg NJ, u b*d2 M (G b) (RG a) := by simp [Q4, RG]
  simp only [mul_sub, sum_sub_distrib] at f1 f2
  --> f1 : 2 * ∑ x ∈ rg NJ, u x * ∑ x_1 ∈ rg NJ, u x_1 * ((d2 M) (G x_1)) (RG x) - 2 * ∑ x ∈ rg NJ, u x * ∑ x_1 ∈ rg NJ, u x_1 * dl x x_1 ≤ EPS * (∑ i ∈ rg NJ, u i ^ 2 + ∑ i ∈ rg NJ, u i ^ 2)
  --> f2 : 2 * ∑ x ∈ rg NJ, u x * ∑ x_1 ∈ rg NX2, y (xp 1 x_1) (xq 1 x_1) * RG x (xp 1 x_1) (xq 1 x_1) - 2 * ∑ x ∈ rg NJ, u x * ∑ x_1 ∈ rg NX2, y (xp 1 x_1) (xq 1 x_1) * Nd x x_1 ≤ …
  rw [p1, p2, p3] at P; simp only [Q4, map_add, LinearMap.add_apply] at P s q2 q3 ⊢; linarith
lemma two_body {u} (hu : u < 2) (l h : V2) (hl : ∀ p q, l p q ≠ 0 → lw u p+lw u q ≤ 16) : ∃ g,
    Q4 M Wg l l+2*Q4 M Wg h l+Q4 M (Wc Wg) h h+Q4 M (Wv we) h h-2*ETA*(d2 M l l+d2 M h h) ≤ 2*d2 M g (l+h)-Q4 M (ER 2) g g := by
  let k : V2 := fun p q => if p < 5 ∧ q < 5 then h p q else 0
  let y := ap4 M (Wv ws) h
  have m5 := (A_mu F).2.2.1
  --> m5 : 5 ≤ M
  have w0 {p} (a : p < 5) (c q) : ws c p q = 0 := if_neg (by omega)
  have y1 {c p} (a : c < 5) (b : p ∈ rg M) : y c p = ∑ s ∈ rg M, ws (min c 2) p s*h c s ∧ y p c = ∑ s ∈ rg M, ws (min c 2) p s*h s c := by
    have := rm' (a.trans_le m5); /-> this : c ∈ rg M -/ simp [y, ap4_v this b, ap4_v b this, a, w0 a]
  have A := two_aux F (z := l+k) (y := y) (fun p a q b => ((A_lw F u hu p a).2 q b).symm.imp_right fun e => by
    --> p : ℕ;  a : p < M;  q : ℕ;  b : q < M;  e : 16 < lw u p + lw u q ∧ (5 ≤ p ∨ 5 ≤ q)  ⊢ (l + k) p q = 0
    have : l p q = 0 := by by_contra z; have := hl p q z; /-> z : ¬l p q = 0;  this : lw u p + lw u q ≤ 16  ⊢ False -/ omega
    simp [k, this]; omega) fun p a q b => by
      --> p : ℕ;  a : p < M;  q : ℕ;  b : q < M  ⊢ mx 1 p q = 1 ∨ y p q = 0
      rw [or_iff_not_imp_left]; intro z; simp only [y, ap4_v (rm' a) (rm' b)]; rw [ite_eq_right_iff.2, ite_eq_right_iff.2, add_zero]
      --> z : ¬mx 1 p q = 1  ⊢ q < 5 → ∑ s ∈ rg M, ws (min q 2) p s * h s q = 0
      · exact fun c => sum_eq_zero fun s m => by simp [(A_ws F q c p a s (mr m)).resolve_left (z ·.2)]
      --> z : ¬mx 1 p q = 1  ⊢ p < 5 → ∑ s ∈ rg M, ws (min p 2) q s * h p s = 0
      · exact fun c => sum_eq_zero fun s m => by simp [(A_ws F p c q b s (mr m)).resolve_left (z ·.1)]
  --> A : Q4 M (ER 2) (∑ j ∈ rg NJ, ((d2 M) (G j)) (l + k) • G j + y) (∑ j ∈ rg NJ, ((d2 M) (G j)) (l + k) • G j + y) ≤ Q4 M Wg (l + k) (l + k) + ETA * ((d2 M) (l + k)) (l + k) + 2 * ((d2 M) (l + k)) y + Q4 M (Wv rs) y y
  refine ⟨∑ j ∈ rg NJ, d2 M (G j) (l+k)•G j+y, ?_⟩; grw [A]
  --> ⊢ … ≤ 2 * ((d2 M) (∑ j ∈ rg NJ, ((d2 M) (G j)) (l + k) • G j + y)) (l + h) - (Q4 M Wg (l + k) (l + k) + ETA * ((d2 M) (l + k)) (l + k) + 2 * ((d2 M) (l + k)) y + Q4 M (Wv rs) y y)
  have a : d2 M k y = 0 := by
    rw [d2_ap]; refine sum_eq_zero fun p a => sum_eq_zero fun q b => ?_
    --> p : ℕ;  a : p ∈ rg M;  q : ℕ;  b : q ∈ rg M  ⊢ k p q * y p q = 0
    simp only [k]; split_ifs with e; simp [y1 e.1 b, w0 e.2]; /-> e : ¬(p < 5 ∧ q < 5)  ⊢ 0 * y p q = 0 -/ simp
  have b : Q4 M (Wv we) h h = 2*d2 M h y-Q4 M (Wv rs) y y := by
    have t (c) (x y : ℕ → ℝ) (e : ∀ p ∈ rg M, y p = ∑ s ∈ rg M, ws c p s*x s) : ∑ p ∈ rg M, x p*∑ q ∈ rg M, we c p q*x q = 2*∑ p ∈ rg M, x p*∑ q ∈ rg M, ws c p q*x q-∑ p ∈ rg M, y p*∑ q ∈ rg M, rs c p q*y q := by
      have v (A : V2) (x : ℕ → ℝ) : ∑ p ∈ rg M, x p*∑ q ∈ rg M, A p q*x q = QF M A x := by simp only [QF, mul_sum, mul_assoc]
      rw [v, v, v, QF_cg (fun _ _ _ _ => rfl) fun p a => e p (rm' a), ← QF_lin, ← QF_cm, ← QF_sub]; unfold we Numerics.rw; /-> ⊢ QF M (fun p q => 2 * ws c p q - ∑ r ∈ rg M, ws c r p * ∑ r_1 ∈ rg M, rs c r r_1 * ws c r_1 q) x = QF M (fun i j => 2 * ws c i j - ∑ m ∈ rg M, ws c m i * ∑ j_1 ∈ rg M, ws c j_1 j * rs c m j_1) x -/ simp only [mul_comm (rs c _ _)]
    change _ = 2*Q4 M (Wv ws) h h-_
    --> ⊢ Q4 M (Wv we) h h = 2 * Q4 M (Wv ws) h h - Q4 M (Wv rs) y y
    simp only [Q4_v m5]; rw [mul_sum, ← sum_sub_distrib]; sg c m
    --> c : ℕ;  m : c ∈ rg 5
    --> ⊢ ∑ p ∈ rg M, h c p * ∑ q ∈ rg M, we (min c 2) p q * h c q + ∑ p ∈ rg M, h p c * ∑ q ∈ rg M, we (min c 2) p q * h q c = 2 * (∑ p ∈ rg M, h c p * ∑ q ∈ rg M, ws (min c 2) p q * h c q + ∑ p ∈ rg M, h p c * ∑ q ∈ rg M, ws (min c 2) p q * h q c) - (∑ p ∈ rg M, y c p * ∑ q ∈ rg M, rs (min c 2) p q * y c q + ∑ p ∈ rg M, y p c * ∑ q ∈ rg M, rs (min c 2) p q * y q c)
    rw [t _ _ _ fun p b => (y1 (mr m) b).1, t _ _ _ fun p b => (y1 (mr m) b).2]; /-> ⊢ 2 * … - … + (2 * ∑ p ∈ rg M, h p c * ∑ q ∈ rg M, ws (min c 2) p q * h q c - …) = 2 * (∑ p ∈ rg M, h c p * ∑ q ∈ rg M, ws (min c 2) p q * h c q + ∑ p ∈ rg M, h p c * ∑ q ∈ rg M, ws (min c 2) p q * h q c) - (∑ p ∈ rg M, y c p * ∑ q ∈ rg M, rs (min c 2) p q * y c q + ∑ p ∈ rg M, y p c * ∑ q ∈ rg M, rs (min c 2) p q * y q c) -/ ring
  have c : Q4 M (Wc Wg) h h = 2*Q4 M Wg h k-Q4 M Wg k k := by
    simp only [Q4, d2_ap, ap4_ap, mul_sum, ← sum_sub_distrib, Wc, k]; sr; /-> a✝³ : i✝³ ∈ rg M;  a✝² : i✝² ∈ rg M;  a✝¹ : i✝¹ ∈ rg M;  a✝ : i✝ ∈ rg M  ⊢ h i✝³ i✝² * ((if i✝¹ < 5 ∧ i✝ < 5 then (if i✝³ < 5 ∧ i✝² < 5 then 1 else 2) * Wg i✝¹ i✝ i✝³ i✝² else 0) * h i✝¹ i✝) = 2 * (h i✝³ i✝² * (Wg i✝¹ i✝ i✝³ i✝² * if i✝¹ < 5 ∧ i✝ < 5 then h i✝¹ i✝ else 0)) - (if i✝³ < 5 ∧ i✝² < 5 then h i✝³ i✝² else 0) * (Wg i✝¹ i✝ i✝³ i✝² * if i✝¹ < 5 ∧ i✝ < 5 then h i✝¹ i✝ else 0) -/ split_ifs <;> ring
  have d : d2 M (l+k) (l+k) ≤ 2*(d2 M l l+d2 M h h) := by
    simp only [d2_ap, ← sum_add_distrib, mul_sum]; refine sum_le_sum fun p _ => sum_le_sum fun q _ => ?_
    --> p : ℕ;  x✝¹ : p ∈ rg M;  q : ℕ;  x✝ : q ∈ rg M
    --> ⊢ (l + k) p q * (l + k) p q ≤ 2 * (l p q * l p q + h p q * h p q)
    simp only [Pi.add_apply, k]; /-> ⊢ (l p q + if p < 5 ∧ q < 5 then h p q else 0) * (l p q + if p < 5 ∧ q < 5 then h p q else 0) ≤ 2 * (l p q * l p q + h p q * h p q) -/ split_ifs <;> nlinarith [sq_nonneg (l p q-h p q), sq_nonneg (l p q), sq_nonneg (h p q)]
  have e (v w) : d2 M (∑ j ∈ rg NJ, d2 M (G j) v•G j+y) w = Q4 M Wg w v+d2 M w y := by simp [Q4_g, d2_c M y, mul_comm]
  have s : Q4 M Wg l k = Q4 M Wg k l := by simp [Q4_g, mul_comm]
  have d := mul_le_mul_of_nonneg_left d (A_mu F).2.2.2.2
  --> d : ETA * ((d2 M) (l + k)) (l + k) ≤ ETA * (2 * (((d2 M) l) l + ((d2 M) h) h))
  rw [e, b, c]; simp only [Q4, map_add, LinearMap.add_apply] at s d ⊢; /-> s : ((d2 M) l) ((ap4 M Wg) k) = ((d2 M) k) ((ap4 M Wg) l);  d : ETA * (((d2 M) l) l + ((d2 M) k) l + (((d2 M) l) k + ((d2 M) k) k)) ≤ …  ⊢ (long) -/ linarith
end
noncomputable section
open MeasureTheory Finset
set_option maxHeartbeats 1000000
set_option maxRecDepth 10000
open Numerics
open Function hiding onFun
local notation "rg" => Finset.range
lemma upd_TS {n p} {t : Tu} (h : t ∈ TS 9 n) (i) (k : p ∈ rg n) : update t i p ∈ TS 9 n := by
  rw [mTS] at *; intro j; /-> h : ∀ (i : Fin 9), t i < n;  j : Fin 9  ⊢ update t i p j < n -/ by_cases e : j = i <;> simp [e, h j, mr k]
lemma avg (n : ℕ) (i) (f : Te) : ∑ t ∈ TS 9 n, ∑ p ∈ rg n, f (update t i p) = n*∑ t ∈ TS 9 n, f t := by
  trans ∑ t ∈ TS 9 n, ∑ p ∈ rg n, f t; swap; /-> ⊢ ∑ t ∈ TS 9 n, ∑ p ∈ rg n, f t = ↑n * ∑ t ∈ TS 9 n, f t -/ simp [mul_sum]
  --> ⊢ ∑ t ∈ TS 9 n, ∑ p ∈ rg n, f (update t i p) = ∑ t ∈ TS 9 n, ∑ p ∈ rg n, f t
  simp only [← sum_product']
  --> ⊢ ∑ x ∈ TS 9 n ×ˢ rg n, f (update x.1 i x.2) = ∑ x ∈ TS 9 n ×ˢ rg n, f x.1
  have m : ∀ z ∈ TS 9 n ×ˢ rg n, (update z.1 i z.2, z.1 i) ∈ TS 9 n ×ˢ rg n := fun z h => by rw [mem_product] at *; /-> z : (Fin 9 → ℕ) × ℕ;  h : z.1 ∈ TS 9 n ∧ z.2 ∈ rg n  ⊢ (update z.1 i z.2, z.1 i).1 ∈ TS 9 n ∧ (update z.1 i z.2, z.1 i).2 ∈ rg n -/ exact ⟨upd_TS h.1 i h.2, rm' (mTS.1 h.1 i)⟩
  exact sum_nbij' _ _ m m (by simp) (by simp) (by simp)
def u2 (t : Tu) (i j : Fin 9) (p q : ℕ) := update (update t i p) j q
lemma u2_ok {i j} (h : i ≠ j) (t p q) : u2 t i j p q i = p ∧ u2 t i j p q j = q ∧ u2 (u2 t i j p q) i j = u2 t i j := by
  refine ⟨by simp [u2, h], by simp [u2], ?_⟩; ext r s l; simp only [u2, update_apply]; /-> r s : ℕ;  l : Fin 9  ⊢ (if l = j then s else if l = i then r else if l = j then q else if l = i then p else t l) = if l = j then s else if l = i then r else t l -/ grind
def slc (C : Te) (i j : Fin 9) (t : Tu) : V2 := fun p q => C (u2 t i j p q)
lemma avg2 (n : ℕ) (i j D C) : n*(n*tp n D C) = ∑ t ∈ TS 9 n, d2 n (slc D i j t) (slc C i j t) := by rw [tp, ← avg n j, ← avg n i]; /-> ⊢ ∑ t ∈ TS 9 n, ∑ p ∈ rg n, ∑ p_1 ∈ rg n, D (update (update t i p) j p_1) * C (update (update t i p) j p_1) = … -/ rfl
lemma slc_O2 {i j} (h : i ≠ j) (n W C t) : slc (O2 n W i j C) i j t = ap4 n W (slc C i j t) := by
  ext p q; /-> p q : ℕ  ⊢ slc (O2 n W i j C) i j t p q = (ap4 n W) (slc C i j t) p q -/ simp only [slc, O2, ← u2.eq_1, u2_ok h, ap4_ap]
lemma tp_c (n C D) : tp n C D = tp n D C := by simp [tp, mul_comm]
lemma tp_add (n) (C D E : Te) : tp n C (D+E) = tp n C D+tp n C E := by simp [tp, mul_add, sum_add_distrib]
def gd (W : W4) : W4 := fun r s p q => if r < M then if s < M then if p < M then if q < M then W r s p q else 0 else 0 else 0 else 0
lemma Q4_gd {n} (h : M ≤ n) (W x y) : Q4 n (gd W) x y = Q4 M W x y := by simp [Q4, d2_ap, ap4_ap, gd, sum_lt h]
def OO (n : ℕ) (W : W4) (C : Te) : Te := fun t => SJ fun i j => O2 n W i j C t
lemma B2_OO (n W D C) : B2 n W D C = tp n D (OO n W C) := by simp only [B2, tp, OO, SJ_sum, SJ_cm]
lemma OO_add (n) (W X : W4) (C t) : OO n (fun r s p q => W r s p q+X r s p q) C t = OO n W C t+OO n X C t := by simp only [OO, O2, add_mul, sum_add_distrib, SJ_add]
lemma OO_cm (n) (a : ℝ) (W : W4) (C t) : OO n (fun r s p q => a*W r s p q) C t = a*OO n W C t := by simp only [OO, O2, mul_assoc, ← mul_sum, SJ_cm]
lemma OO_sub (n) (W X : W4) (C t) : OO n (fun r s p q => W r s p q-X r s p q) C t = OO n W C t-OO n X C t := by simp only [OO, O2, sub_mul, sum_sub_distrib, SJ]
lemma OO_sw (n) (W : W4) (C t) : OO n (fun r s p q => W s r q p) C t = OO n W C t := by
  rw [OO, SJ_c]; refine SJ_cg fun i j h => ?_; rw [O2, sum_comm]; /-> i j : Fin 9;  h : i ≠ j  ⊢ ∑ y ∈ rg n, ∑ x ∈ rg n, W y x (t i) (t j) * C (update (update t j x) i y) = O2 n W i j C t -/ simp only [O2, update_comm h]
def Fj (C : Te) (j : Fin 9) : Te := fun t => C t-∑ i : Fin 9 with i.val < 5, C (t ∘ Equiv.swap i j)
section
variable {n : ℕ} {t : Tu} (m : t ∈ TS 9 n)
include m
lemma OO_fold (h : V2) (C) : OO n (fun r s p q => ((if q = s then h p r else 0)+(if p = r then h q s else 0))/8) C t = 2*∑ i, O1 n h i C t := by
  simp only [div_eq_inv_mul]; rw [OO_cm, OO_add, ← OO_sw n fun r s p q => if q = s then h p r else 0]
  --> ⊢ 8⁻¹ * (OO n (fun r s p q => if p = r then h q s else 0) C t + OO n (fun r s p q => if p = r then h q s else 0) C t) = 2 * ∑ i, O1 n h i C t
  have : OO n (fun r s p q => if p = r then h q s else 0) C t = 8*∑ i, O1 n h i C t := by
    rw [← SJ_1, SJ_c]; refine SJ_cg fun i j _ => ?_; /-> i j : Fin 9;  x✝ : i ≠ j  ⊢ O2 n (fun r s p q => if p = r then h q s else 0) i j C t = O1 n h j C t -/ simp [O2, O1, mTS.1 m]
  rw [this]; /-> ⊢ 8⁻¹ * (8 * ∑ i, O1 n h i C t + 8 * ∑ i, O1 n h i C t) = 2 * ∑ i, O1 n h i C t -/ ring
lemma OO_id (a : ℝ) (C) : OO n (fun r s p q => if p = r ∧ q = s then a else 0) C t = 72*a*C t := by
  simp [OO, O2, ite_and, mTS.1 m, SJ_1]; /-> ⊢ 8 * (9 * (a * C t)) = 72 * a * C t -/ ring
lemma OO_sp {C} (h : Anti C) : OO n Wsp C t = -6*∑ j : Fin 9 with 5 ≤ j.val, Fj C j t := by
  unfold Wsp; push_cast; rw [OO_add, OO_id m]
  --> ⊢ OO n (fun r s p q => if p = s ∧ q = r then 3 else 0) C t + 72 * 1 * C t = -6 * ∑ j with 5 ≤ ↑j, Fj C j t
  have : OO n (fun r s p q => if p = s ∧ q = r then 3 else 0) C t = SJ fun i j => 3*if spi i = spi j then -C t else if i < j then C (t ∘ Equiv.swap i j) else C (t ∘ Equiv.swap j i) := SJ_cg fun i j e => by
    --> i j : Fin 9;  e : i ≠ j
    --> ⊢ O2 n … i j C t = 3 * if spi i = spi j then -C t else if i < j then C (t ∘ ⇑(Equiv.swap i j)) else C (t ∘ ⇑(Equiv.swap j i))
    trans 3*C (t ∘ Equiv.swap j i)
    --> ⊢ O2 n (fun r s p q => if p = s ∧ q = r then 3 else 0) i j C t = 3 * C (t ∘ ⇑(Equiv.swap j i))
    · simp [O2, ite_and, mTS.1 m, Equiv.comp_swap_eq_update]
    --> ⊢ 3 * C (t ∘ ⇑(Equiv.swap j i)) = …
    rw [Equiv.swap_comm j, ite_self]; split_ifs with k; rw [h i j e k]; /-> k : ¬spi i = spi j  ⊢ 3 * C (t ∘ ⇑(Equiv.swap i j)) = 3 * C (t ∘ ⇑(Equiv.swap i j)) -/ rfl
  rw [this]; simp [SJ, sum_filter, Fin.sum_univ_succ, spi, Fj, -sum_ite, -sum_sub_distrib]; ring
lemma OO_zero {W c} (s : Sy W) (h : ∀ d, H2 (2*n) (2*n) (asy W) d c = 0) : OO n W (Am c) t = 0 := by
  obtain ⟨z, -, e⟩ := Am_z t
  --> z : ℝ;  e : ∀ (c : FV), Am c t = z * c (St t)
  have b : St t ⊆ rg (2*n) := image_subset_iff.2 fun i _ => rm' (by have := so_d t i; have := mTS.1 m i; /-> i : Fin 9;  x✝ : i ∈ univ;  this✝ : so t i / 2 = t i ∧ so t i % 2 = spi i;  this : t i < n  ⊢ so t i < 2 * n -/ omega)
  trans ∑ r ∈ rg n, ∑ s ∈ rg n, ∑ p ∈ rg n, ∑ q ∈ rg n, W r s p q*Am (∑ a ∈ rg 2, ∑ b ∈ rg 2, cr (2*p+a) (cr (2*q+b) (a2 (2*r+a) (2*s+b) c))) t
  --> ⊢ OO n W (Am c) t = ∑ r ∈ rg n, ∑ s ∈ rg n, ∑ p ∈ rg n, ∑ q ∈ rg n, W r s p q * Am (∑ a ∈ rg 2, ∑ b ∈ rg 2, (cr (2 * p + a)) ((cr (2 * q + b)) (a2 (2 * r + a) (2 * s + b) c))) t
  · simp only [Am_E2, ← SJ_cm, ← SJ_sum, OO]; refine SJ_cg fun i j _ => ?_; /-> i j : Fin 9;  x✝ : i ≠ j  ⊢ O2 n W i j (Am c) t = ∑ a ∈ rg n, ∑ a_1 ∈ rg n, ∑ a_2 ∈ rg n, ∑ a_3 ∈ rg n, W a a_1 a_2 a_3 * if t i = a_2 then if t j = a_3 then Am c (update (update t i a) j a_1) else 0 else 0 -/ simp [O2, mTS.1 m]
  --> ⊢ ∑ r ∈ rg n, ∑ s ∈ rg n, ∑ p ∈ rg n, ∑ q ∈ rg n, W r s p q * Am (∑ a ∈ rg 2, ∑ b ∈ rg 2, (cr (2 * p + a)) ((cr (2 * q + b)) (a2 (2 * r + a) (2 * s + b) c))) t = 0
  trans z*(2*H2 (2*n) (2*n) (asy W) (de (St t)) c); swap; /-> ⊢ z * (2 * H2 (2 * n) (2 * n) (asy W) (de (St t)) c) = 0 -/ simp [h]
  --> ⊢ … = z * (2 * H2 (2 * n) (2 * n) (asy W) (de (St t)) c)
  rw [H2_asy _ _ s]; simp only [e, Finset.sum_apply, mul_sum]; sg r _h; sg s _h; sg p x; sg q y; sg a u; sg a' v; rw [mem_range] at x y u v
  --> r : ℕ;  _h✝ : r ∈ rg n;  s : ℕ;  _h : s ∈ rg n;  p : ℕ;  x : p < n;  q : ℕ;  y : q < n;  a : ℕ
  --> u : a < 2;  a' : ℕ;  v : a' < 2
  --> ⊢ W r s p q * (z * (cr (2 * p + a)) ((cr (2 * q + a')) (a2 (2 * r + a) (2 * s + a') c)) (St t)) = z * (W r s p q * ((ip (2 * n)) (a2 (2 * p + a) (2 * q + a') (de (St t)))) (a2 (2 * r + a) (2 * s + a') c))
  rw [← ip_de b (cr _ _), ip_c, adj (by omega), adj (by omega)]; unfold a2; /-> ⊢ W r s p q * (z * ((ip (2 * n)) ((an (2 * q + a')) ((an (2 * p + a)) (de (St t))))) ((an (2 * s + a')) ((an (2 * r + a)) c))) = z * (W r s p q * ((ip (2 * n)) ((an (2 * q + a')) ((an (2 * p + a)) (de (St t))))) ((an (2 * s + a')) ((an (2 * r + a)) c))) -/ ring
end
lemma H2_sum {ι} (N n w d) (s : Finset ι) (a : ι → ℝ) (c : ι → FV) : H2 N n w d (∑ i ∈ s, a i•c i) = ∑ i ∈ s, a i*H2 N n w d (c i) := by
  simp only [H2, S2, a2, map_sum, map_smul, smul_eq_mul, mul_sum, ← sum_comm (s := s)]; /-> ⊢ ∑ x ∈ s, ∑ y ∈ rg n, ∑ y_1 ∈ rg y, ∑ y_2 ∈ rg n, ∑ y_3 ∈ rg y_2, w y_1 y y_3 y_2 * (a x * ((ip N) ((an y_2) ((an y_3) d))) ((an y) ((an y_1) (c x)))) = ∑ i ∈ s, ∑ x ∈ rg n, ∑ x_1 ∈ rg x, ∑ x_2 ∈ rg n, ∑ i_1 ∈ rg x_2, a i * (w x_1 x i_1 x_2 * ((ip N) ((an x_2) ((an i_1) d))) ((an x) ((an x_1) (c i)))) -/ sr
lemma expand {N} (k : ℕ) (A : ℕ → Finset ℕ) (c : FV) (i : ∀ a < k, ∀ b < k, A a = A b → a = b) (h : ∀ S ∈ N, c S ≠ 0 → ∃ a < k, A a = S) (S) (m : S ∈ (N : Set (Finset ℕ))) : c S = (∑ a ∈ rg k, c (A a)•de (A a)) S := by
  simp only [Finset.sum_apply, Pi.smul_apply, de, smul_eq_mul]
  --> ⊢ c S = ∑ c_1 ∈ rg k, c (A c_1) * if S = A c_1 then 1 else 0
  by_cases z : c S = 0
  --> z : c S = 0
  · rw [z, sum_eq_zero]; intro a _; split_ifs with e; simp [← e, z]; /-> a : ℕ;  a✝ : a ∈ rg k;  e : ¬S = A a  ⊢ c (A a) * 0 = 0 -/ simp
  --> z : ¬c S = 0
  obtain ⟨a, l, rfl⟩ := h S m z; rw [sum_eq_single_of_mem a (rm' l)]; /-> a : ℕ;  l : a < k;  m : A a ∈ N;  z : ¬c (A a) = 0  ⊢ c (A a) = c (A a) * if A a = A a then 1 else 0 -/ simp
  --> a : ℕ;  l : a < k;  m : A a ∈ N;  z : ¬c (A a) = 0
  --> ⊢ ∀ b ∈ rg k, b ≠ a → (c (A b) * if A a = A b then 1 else 0) = 0
  intro b x y; /-> b : ℕ;  x : b ∈ rg k;  y : b ≠ a -/ rw [if_neg fun e => y (i a l b (mr x) e).symm, mul_zero]
lemma dif_inj {n k o} (g : ∀ i < k, Ok n (o+i)) (h : ∀ i < k, ∀ j < i, dif (o+i) (o+j) ≠ 0) : ∀ a < k, ∀ b < k, Dt (o+a) = Dt (o+b) → a = b := by
  intro a x b y e; have p := h a x b; have q := h b y a; rw [(g a x).dif] at p; rw [(g b y).dif] at q; simp [e] at p q; /-> a : ℕ;  x : a < k;  b : ℕ;  y : b < k;  e : Dt (o + a) = Dt (o + b);  p : a ≤ b;  q : b ≤ a -/ omega
lemma lw_le {w p} (h : lw w p ≤ 16) : p < M := by by_contra e; /-> e : ¬p < M  ⊢ False -/ simp [lw, e] at h
lemma lws_lt {w S} (h : lws w S ≤ 16) : S ⊆ rg M2 := fun x m => rm' (by have := lw_le ((single_le_sum (f := fun x => lw w (x/2)) (by simp) m).trans h); unfold M2; /-> this : x / 2 < M  ⊢ x < 2 * M -/ omega)
lemma sum_cv (S : Finset ℕ) (f : ℕ → ℕ) : ∑ x ∈ S, f x = ∑ i ∈ rg 10, bit i (msk S)*f i+∑ x ∈ S with ¬x < 10, f x := by
  rw [← sum_filter_add_sum_filter_not S (· < 10), ← (msk_ok S).2, sm, sum_filter]; refine congrArg₂ _ ?_ rfl
  --> ⊢ (∑ a ∈ rg 10, if bit a (msk S) = 1 then f a else 0) = ∑ i ∈ rg 10, bit i (msk S) * f i
  sg i h; rw [bit_msk S (mr h)]; /-> i : ℕ;  h : i ∈ rg 10  ⊢ (if (if i ∈ S then 1 else 0) = 1 then f i else 0) = (if i ∈ S then 1 else 0) * f i -/ by_cases e : i ∈ S <;> simp [e]
lemma card_cv (S : Finset ℕ) : S.card = cbm 10 (msk S)+(S.filter (¬· < 10)).card := by simpa only [← card_eq_sum_ones, mul_one, cbm] using sum_cv S fun _ => 1
variable (F : Facts) {w : ℕ} (hw : w < 2)
include F hw
lemma gap {S : Finset ℕ} (c : S.card = 9) (h : ¬lws w S ≤ 16) : EE w+0.01 ≤ DD S := by
  let V := S.filter fun x => 10 ≤ x ∧ x < M2
  have v : nvv S = V.card := (card_filter _ _).symm
  have s : V ⊆ S.filter (¬· < 10) := by intro x; simp [V]; /-> x : ℕ  ⊢ x ∈ S → 10 ≤ x → x < M2 → x ∈ S ∧ 10 ≤ x -/ tauto
  have k := card_cv S; have l := card_le_card s
  --> k : #S = cbm 10 (msk S) + #({x ∈ S | ¬x < 10});  l : #V ≤ #({x ∈ S | ¬x < 10})
  obtain ⟨p, a, b, d⟩ : ∃ p, (10 ≤ p ∧ p < M2) ∧ (V.card ≠ 0 → p ∈ V) ∧ ∀ x ∈ V, kv (msk S) (nvv S) p ≤ kv (msk S) (nvv S) x := by
    rcases V.eq_empty_or_nonempty with e | e
    --> e : V = ∅
    · exact ⟨10, by have := (A_i0 F).1; unfold M2; omega, by simp [e]⟩
    --> e : V.Nonempty
    obtain ⟨p, m, d⟩ := V.exists_min_image (kv (msk S) (nvv S)) e; /-> p : ℕ;  m : p ∈ V;  d : ∀ x' ∈ V, kv (msk S) (nvv S) p ≤ kv (msk S) (nvv S) x' -/ exact ⟨p, (mem_filter.1 m).2, fun _ => m, d⟩
  rcases ((A_gap F _ (msk_ok S).1 w hw (nvv S) (by omega)).resolve_left (by omega) p a.2).resolve_left (by omega) with e | e
  --> e : cbm 10 (msk S) + nvv S = 9 ∧ nvv S ≤ 1 ∧ lwm w (msk S) + nvv S * lw w (p / 2) ≤ 16
  · refine (h (le_of_eq_of_le ?_ e.2.2)).elim
    --> ⊢ lws w S = lwm w (msk S) + nvv S * lw w (p / 2)
    rw [lws, sum_cv, ← eq_of_subset_of_card_le s (by omega), v]; refine congrArg₂ _ rfl (sum_const_nat fun x m => ?_)
    --> x : ℕ;  m : x ∈ V  ⊢ lw w (x / 2) = lw w (p / 2)
    rw [card_le_one.1 (by omega : V.card ≤ 1) x m p (b (card_ne_zero_of_mem m))]
  --> e : EE w + 1e-2 ≤ dc (msk S) (nvv S) + ↑(nvv S) * kv (msk S) (nvv S) p
  · have := card_nsmul_le_sum _ _ _ d
    --> this : #V • kv (msk S) (nvv S) p ≤ V.sum (kv (msk S) (nvv S))
    rw [← v, nsmul_eq_mul, show V.sum (kv (msk S) (nvv S)) = ∑ x ∈ S, kv (msk S) (nvv S) x from sum_filter_of_ne fun x _ z => by_contra fun e => z (if_neg e)] at this; unfold DD; /-> this : ↑(nvv S) * kv (msk S) (nvv S) p ≤ ∑ x ∈ S, kv (msk S) (nvv S) x  ⊢ EE w + 1e-2 ≤ dc (msk S) (nvv S) + ∑ x ∈ S, kv (msk S) (nvv S) x -/ linarith
lemma listed {S : Finset ℕ} (c : S.card = 9) (h : lws w S ≤ 16) (s : spc S 1 = 4) (p : (∑ x ∈ S, pf x)%2 ≠ w) : ∃ a < ln w, Dt (l0 w+a) = S := by
  have b := lws_lt h
  --> b : S ⊆ rg M2
  obtain ⟨v, l, e⟩ : ∃ v < M2, S.filter (¬· < 10) = if v < 10 then ∅ else {v} := by
    have := card_nsmul_le_sum (S.filter (¬· < 10)) (fun x => lw w (x/2)) 10 fun x m => by
      --> x : ℕ;  m : x ∈ {x ∈ S | ¬x < 10}  ⊢ 10 ≤ lw w (x / 2)
      rw [mem_filter] at m; have := mr (b m.1); unfold M2 at this; /-> m : x ∈ S ∧ ¬x < 10;  this : x < 2 * M -/ exact (A_lw F w hw (x/2) (by omega)).1.resolve_left (by omega)
    --> this : #({x ∈ S | ¬x < 10}) • 10 ≤ ∑ x ∈ S with ¬x < 10, lw w (x / 2)
    rw [lws, sum_cv] at h; rw [smul_eq_mul] at this
    --> h : ∑ i ∈ rg 10, bit i (msk S) * lw w (i / 2) + ∑ x ∈ S with ¬x < 10, lw w (x / 2) ≤ 16
    --> this : #({x ∈ S | ¬x < 10}) * 10 ≤ ∑ x ∈ S with ¬x < 10, lw w (x / 2)
    obtain e | e : (S.filter (¬· < 10)).card = 0 ∨ (S.filter (¬· < 10)).card = 1 := by omega
    · exact ⟨0, by rw [M2e F]; omega, card_eq_zero.1 e⟩
    obtain ⟨v, e⟩ := card_eq_one.1 e; have m := mem_filter.1 (e.ge (mem_singleton_self _)); /-> v : ℕ;  e : {x ∈ S | ¬x < 10} = {v};  m : v ∈ S ∧ ¬v < 10 -/ exact ⟨v, mr (b m.1), by rw [e, if_neg m.2]⟩
  have f (f : ℕ → ℕ) : ∑ x ∈ S, f x = ∑ i ∈ rg 10, bit i (msk S)*f i+if v < 10 then 0 else f v := by rw [sum_cv, e]; /-> ⊢ ∑ i ∈ rg 10, bit i (msk S) * f i + ∑ x ∈ if v < 10 then ∅ else {v}, f x = … -/ split_ifs <;> simp
  have A := A_list F _ (msk_ok S).1 v l w hw
  --> A : (cbm 10 (msk S) + if v < 10 then 0 else 1) ≠ 9 ∨ (16 < lwm w (msk S) + if v < 10 then 0 else lw w (v / 2)) ∨ (∑ i ∈ rg 10, bit i (msk S) * (i % 2) + if v < 10 then 0 else v % 2) ≠ 4 ∨ (∑ i ∈ rg 10, bit i (msk S) * pf i + if v < 10 then 0 else pf v) % 2 = w ∨ li w (msk S) v < ln w ∧ ∀ i < 9, inS (msk S) v (orb (l0 w + li w (msk S) v) i) = 1
  have g := f fun _ => 1; simp only [mul_one, ← card_eq_sum_ones] at g
  --> g : #S = ∑ x ∈ rg 10, bit x (msk S) + if v < 10 then 0 else 1
  rw [lwm, cbm, ← g, ← f pf, ← f (·%2), ← f fun x => lw w (x/2), ← spc_1, ← lws] at A
  --> A : #S ≠ 9 ∨ 16 < lws w S ∨ spc S 1 ≠ 4 ∨ (∑ x ∈ S, pf x) % 2 = w ∨ …
  obtain ⟨x, y⟩ := (((A.resolve_left (by omega)).resolve_left (by omega)).resolve_left (by omega)).resolve_left p
  --> x : li w (msk S) v < ln w;  y : ∀ i < 9, inS (msk S) v (orb (l0 w + li w (msk S) v) i) = 1
  refine ⟨_, x, eq_of_subset_of_card_le (fun z m => ?_) (by rw [(bad_ok (A_low F w hw _ x).1).1.card, c])⟩
  --> z : ℕ;  m : z ∈ Dt (l0 w + li w (msk S) v)  ⊢ z ∈ S
  obtain ⟨i, k, j⟩ := mDt.1 m; have := y i k; rw [j, inS] at this; split_ifs at this with a a'
  --> i : ℕ;  k : i < 9;  j : orb (l0 w + li w (msk S) v) i = z;  a : z < 10;  this : bit z (msk S) = 1
  · simpa [bit_msk S a] using this
  --> i : ℕ;  k : i < 9;  j : orb (l0 w + li w (msk S) v) i = z;  a : ¬z < 10;  a' : z = v;  this : 1 = 1
  · subst a'; exact (mem_filter.1 (e.ge (by simp [a]))).1
lemma schur {N} (hN : M2 ≤ N) (l h : FV) (hl : ∀ S, l S ≠ 0 → ∃ a < ln w, Dt (l0 w+a) = S) (z : l (Dt I0) = 0) (hh : ∀ S, h S ≠ 0 → S.card = 9 ∧ ¬lws w S ≤ 16) :
    EE w*(ip N l l+ip N h h) ≤ H2 M2 M2 (wa 2 0) l l+2*H2 M2 M2 (wa 2 0) h l+∑ S ∈ PS N, DD S*h S^2 := by
  have B (i k) := (A_low F w hw i k).1
  --> B : ∀ i < ln w, bad 2 0 (l0 w + i) = 0
  have K (i k) := (bad_ok (B i k)).1
  --> K : ∀ i < ln w, Ok (2 * no 2) (l0 w + i)
  have e : l = _ := funext fun S => expand (N := Set.univ) _ (fun a => Dt (l0 w+a)) l (dif_inj K fun i k => (A_low F w hw i k).2) (fun S _ => hl S) S trivial
  --> e : l = ∑ a ∈ rg (ln w), l (Dt (l0 w + a)) • de (Dt (l0 w + a))
  obtain ⟨x, hx⟩ : ∃ x : ℕ → ℝ, ∀ a, l (Dt (l0 w+a)) = x a := ⟨_, fun _ => rfl⟩
  simp only [hx] at e
  --> e : l = ∑ x_1 ∈ rg (ln w), x x_1 • de (Dt (l0 w + x_1))
  let r (S) := ∑ a ∈ rg (ln w), x a*rv 2 0 (l0 w+a) S
  have H (d) : H2 M2 M2 (wa 2 0) d l = ip M2 d r := by
    rw [e, H2_sum]; simp only [ip_ap, r, mul_sum]; rw [sum_comm]; sg a m; rw [M2, M, H2_de (K a (mr m)) le_rfl, ip_ap, mul_sum]; /-> a : ℕ;  m : a ∈ rg (ln w)  ⊢ ∑ i ∈ PS (2 * no 2), x a * (d i * rv 2 0 (l0 w + a) i) = ∑ x_1 ∈ PS (2 * no 2), d x_1 * (x a * rv 2 0 (l0 w + a) x_1) -/ sr
  have L {N} (hN : M2 ≤ N) (d) : ip N d l = ∑ a ∈ rg (ln w), x a*d (Dt (l0 w+a)) := by
    rw [e, map_sum]; sg a m; rw [map_smul, ip_de ((K a (mr m)).sub.trans (range_mono hN))]; /-> a : ℕ;  m : a ∈ rg (ln w)  ⊢ x a • d (Dt (l0 w + a)) = x a * d (Dt (l0 w + a)) -/ rfl
  have P := psdQ (A_schur F w hw) x; rw [QF_sub, QF_add, QF_dg] at P
  --> P : 0 ≤ QF (ln w) (fun i j => Hel 2 0 (l0 w + i) (l0 w + j)) x + ∑ i ∈ rg (ln w), ((if l0 w + i = I0 then PEN else 0) - EE w) * x i ^ 2 - QF (ln w) (fun i j => if j < i then 2 * NN 2 0 w (l0 w + i) (l0 w + j) else if i = j then NN 2 0 w (l0 w + i) (l0 w + j) else 0) x
  have p1 : QF (ln w) (fun i j => Hel 2 0 (l0 w+i) (l0 w+j)) x = ip M2 l r := by
    rw [ip_c, L le_rfl]; sg a m; rw [mul_sum]; sg b k; dsimp only; rw [Hel_eq (K b (mr k)) (K a (mr m))]; /-> a : ℕ;  m : a ∈ rg (ln w);  b : ℕ;  k : b ∈ rg (ln w)  ⊢ x a * rv 2 0 (l0 w + b) (Dt (l0 w + a)) * x b = x a * (x b * rv 2 0 (l0 w + b) (Dt (l0 w + a))) -/ ring
  have p2 : ∑ i ∈ rg (ln w), ((if l0 w+i = I0 then PEN else 0)-EE w)*x i^2 = -EE w*ip N l l := by
    rw [L hN, mul_sum]; sg a _h; split_ifs with k; simp [← hx, k, z]; rw [hx]; /-> a : ℕ;  _h : a ∈ rg (ln w);  k : ¬l0 w + a = I0  ⊢ (0 - EE w) * x a ^ 2 = -EE w * (x a * x a) -/ ring
  have tri (n) (A : V2) (s : ∀ i < n, ∀ j < n, A i j = A j i) : QF n (fun i j => if j < i then 2*A i j else if i = j then A i j else 0) x = QF n A x := by
    apply mul_left_cancel₀ (two_ne_zero (α := ℝ)); simp only [two_mul (QF _ _ _)]; nth_rw 1 [QF]; rw [sum_comm]; simp only [QF, ← sum_add_distrib]; sg i a; sg j b; rw [s i (mr a) j (mr b)]; /-> i : ℕ;  a : i ∈ rg n;  j : ℕ;  b : j ∈ rg n  ⊢ (x j * if i < j then 2 * A j i else if j = i then A j i else 0) * x i + (x i * if j < i then 2 * A j i else if i = j then A j i else 0) * x j = x i * A j i * x j + x i * A j i * x j -/ split_ifs <;> first | omega | ring
  have N1 (i a j b) := NN_eq F (w := w) (N := M2) (by omega) (by omega) (by omega) le_rfl (B i a) (B j b)
  --> N1 : ∀ i < ln w, ∀ j < ln w, NN 2 0 w (l0 w + i) (l0 w + j) = ∑ S ∈ PS M2, omg w S * rv 2 0 (l0 w + j) S * rv 2 0 (l0 w + i) S
  have p3 : QF (ln w) (fun i j => NN 2 0 w (l0 w+i) (l0 w+j)) x = ∑ S ∈ PS M2, omg w S*r S^2 := by
    rw [QF_cg N1 fun _ _ => rfl]; simp only [QF, r, sq, sum_mul, mul_sum, sum_comm (s := PS M2)]; /-> ⊢ ∑ x_1 ∈ rg (ln w), ∑ x_2 ∈ rg (ln w), ∑ i ∈ PS M2, x x_1 * (omg w i * rv 2 0 (l0 w + x_2) i * rv 2 0 (l0 w + x_1) i) * x x_2 = ∑ x_1 ∈ rg (ln w), ∑ y ∈ rg (ln w), ∑ x_2 ∈ PS M2, omg w x_2 * (x y * rv 2 0 (l0 w + y) x_2 * (x x_1 * rv 2 0 (l0 w + x_1) x_2)) -/ sr
  rw [p1, p2, tri _ _ fun i a j b => by rw [N1 i a j b, N1 j b i a]; sr, p3] at P
  --> P : 0 ≤ ((ip M2) l) r + -EE w * ((ip N) l) l - ∑ S ∈ PS M2, omg w S * r S ^ 2
  have q1 : ∑ S ∈ PS M2, (DD S-EE w)*h S^2 ≤ ∑ S ∈ PS N, (DD S-EE w)*h S^2 := sum_le_sum_of_subset_of_nonneg (powerset_mono.2 (range_mono hN)) fun S _ _ => by
    --> S : Finset ℕ;  x✝¹ : S ∈ PS N;  x✝ : S ∉ PS M2  ⊢ 0 ≤ (DD S - EE w) * h S ^ 2
    by_cases k : h S = 0; simp [k]; /-> k : ¬h S = 0 -/ exact mul_nonneg (by linarith [gap F hw (hh S k).1 (hh S k).2]) (sq_nonneg _)
  have q2 : 0 ≤ ∑ S ∈ PS M2, ((DD S-EE w)*h S^2+2*(h S*r S)+omg w S*r S^2) := sum_nonneg fun S _ => by
    --> S : Finset ℕ;  x✝ : S ∈ PS M2  ⊢ 0 ≤ (DD S - EE w) * h S ^ 2 + 2 * (h S * r S) + omg w S * r S ^ 2
    rw [omg, if_neg hw.ne]; by_cases k : h S = 0; rw [k]; simp only [sq (0:ℝ), zero_mul, mul_zero, zero_add]; /-> k : h S = 0  ⊢ 0 ≤ (if lws w S ≤ 16 then 0 else 1 / max (DD S - EE w) 1e-2) * r S ^ 2 -/ split_ifs <;> positivity
    --> k : ¬h S = 0  ⊢ 0 ≤ … + (if lws w S ≤ 16 then 0 else 1 / max (DD S - EE w) 1e-2) * r S ^ 2
    have := gap F hw (hh S k).1 (hh S k).2
    --> this : EE w + 1e-2 ≤ DD S
    rw [if_neg (hh S k).2, max_eq_left (by linarith)]; /-> ⊢ 0 ≤ (DD S - EE w) * h S ^ 2 + 2 * (h S * r S) + 1 / (DD S - EE w) * r S ^ 2 -/ exact (amgm one_pos (show 0 < DD S-EE w by linarith) (h S) (r S)).trans_eq (by ring)
  rw [H, H, ip_ap _ h, ip_ap _ h]; simp only [sum_add_distrib, sub_mul, sum_sub_distrib, ← mul_sum, sq (h _)] at q1 q2 ⊢; /-> q1 : ∑ x ∈ PS M2, DD x * (h x * h x) - EE w * ∑ i ∈ PS M2, h i * h i ≤ ∑ x ∈ PS N, DD x * (h x * h x) - EE w * ∑ i ∈ PS N, h i * h i;  q2 : 0 ≤ ∑ x ∈ PS M2, DD x * (h x * h x) - EE w * ∑ i ∈ PS M2, h i * h i + 2 * ∑ i ∈ PS M2, h i * r i + ∑ x ∈ PS M2, omg w x * r x ^ 2  ⊢ EE w * (((ip N) l) l + ∑ S ∈ PS N, h S * h S) ≤ ((ip M2) l) r + 2 * ∑ S ∈ PS M2, h S * r S + ∑ x ∈ PS N, DD x * (h x * h x) -/ linarith
end
noncomputable section
open MeasureTheory Finset
set_option maxHeartbeats 1000000
set_option maxRecDepth 10000
open Numerics
open Function hiding onFun
local notation "rg" => Finset.range
attribute [local irreducible] TS amp
def lwt (w) (t : Tu) := ∑ i, lw w (t i)
def Cl (w : ℕ) (C : Te) : Te := fun t => (if lwt w t ≤ 16 then 1 else 0)*C t
def Ch (w : ℕ) (C : Te) : Te := fun t => (if lwt w t ≤ 16 then 0 else 1)*C t
lemma Clh (w C) : Cl w C+Ch w C = C := by ext t; simp only [Cl, Ch, Pi.add_apply]; /-> t : Tu  ⊢ (if lwt w t ≤ 16 then 1 else 0) * C t + (if lwt w t ≤ 16 then 0 else 1) * C t = C t -/ split_ifs <;> simp
lemma Clh2 (w n C) : tp n (Cl w C) (Cl w C)+tp n (Ch w C) (Ch w C) = tp n C C := by simp only [tp, ← sum_add_distrib, Cl, Ch]; sr; /-> i✝ : Fin 9 → ℕ;  a✝ : i✝ ∈ TS 9 n  ⊢ (if lwt w i✝ ≤ 16 then 1 else 0) * C i✝ * ((if lwt w i✝ ≤ 16 then 1 else 0) * C i✝) + (if lwt w i✝ ≤ 16 then 0 else 1) * C i✝ * ((if lwt w i✝ ≤ 16 then 0 else 1) * C i✝) = C i✝ * C i✝ -/ split_ifs <;> simp
lemma lwt_lt {w t} (h : lwt w t ≤ 16) (i) : t i < M := lw_le ((single_le_sum (f := fun i => lw w (t i)) (by simp) (mem_univ i)).trans h)
lemma Cl_z {w C t} (i) (h : ¬t i < M) : Cl w C t = 0 := by rw [Cl, if_neg fun e => h (lwt_lt e i), zero_mul]
lemma sum_St {t} (h : Injective (so t)) (f : ℕ → ℕ) : ∑ x ∈ St t, f x = ∑ i, f (so t i) := sum_image h.injOn
lemma Ws_sy : Sy Ws := fun r s p q => by simp [Ws, add_comm]
lemma Wsp_sy : Sy Wsp := fun r s p q => by simp [Wsp, and_comm]
lemma gd_sy {W} (h : Sy W) : Sy (gd W) := fun r s p q => by simp only [gd, h r s]; /-> ⊢ (if r < M then if s < M then if p < M then if q < M then W s r q p else 0 else 0 else 0 else 0) = if s < M then if r < M then if q < M then if p < M then W s r q p else 0 else 0 else 0 else 0 -/ grind
lemma tp_in {n} (h : M ≤ n) (D) {X Y : Te} (a : ∀ t i, ¬t i < M → X t = 0) (b : ∀ t, (∀ i, t i < M) → X t = Y t) : tp n D X = tp M D Y := by
  symm; refine sum_subset_zero_on_sdiff (fun t m => mTS.2 fun i => (mTS.1 m i).trans_le h) (fun t m => ?_) fun t m => by rw [b t (mTS.1 m)]
  --> t : Fin 9 → ℕ;  m : t ∈ TS 9 n \ TS 9 M  ⊢ D t * X t = 0
  obtain ⟨i, e⟩ := not_forall.1 (_root_.mt mTS.2 (mem_sdiff.1 m).2); /-> i : Fin 9;  e : ¬t i < M -/ simp [a t i e]
lemma B2_sym (n) {W X : W4} (h : ∀ r s p q, X r s p q = 2⁻¹*(W r s p q+W s r q p)) (D C) : B2 n W D C = B2 n X D C := by
  rw [show X = _ from funext₂ fun r s => funext₂ (h r s)]; simp only [B2_OO]; congr 1; ext t; rw [OO_cm, OO_add, OO_sw n W]; /-> t : Tu  ⊢ OO n W C t = 2⁻¹ * (OO n W C t + OO n W C t) -/ ring
lemma h1_gd (p q) : h1 p q = if p < M then if q < M then h1 p q else 0 else 0 := by unfold h1; /-> ⊢ (if p < M ∧ q < M ∧ om 2 p = om 2 q then hr (ol 2 p) («on» 2 p) («on» 2 q) else 0) = if p < M then if q < M then if p < M ∧ q < M ∧ om 2 p = om 2 q then hr (ol 2 p) («on» 2 p) («on» 2 q) else 0 else 0 else 0 -/ grind
lemma S2_lt {k n} (h : k ≤ n) (f : V2) : S2 n (fun p q => if q < k then f p q else 0) = S2 k f := by simp [S2, sum_lt h]
variable (F : Facts) {w n : ℕ} (hw : w < 2) (hn : M ≤ n)
include F
lemma gWs (r s p q) : gd Ws r s p q = 2⁻¹*(gd Wg r s p q+gd Wg s r q p) := by
  unfold gd; by_cases a : p < M <;> by_cases b : q < M <;> simp [a, b, Ws, Wm_eq F]; /-> a : p < M;  b : q < M  ⊢ (if r < M then if s < M then (Wg r s p q + Wg s r q p) / 2 else 0 else 0) = 2⁻¹ * ((if r < M then if s < M then Wg r s p q else 0 else 0) + if s < M then if r < M then Wg s r q p else 0 else 0) -/ split_ifs <;> ring
include hn
lemma low_part {C} (A : Anti (Cl w C)) (P : ∀ j : Fin 9, 5 ≤ j.val → ∀ t, Fj C j t = 0) (D) : B2 n (gd Wg) D (Cl w C)+2*B1 n h1 D (Cl w C) = B2 M WL D (Cl w C) := by
  have a : B2 n (gd Ws) D (Cl w C) = B2 M Ws D (Cl w C) := SJ_cg fun i j e => tp_in hn D (fun t l h => by
    --> i j : Fin 9;  e : i ≠ j;  t : Tu;  l : Fin 9;  h : ¬t l < M  ⊢ O2 n (gd Ws) i j (Cl w C) t = 0
    by_cases x : l = i; /-> x : l = i -/ simp [O2, gd, ← x, h]
    --> x : ¬l = i
    by_cases y : l = j; /-> y : l = j -/ simp [O2, gd, ← y, h]
    --> y : ¬l = j
    exact sum_eq_zero fun r _ => sum_eq_zero fun s _ => by rw [Cl_z l (by simpa [x, y] using h), mul_zero]) fun t h => by simp [O2, gd, h, sum_lt hn]
  have b : B1 n h1 D (Cl w C) = B1 M h1 D (Cl w C) := scg fun i _ => tp_in hn D (fun t l h => by
    --> i : Fin 9;  x✝ : i ∈ univ;  t : Tu;  l : Fin 9;  h : ¬t l < M  ⊢ O1 n h1 i (Cl w C) t = 0
    by_cases x : l = i; simp [O1, h1, ← x, h]
    --> x : ¬l = i
    exact sum_eq_zero fun r _ => by rw [Cl_z l (by simpa [x] using h), mul_zero]) fun t h => by
      --> i : Fin 9;  x✝ : i ∈ univ;  t : Tu;  h : ∀ (i : Fin 9), t i < M
      --> ⊢ O1 n h1 i (Cl w C) t = O1 M h1 i (Cl w C) t
      simp only [O1, ← sum_lt hn]; sg r _h; /-> r : ℕ;  _h : r ∈ rg n  ⊢ h1 (t i) r * Cl w C (update t i r) = if r < M then h1 (t i) r * Cl w C (update t i r) else 0 -/ split_ifs with e <;> simp [h1, e]
  rw [B2_sym n (gWs F), a, b]; simp only [B2_OO, B1, tp]; rw [sum_comm, mul_sum, ← sum_add_distrib]; sg t m
  --> t : Fin 9 → ℕ;  m : t ∈ TS 9 M
  --> ⊢ D t * OO M Ws (Cl w C) t + 2 * ∑ x, D t * O1 M h1 x (Cl w C) t = D t * OO M WL (Cl w C) t
  rw [WL_e]; unfold WL_f; rw [OO_sub, OO_add, OO_cm, OO_fold m, OO_sp m A, sum_eq_zero (s := filter _ _), ← mul_sum]; /-> ⊢ D t * OO M Ws (Cl w C) t + 2 * (D t * ∑ i, O1 M h1 i (Cl w C) t) = D t * (OO M Ws (Cl w C) t + 2 * ∑ i, O1 M h1 i (Cl w C) t - LAM * (-6 * 0)) -/ ring
  --> ⊢ ∀ x ∈ {j | 5 ≤ ↑j}, Fj (Cl w C) x t = 0
  intro j k; have := P j (mem_filter.1 k).2 t
  --> j : Fin 9;  k : j ∈ {j | 5 ≤ ↑j};  this : Fj C j t = 0  ⊢ Fj (Cl w C) j t = 0
  have e (i) : lwt w (t ∘ Equiv.swap i j) = lwt w t := Equiv.sum_comp _ fun i => lw w (t i)
  simp only [Fj, Cl, e, ← mul_sum, ← mul_sub] at this ⊢; /-> this : C t - ∑ i with ↑i < 5, C (t ∘ ⇑(Equiv.swap i j)) = 0  ⊢ (if lwt w t ≤ 16 then 1 else 0) * (C t - ∑ i with ↑i < 5, C (t ∘ ⇑(Equiv.swap i j))) = 0 -/ rw [this, mul_zero]
lemma high_part {h} (s : Sec h) : kap*∑ S ∈ PS (2*n), DD S*h S^2 ≤ B1 n h1 (Am h) (Am h)+(B2 n (gd (Wc Wg)) (Am h) (Am h)+B2 n (gd (Wv we)) (Am h) (Am h))/2 := by
  have m5 := (A_mu F).2.2.1
  --> m5 : 5 ≤ M
  have hN : M2 ≤ 2*n := by unfold M2; /-> ⊢ 2 * M ≤ 2 * n -/ omega
  have spin (A : V2) (x : ℕ → FV) : ∑ p ∈ rg M, ∑ r ∈ rg M, A p r*∑ a ∈ rg 2, ip (2*n) (x (2*p+a)) (x (2*r+a)) = ∑ S ∈ PS (2*n), QF M2 (fun p q => if p%2 = q%2 then A (p/2) (q/2) else 0) (x · S) := by
    simp only [QF, sum_comm (s := PS _), M2, sum2, sum_range_succ, sum_range_zero, zero_add, add_zero, ← sum_add_distrib, ip_ap, mul_sum]; sr; simp [Nat.mul_add_div]; /-> a✝² : i✝² ∈ rg M;  a✝¹ : i✝¹ ∈ rg M;  i✝ : Finset ℕ;  a✝ : i✝ ∈ PS (2 * n)  ⊢ A i✝² i✝¹ * (x (2 * i✝²) i✝ * x (2 * i✝¹) i✝ + x (2 * i✝² + 1) i✝ * x (2 * i✝¹ + 1) i✝) = x (2 * i✝²) i✝ * A i✝² i✝¹ * x (2 * i✝¹) i✝ + x (2 * i✝² + 1) i✝ * A i✝² i✝¹ * x (2 * i✝¹ + 1) i✝ -/ ring
  have a : B1 n h1 (Am h) (Am h) = kap*∑ S ∈ PS (2*n), QF M2 hs (an · h S) := by
    rw [B1_Am s]; congr 1; refine Eq.trans ?_ (spin h1 (an · h))
    --> ⊢ ∑ p ∈ rg n, ∑ r ∈ rg n, h1 p r * ∑ a ∈ rg 2, ((ip (2 * n)) ((an (2 * p + a)) h)) ((an (2 * r + a)) h) = ∑ p ∈ rg M, ∑ r ∈ rg M, h1 p r * ∑ a ∈ rg 2, ((ip (2 * n)) ((an (2 * p + a)) h)) ((an (2 * r + a)) h)
    simp only [← sum_lt hn]; sg p _h; rw [ite_sum_zero]; sg r _h; /-> p : ℕ;  _h✝ : p ∈ rg n;  r : ℕ;  _h : r ∈ rg n  ⊢ … = if p < M then if r < M then … else 0 else 0 -/ split_ifs <;> simp [h1, *]
  have b : B2 n (gd (Wc Wg)) (Am h) (Am h) = kap*(2*∑ S ∈ PS (2*n), S2 M2 fun p q => (if q < 10 then 1 else 2)*(a2 p q h S*sgm h p q S)) := by
    have c (W r s p q) : gd (Wc W) r s p q = Wc (gd W) r s p q := by simp only [gd, Wc]; /-> ⊢ (if r < M then if s < M then if p < M then if q < M then if r < 5 ∧ s < 5 then (if p < 5 ∧ q < 5 then 1 else 2) * W r s p q else 0 else 0 else 0 else 0 else 0) = if r < 5 ∧ s < 5 then (if p < 5 ∧ q < 5 then 1 else 2) * if r < M then if s < M then if p < M then if q < M then W r s p q else 0 else 0 else 0 else 0 else 0 -/ split_ifs <;> simp
    rw [B2_sym n (X := Wc (gd Ws)) fun r s p q => by simp only [c, Wc, gWs F, and_comm (a := s < 5), and_comm (a := q < 5)]; split_ifs <;> ring, B2_Am s fun r s p q => by simp only [Wc, gd_sy Ws_sy r s, and_comm]]
    --> ⊢ kap * (2 * H2 (2 * n) (2 * n) (asy (Wc (gd Ws))) h h) = …
    congr 2; trans S2 10 fun r s => S2 M2 fun p q => (if q < 10 then 1 else 2)*wa 2 3 r s p q*ip (2*n) (a2 p q h) (a2 r s h)
    --> ⊢ … = S2 10 fun r s => S2 M2 fun p q => (if q < 10 then 1 else 2) * wa 2 3 r s p q * ((ip (2 * n)) (a2 p q h)) (a2 r s h)
    · rw [← S2_lt (show 10 ≤ 2*n by omega)]; refine S2_cg fun r s x _ => ?_
      --> r s : ℕ;  x : r < s;  x✝ : s < 2 * n
      --> ⊢ (S2 (2 * n) fun p q => asy (Wc (gd Ws)) r s p q * …) = if s < 10 then S2 M2 fun p q => (if q < 10 then 1 else 2) * wa 2 3 r s p q * ((ip (2 * n)) (a2 p q h)) (a2 r s h) else 0
      by_cases y : s < 10; swap; /-> y : ¬s < 10 -/ simp [y, asy, Wc, show ¬s/2 < 5 by omega, S2]
      --> y : s < 10
      rw [if_pos y, ← S2_lt hN]; refine S2_cg fun p q u _ => ?_
      --> p q : ℕ;  u : p < q;  x✝ : q < 2 * n  ⊢ … = if q < M2 then … else 0
      unfold M2; by_cases v : q < 2*M; swap; /-> v : ¬q < 2 * M  ⊢ … = if q < 2 * M then … else 0 -/ simp [v, asy, Wc, gd, show ¬q/2 < M by omega]
      --> v : q < 2 * M  ⊢ … = if q < 2 * M then … else 0
      have : r/2 < 5 ∧ s/2 < 5 ∧ r/2 < M ∧ s/2 < M ∧ p/2 < M ∧ q/2 < M ∧ (p/2 < 5 ∧ q/2 < 5 ↔ q < 10) ∧ (q/2 < 5 ∧ p/2 < 5 ↔ q < 10) := by omega
      simp [v, asy, Wc, gd, this, wa, Wk, WC]; split_ifs <;> ring
    --> ⊢ (S2 10 fun r s => S2 M2 fun p q => (if q < 10 then 1 else 2) * wa 2 3 r s p q * ((ip (2 * n)) (a2 p q h)) (a2 r s h)) = …
    have z (k f) : S2 k f = ∑ x ∈ (rg k).sigma rg, f x.2 x.1 := sum_sigma' _ _ _
    simp only [sgm, z, ip_ap, mul_sum, sum_comm (s := PS _)]; rw [sum_comm]; /-> ⊢ ∑ y ∈ (rg M2).sigma rg, ∑ x ∈ (rg 10).sigma rg, ∑ i ∈ PS (2 * n), (if y.fst < 10 then 1 else 2) * wa 2 3 x.snd x.fst y.snd y.fst * (a2 y.snd y.fst h i * a2 x.snd x.fst h i) = ∑ x ∈ (rg M2).sigma rg, ∑ y ∈ (rg 10).sigma rg, ∑ x_1 ∈ PS (2 * n), (if x.fst < 10 then 1 else 2) * (a2 x.snd x.fst h x_1 * (wa 2 3 y.snd y.fst x.snd x.fst * a2 y.snd y.fst h x_1)) -/ sr
  have c : B2 n (gd (Wv we)) (Am h) (Am h) = kap*(2*∑ S ∈ PS (2*n), ∑ i ∈ rg 10, bit i (msk S)*QF NV (fun a b => wes (min (i/2) 2) (10+a) (10+b)) fun a => an (10+a) h S) := by
    have y : Sy (gd (Wv we)) := gd_sy fun _ _ _ _ => add_comm _ _
    rw [B2_Am s y, H2_asy _ _ y]; congr 1
    --> ⊢ ∑ r ∈ rg n, ∑ s ∈ rg n, ∑ p ∈ rg n, ∑ q ∈ rg n, gd (Wv we) r s p q * ∑ a ∈ rg 2, ∑ b ∈ rg 2, ((ip (2 * n)) (a2 (2 * p + a) (2 * q + b) h)) (a2 (2 * r + a) (2 * s + b) h) = 2 * …
    trans 2*∑ i ∈ rg (2*5), ∑ p ∈ rg M, ∑ r ∈ rg M, we (min (i/2) 2) p r*∑ a ∈ rg 2, ip (2*n) (a2 (2*p+a) i h) (a2 (2*r+a) i h)
    --> ⊢ … = 2 * ∑ i ∈ rg (2 * 5), ∑ p ∈ rg M, ∑ r ∈ rg M, we (min (i / 2) 2) p r * ∑ a ∈ rg 2, ((ip (2 * n)) (a2 (2 * p + a) i h)) (a2 (2 * r + a) i h)
    · simp only [gd, ite_mul, zero_mul, sum_ite_irrel, sum_const_zero, sum_lt hn, Wv, add_mul, sum_add_distrib, ite_and]
      simp only [sum_ite_eq, sum_ite_mem, inter_self, sum_ite_irrel, sum_const_zero, sum_lt m5]
      --> ⊢ ∑ i ∈ rg 5, ∑ x ∈ rg M, ∑ x_1 ∈ rg M, we (min i 2) x_1 x * ∑ a ∈ rg 2, ∑ b ∈ rg 2, ((ip (2 * n)) (a2 (2 * i + a) (2 * x_1 + b) h)) (a2 (2 * i + a) (2 * x + b) h) + ∑ x ∈ rg M, ∑ i ∈ rg 5, ∑ x_1 ∈ rg M, we (min i 2) x_1 x * ∑ a ∈ rg 2, ∑ b ∈ rg 2, ((ip (2 * n)) (a2 (2 * x_1 + a) (2 * i + b) h)) (a2 (2 * x + a) (2 * i + b) h) = …
      rw [sum_comm (s := rg M) (t := rg 5), sum2, ← sum_add_distrib, mul_sum]; sg c _h
      --> c : ℕ;  _h : c ∈ rg 5  ⊢ (long)
      simp only [sum_range_succ, sum_range_zero, zero_add, add_zero, ← sum_add_distrib, mul_sum]; rw [sum_comm]; sr
      --> a✝¹ : i✝¹ ∈ rg M;  a✝ : i✝ ∈ rg M  ⊢ (long)
      simp [a2, an_an (2*c), an_an (2*c+1), Nat.mul_add_div]; ring
    --> ⊢ 2 * ∑ i ∈ rg (2 * 5), ∑ p ∈ rg M, ∑ r ∈ rg M, we (min (i / 2) 2) p r * ∑ a ∈ rg 2, ((ip (2 * n)) (a2 (2 * p + a) i h)) (a2 (2 * r + a) i h) = …
    congr 1; rw [sum_comm (s := PS _)]; sg i m; rw [spin _ (a2 · i h)]
    --> i : ℕ;  m : i ∈ rg 10
    --> ⊢ (∑ S ∈ PS (2 * n), QF M2 (fun p q => if p % 2 = q % 2 then we (min (i / 2) 2) (p / 2) (q / 2) else 0) fun x => a2 x i h S) = ∑ x ∈ PS (2 * n), ↑(bit i (msk x)) * QF NV … fun a => (an (10 + a)) h x
    simp only [bit_msk _ (mr m), Nat.cast_ite, Nat.cast_one, Nat.cast_zero, ite_mul, one_mul, zero_mul]
    --> ⊢ … = ∑ x ∈ PS (2 * n), if i ∈ x then … else 0
    rw [← sum_ins (by have := mr m; omega)]; sg S _h; simp only [a2, an_ap i]; split_ifs with e; /-> S : Finset ℕ;  _h : S ∈ PS (2 * n);  e : i ∈ S  ⊢ (QF M2 (fun p q => if p % 2 = q % 2 then we (min (i / 2) 2) (p / 2) (q / 2) else 0) fun x => 0) = 0 -/ simp [QF]
    --> S : Finset ℕ;  _h : S ∈ PS (2 * n);  e : i ∉ S
    --> ⊢ (QF M2 … fun x => zs S i * (an x) h (insert i S)) = QF NV … fun a => (an (10 + a)) h (insert i S)
    have z (c p q) (h : p < 10 ∨ q < 10) : we c (p/2) (q/2) = 0 := by rcases h with h | h; simp [we, ws, show ¬5 ≤ p/2 by omega]; /-> h : q < 10 -/ simp [we, ws, Numerics.rw, show ¬5 ≤ q/2 by omega]
    rw [M2e F, QF, sum_range_add, sum_eq_zero fun p k => by simp [z _ _ _ (.inl (mr k))], zero_add]; sg a _h
    --> a : ℕ;  _h : a ∈ rg NV
    --> ⊢ ∑ j ∈ rg (10 + NV), (zs S i * (an (10 + a)) h (insert i S) * if (10 + a) % 2 = j % 2 then we (min (i / 2) 2) ((10 + a) / 2) (j / 2) else 0) * (zs S i * (an j) h (insert i S)) = ∑ j ∈ rg NV, (fun a => (an (10 + a)) h (insert i S)) a * … a j * (fun a => (an (10 + a)) h (insert i S)) j
    rw [sum_range_add, sum_eq_zero fun p k => by simp [z _ _ _ (.inr (mr k))], zero_add]; sg b _h; simp only [← wes.eq_1]
    --> b : ℕ;  _h : b ∈ rg NV
    --> ⊢ … * … * (zs S i * (an (10 + b)) h (insert i S)) = (an (10 + a)) h (insert i S) * wes (min (i / 2) 2) (10 + a) (10 + b) * (an (10 + b)) h (insert i S)
    linear_combination an (10+a) h (insert i S)*wes (min (i/2) 2) (10+a) (10+b)*an (10+b) h (insert i S)*zs_sq S i
  have := mul_le_mul_of_nonneg_left (crude F hN h fun S z => by have := s S z; rw [← spc_card]; omega) kap0.le
  --> this : kap * ∑ S ∈ PS (2 * n), DD S * h S ^ 2 ≤ kap * (((∑ S ∈ PS (2 * n), QF M2 hs fun x => (an x) h S) + ∑ S ∈ PS (2 * n), S2 M2 fun p q => (if q < 10 then 1 else 2) * (a2 p q h S * sgm h p q S)) + ∑ S ∈ PS (2 * n), ∑ i ∈ rg 10, ↑(bit i (msk S)) * QF NV (fun a b => wes (min (i / 2) 2) (10 + a) (10 + b)) fun a => (an (10 + a)) h S)
  linarith
include hw
lemma finite_low {C} (A : Anti C) (P : ∀ j : Fin 9, 5 ≤ j.val → ∀ t, Fj C j t = 0) (Q : ∀ t : Tu, (∀ i, t i < M) → (∑ i, ol 2 (t i))%2 = w → C t = 0) (Z : tp M C (Am (de (Dt I0))) = 0) :
    EE w*tp n C C ≤ B1 n h1 C C+(B2 n (gd Wg) (Cl w C) (Cl w C)+2*B2 n (gd Wg) (Ch w C) (Cl w C)+B2 n (gd (Wc Wg)) (Ch w C) (Ch w C)+B2 n (gd (Wv we)) (Ch w C) (Ch w C))/2 := by
  obtain ⟨c, rfl, s⟩ := anti_ex A
  --> c : FV;  A : Anti (Am c);  P : ∀ (j : Fin 9), 5 ≤ ↑j → ∀ (t : Tu), Fj (Am c) j t = 0
  --> Q : ∀ (t : Tu), (∀ (i : Fin 9), t i < M) → (∑ i, ol 2 (t i)) % 2 = w → Am c t = 0
  --> Z : tp M (Am c) (Am (de (Dt I0))) = 0
  --> s : ∀ (S : Finset ℕ), c S ≠ 0 → ∃ t, Injective (so t) ∧ St t = S ∧ Am c t ≠ 0
  --> ⊢ EE w * tp n (Am c) (Am c) ≤ B1 n h1 (Am c) (Am c) + (B2 n (gd Wg) (Cl w (Am c)) (Cl w (Am c)) + 2 * B2 n (gd Wg) (Ch w (Am c)) (Cl w (Am c)) + B2 n (gd (Wc Wg)) (Ch w (Am c)) (Ch w (Am c)) + B2 n (gd (Wv we)) (Ch w (Am c)) (Ch w (Am c))) / 2
  have sc : Sec c := fun S z => by obtain ⟨t, i, rfl, -⟩ := s S z; simp only [spc, sum_St i, so_d]; /-> t : Tu;  i : Injective (so t);  z : c (St t) ≠ 0  ⊢ (∑ x, if spi x = 0 then 1 else 0) = 5 ∧ (∑ x, if spi x = 1 then 1 else 0) = 4 -/ decide
  have c9 (S) (z : c S ≠ 0) : S.card = 9 := by have := sc S z; rw [← spc_card]; /-> this : spc S 0 = 5 ∧ spc S 1 = 4  ⊢ spc S 0 + spc S 1 = 9 -/ omega
  have lw {t} (i : Injective (so t)) : lws w (St t) = lwt w t := by simp only [lws, sum_St i, so_d, lwt]
  let l : FV := fun S => (if lws w S ≤ 16 then 1 else 0)*c S
  let h : FV := fun S => (if lws w S ≤ 16 then 0 else 1)*c S
  have el : Cl w (Am c) = Am l := funext fun t => (Am_mul _ c (fun t => if lwt w t ≤ 16 then 1 else 0) t fun i => by rw [lw i]).symm
  have eh : Ch w (Am c) = Am h := funext fun t => (Am_mul _ c (fun t => if lwt w t ≤ 16 then 0 else 1) t fun i => by rw [lw i]).symm
  have sl : Sec l := fun S z => sc S (right_ne_zero_of_mul z)
  have sh : Sec h := fun S z => sc S (right_ne_zero_of_mul z)
  rw [tp_Am sc, M, ip_de (bad_ok (A_i0 F).2.1).1.sub] at Z
  --> Z : kap * c (Dt I0) = 0
  have S := schur F hw (N := 2*n) (by unfold M2; omega) l h (fun S z => by
    --> S : Finset ℕ;  z : l S ≠ 0  ⊢ ∃ a < ln w, Dt (l0 w + a) = S
    simp [l] at z; refine listed F hw (c9 S z.2) z.1 (sc S z.2).2 fun e => ?_
    --> z : lws w S ≤ 16 ∧ ¬c S = 0;  e : (∑ x ∈ S, pf x) % 2 = w  ⊢ False
    obtain ⟨t, i, rfl, k⟩ := s S z.2
    --> t : Tu;  i : Injective (so t);  k : Am c t ≠ 0;  z : lws w (St t) ≤ 16 ∧ ¬c (St t) = 0
    --> e : (∑ x ∈ St t, pf x) % 2 = w
    exact k (Q t (lwt_lt (lw i ▸ z.1)) (by simpa only [sum_St i, pf, so_d] using e))) (by simp [l, (mul_eq_zero.1 Z).resolve_left kap0.ne']) fun S z => by simp [h] at z; /-> S : Finset ℕ;  z : 16 < lws w S ∧ ¬c S = 0  ⊢ #S = 9 ∧ ¬lws w S ≤ 16 -/ exact ⟨c9 S z.2, z.1.not_ge⟩
  --> S : EE w * (((ip (2 * n)) l) l + ((ip (2 * n)) h) h) ≤ H2 M2 M2 (wa 2 0) l l + 2 * H2 M2 M2 (wa 2 0) h l + ∑ S ∈ PS (2 * n), DD S * h S ^ 2
  have L {d} (sd : Sec d) : B2 n (gd Wg) (Am d) (Am l)+2*B1 n h1 (Am d) (Am l) = kap*(2*H2 M2 M2 (wa 2 0) d l) := by
    rw [← el, low_part F hn (w := w) (C := Am c) (by rw [el]; exact Am_anti l) P, el, B2_Am sd fun r s p q => by rw [WL_e, WL_f, WL_f, Ws_sy r, Wsp_sy r]; ring]; /-> ⊢ kap * (2 * H2 (2 * M) (2 * M) (asy WL) d l) = kap * (2 * H2 M2 M2 (wa 2 0) d l) -/ rfl
  have ex (X Y : Te) : B1 n h1 (X+Y) (X+Y) = B1 n h1 X X+B1 n h1 X Y+B1 n h1 Y X+B1 n h1 Y Y := by
    simp only [B1, tp, O1, mul_sum, ← sum_add_distrib, Pi.add_apply]; /-> ⊢ ∑ i, ∑ x ∈ TS 9 n, ∑ i_1 ∈ rg n, (X x + Y x) * (h1 (x i) i_1 * (X (update x i i_1) + Y (update x i i_1))) = ∑ x, ∑ x_1 ∈ TS 9 n, ∑ x_2 ∈ rg n, (X x_1 * (h1 (x_1 x) x_2 * X (update x_1 x x_2)) + X x_1 * (h1 (x_1 x) x_2 * Y (update x_1 x x_2)) + Y x_1 * (h1 (x_1 x) x_2 * X (update x_1 x x_2)) + Y x_1 * (h1 (x_1 x) x_2 * Y (update x_1 x x_2))) -/ sr
  have b := ex (Cl w (Am c)) (Ch w (Am c)); rw [Clh, el, eh] at b
  --> b : B1 n h1 (Am c) (Am c) = B1 n h1 (Am l) (Am l) + B1 n h1 (Am l) (Am h) + B1 n h1 (Am h) (Am l) + B1 n h1 (Am h) (Am h)
  have b' : B1 n h1 (Am l) (Am h) = B1 n h1 (Am h) (Am l) := by rw [B1_Am sl, B1_Am sh, sum_comm]; refine congrArg _ ?_; sg p _h; sg q _h; /-> p : ℕ;  _h✝ : p ∈ rg n;  q : ℕ;  _h : q ∈ rg n  ⊢ h1 q p * ∑ a ∈ rg 2, ((ip (2 * n)) ((an (2 * q + a)) l)) ((an (2 * p + a)) h) = h1 p q * ∑ a ∈ rg 2, ((ip (2 * n)) ((an (2 * p + a)) h)) ((an (2 * q + a)) l) -/ simp only [h1s F p, ip_c _ (an _ l)]
  rw [← Clh2 w, el, eh, tp_Am sl, tp_Am sh]
  --> ⊢ EE w * (kap * ((ip (2 * n)) l) l + kap * ((ip (2 * n)) h) h) ≤ B1 n h1 (Am c) (Am c) + (B2 n (gd Wg) (Am l) (Am l) + 2 * B2 n (gd Wg) (Am h) (Am l) + B2 n (gd (Wc Wg)) (Am h) (Am h) + B2 n (gd (Wv we)) (Am h) (Am h)) / 2
  linarith [L sl, L sh, high_part F hn sh, mul_le_mul_of_nonneg_left S kap0.le]
end
noncomputable section
open MeasureTheory Finset
set_option maxHeartbeats 1000000
set_option maxRecDepth 10000
open Numerics
open Function hiding onFun
local notation "rg" => Finset.range
abbrev Cf := Fin 9 → Space
abbrev Fam := ℕ → Space → ℝ
structure ON (n : ℕ) (u : Fam) : Prop where
  c : ∀ p < n, Continuous (u p)
  b : ∀ p < n, Bd 0 (u p)
  o : ∀ p < n, ∀ q < n, HI (fun x => u p x*u q x) (if p = q then 1 else 0)
def pro (u : Fam) (t : Tu) (x : Cf) := ∏ i, u (t i) (x i)
def TF (n : ℕ) (u : Fam) (C : Te) (x : Cf) := ∑ t ∈ TS 9 n, C t*pro u t x
def rst (u : Fam) (i : Fin 9) (t : Tu) (x : Cf) := ∏ l ∈ univ.erase i, u (t l) (x l)
def TG (n : ℕ) (u g : Fam) (i : Fin 9) (C : Te) (x : Cf) := ∑ t ∈ TS 9 n, C t*(g (t i) (x i)*rst u i t x)
lemma TF_TG (n u i C x) : TF n u C x = TG n u u i C x := by sg t _h; /-> t : Fin 9 → ℕ;  _h : t ∈ TS 9 n  ⊢ C t * pro u t x = C t * (u (t i) (x i) * rst u i t x) -/ rw [pro, ← mul_prod_erase _ _ (mem_univ i), rst]
lemma HI.pi {k} {f : Fin k → Space → ℝ} {v : Fin k → ℝ} (h : ∀ i, HI (f i) (v i)) : HI (fun x : Fin k → Space => ∏ i, f i (x i)) (∏ i, v i) :=
  ⟨Integrable.fintype_prod fun i => (h i).1, by rw [integral_fintype_prod_volume_eq_prod]; simp only [(h _).2]⟩
lemma HI.pr {α β : Type} [MeasureSpace α] [MeasureSpace β] [SFinite (volume : Measure α)] [SFinite (volume : Measure β)] {f : α → ℝ} {g : β → ℝ} {v w} (h : HI f v) (k : HI g w) : HI (fun z : α × β => f z.1*g z.2) (v*w) :=
  ⟨h.1.mul_prod k.1, by rw [← h.2, ← k.2]; exact integral_prod_mul f g⟩
lemma HI.mp {α β : Type} [MeasureSpace α] [MeasureSpace β] {f : β → ℝ} {v} (h : HI f v) {e : α → β} (m : MeasurePreserving e) : HI (fun x => f (e x)) v :=
  ⟨m.integrable_comp_of_integrable h.1, by rw [← integral_map m.aemeasurable (m.map_eq ▸ h.1.1), m.map_eq, h.2]⟩
lemma HI.pi1 {f : Fin 9 → Space → ℝ} {v : Fin 9 → ℝ} (h : ∀ i, HI (f i) (v i)) (i) {g : Space → ℝ} {w} (k : HI g w) : HI (fun x : Cf => g (x i)*∏ l ∈ univ.erase i, f l (x l)) (w*∏ l ∈ univ.erase i, v l) := by
  refine (HI.pi (f := fun l => if l = i then g else f l) (v := fun l => if l = i then w else v l) fun l => by split_ifs; exacts [k, h l]).cg (fun x => ?_) ?_ <;>
    rw [← mul_prod_erase _ _ (mem_univ i), if_pos rfl] <;> exact congrArg _ (prod_congr rfl fun l m => by rw [if_neg (ne_of_mem_erase m)])
lemma mp2 (i : Fin 9) (j : Fin 8) : MeasurePreserving fun x : Cf => ((x i, x (i.succAbove j)), fun l => x (i.succAbove (j.succAbove l))) :=
  (volume_preserving_prodAssoc.symm _).comp (((MeasurePreserving.id volume).prod (volume_preserving_piFinSuccAbove (fun _ => Space) j)).comp (volume_preserving_piFinSuccAbove (fun _ => Space) i))
lemma HI.pi2 {f : Fin 9 → Space → ℝ} {v : Fin 9 → ℝ} (h : ∀ i, HI (f i) (v i)) {i j e w} (n : i ≠ j) (k : EI e (f i) (f j) w) : HI (fun x : Cf => kr e (x i) (x j)*∏ l, f l (x l)) (w*∏ l, if l = i ∨ l = j then 1 else v l) := by
  obtain ⟨j, rfl⟩ := Fin.exists_succAbove_eq n.symm
  --> j : Fin 8;  n : i ≠ i.succAbove j;  k : EI e (f i) (f (i.succAbove j)) w
  --> ⊢ HI (fun x => kr e (x i) (x (i.succAbove j)) * ∏ l, f l (x l)) (w * ∏ l, if l = i ∨ l = i.succAbove j then 1 else v l)
  refine ((HI.pr k (HI.pi fun l => h (i.succAbove (j.succAbove l)))).mp (mp2 i j)).cg (fun x => ?_) ?_ <;> rw [Fin.prod_univ_succAbove _ i, Fin.prod_univ_succAbove _ j]
  --> x : Cf  ⊢ (long)
  ring; /-> ⊢ w * ((if i = i ∨ i = i.succAbove j then 1 else v i) * ((if i.succAbove j = i ∨ i.succAbove j = i.succAbove j then 1 else v (i.succAbove j)) * ∏ i_1, if i.succAbove (j.succAbove i_1) = i ∨ i.succAbove (j.succAbove i_1) = i.succAbove j then 1 else v (i.succAbove (j.succAbove i_1)))) = w * ∏ i_1, v (i.succAbove (j.succAbove i_1)) -/ simp
lemma aeij {i j : Fin 9} (n : i ≠ j) : ∀ᵐ x : Cf, x i ≠ x j := by
  obtain ⟨j, rfl⟩ := Fin.exists_succAbove_eq n.symm
  --> j : Fin 8;  n : i ≠ i.succAbove j  ⊢ ∀ᵐ (x : Cf), x i ≠ x (i.succAbove j)
  exact (Measure.quasiMeasurePreserving_fst.comp (mp2 i j).quasiMeasurePreserving).ae aene
section
variable {n : ℕ} {u : Fam} (U : ON n u)
include U
lemma ON.cp {t} (m : t ∈ TS 9 n) : Continuous (pro u t) := continuous_finsetProd _ fun i _ => (U.c _ (mTS.1 m i)).comp (continuous_apply i)
lemma ON.oo {t s : Tu} (a : t ∈ TS 9 n) (b : s ∈ TS 9 n) (l) : HI (fun x => u (t l) x*u (s l) x) (if t l = s l then 1 else 0) := U.o _ (mTS.1 a l) _ (mTS.1 b l)
lemma ON.i0 (D C) : HI (fun x => TF n u D x*TF n u C x) (tp n D C) := by
  refine (HI.bil _ _ D C fun t a s b => (HI.pi (U.oo a b)).cg (fun x => prod_mul_distrib.symm) rfl).cg (fun _ => rfl) ?_
  --> ⊢ tp n D C = ∑ i ∈ TS 9 n, ∑ j ∈ TS 9 n, D i * C j * ∏ i_1, if i i_1 = j i_1 then 1 else 0
  sg t m; simp only [Fintype.prod_boole, ← funext_iff]; /-> t : Fin 9 → ℕ;  m : t ∈ TS 9 n  ⊢ D t * C t = ∑ x ∈ TS 9 n, D t * C x * if t = x then 1 else 0 -/ simp [m]
lemma ON.i1 (i) {f g : Fam} {h : V2} (H : ∀ p < n, ∀ q < n, HI (fun x => f p x*g q x) (h p q)) (D C) : HI (fun x => TG n u f i D x*TG n u g i C x) (tp n D (O1 n h i C)) := by
  refine (HI.bil _ _ D C (f := fun t x => f (t i) (x i)*rst u i t x) (g := fun t x => g (t i) (x i)*rst u i t x) fun t a s b => (HI.pi1 (U.oo a b) i (H _ (mTS.1 a i) _ (mTS.1 b i))).cg (fun x => by simp only [rst, prod_mul_distrib]; ring) rfl).cg (fun _ => rfl) ?_
  --> ⊢ tp n D (O1 n h i C) = ∑ i_1 ∈ TS 9 n, ∑ j ∈ TS 9 n, D i_1 * C j * (h (i_1 i) (j i) * ∏ l ∈ univ.erase i, if i_1 l = j l then 1 else 0)
  sg t m; simp only [prod_boole, mul_ite, mul_one, mul_zero, ← sum_filter, O1, mul_sum]
  --> t : Fin 9 → ℕ;  m : t ∈ TS 9 n
  --> ⊢ ∑ i_1 ∈ rg n, D t * (h (t i) i_1 * C (update t i i_1)) = ∑ a ∈ TS 9 n with ∀ i_1 ∈ univ.erase i, t i_1 = a i_1, D t * C a * h (t i) (a i)
  refine sum_nbij' (update t i) (· i) (fun p k => mem_filter.2 ⟨upd_TS m i k, by simp +contextual⟩) (fun s k => rm' (mTS.1 (mem_filter.1 k).1 i)) (by simp) (fun s k => ?_) fun p _ => by simp; /-> p : ℕ;  x✝ : p ∈ rg n  ⊢ D t * (h (t i) p * C (update t i p)) = D t * C (update t i p) * h (t i) p -/ ring
  --> s : Tu;  k : s ∈ {a ∈ TS 9 n | ∀ i_1 ∈ univ.erase i, t i_1 = a i_1}  ⊢ update t i (s i) = s
  have := (mem_filter.1 k).2; /-> this : ∀ i_1 ∈ univ.erase i, t i_1 = s i_1 -/ simpa [update_eq_iff] using this
lemma ON.i2 {i j e} (d : i ≠ j) {W : W4} (H : ∀ p < n, ∀ q < n, ∀ r < n, ∀ s < n, EI e (fun x => u p x*u r x) (fun x => u q x*u s x) (W r s p q)) (D C) : HI (fun x => kr e (x i) (x j)*(TF n u D x*TF n u C x)) (tp n D (O2 n W i j C)) := by
  refine (HI.sum _ fun t a => HI.sum _ fun s b => (HI.pi2 (U.oo a b) d (H _ (mTS.1 a i) _ (mTS.1 a j) _ (mTS.1 b i) _ (mTS.1 b j))).cm (D t*C s)).cg (fun x => by rw [TF, TF, sum_mul_sum]; simp only [mul_sum, pro, prod_mul_distrib]; sr) ?_
  --> ⊢ tp n D (O2 n W i j C) = ∑ i_1 ∈ TS 9 n, ∑ i_2 ∈ TS 9 n, D i_1 * C i_2 * (W (i_2 i) (i_2 j) (i_1 i) (i_1 j) * ∏ l, if l = i ∨ l = j then 1 else if i_1 l = i_2 l then 1 else 0)
  sg t m; simp only [← ite_or, prod_boole, mul_ite, mul_one, mul_zero, ← sum_filter, O2, mul_sum]; rw [← sum_product']
  --> t : Fin 9 → ℕ;  m : t ∈ TS 9 n
  --> ⊢ ∑ x ∈ rg n ×ˢ rg n, D t * (W x.1 x.2 (t i) (t j) * C (update (update t i x.1) j x.2)) = ∑ a ∈ TS 9 n with ∀ i_1 ∈ univ, (i_1 = i ∨ i_1 = j) ∨ t i_1 = a i_1, D t * C a * W (a i) (a j) (t i) (t j)
  refine sum_nbij' (fun z => u2 t i j z.1 z.2) (fun s => (s i, s j)) (fun z k => mem_filter.2 ⟨upd_TS (upd_TS m i (mem_product.1 k).1) j (mem_product.1 k).2, by simp only [u2, update_apply]; grind⟩) (fun s k => by simp [mTS.1 (mem_filter.1 k).1]) (by simp [u2_ok d]) (fun s k => ?_) fun p _ => by simp [u2, d]; /-> p : ℕ × ℕ;  x✝ : p ∈ rg n ×ˢ rg n  ⊢ D t * (W p.1 p.2 (t i) (t j) * C (update (update t i p.1) j p.2)) = D t * C (update (update t i p.1) j p.2) * W p.1 p.2 (t i) (t j) -/ ring
  --> s : Fin 9 → ℕ;  k : s ∈ {a ∈ TS 9 n | ∀ i_1 ∈ univ, (i_1 = i ∨ i_1 = j) ∨ t i_1 = a i_1}
  --> ⊢ u2 t i j (s i, s j).1 (s i, s j).2 = s
  ext l; have := (mem_filter.1 k).2 l (mem_univ _); simp only [u2, update_apply]; /-> l : Fin 9;  this : (l = i ∨ l = j) ∨ t l = s l  ⊢ (if l = j then s j else if l = i then s i else t l) = s l -/ grind
end
def sco (n : ℕ) (u : Fam) (i : Fin 9) (C : Te) (x : Cf) (p : ℕ) := (n:ℝ)⁻¹*∑ t ∈ TS 9 n, C (update t i p)*rst u i t x
lemma TG_sl (n u g i C x) : TG n u g i C x = ∑ p ∈ rg n, sco n u i C x p*g p (x i) := by
  by_cases z : n = 0; /-> z : n = 0 -/ simp [z, TG, TS]
  --> z : ¬n = 0
  have z : (n:ℝ) ≠ 0 := by simpa
  rw [TG, ← inv_mul_cancel_left₀ z (∑ t ∈ TS 9 n, _), ← avg n i, sum_comm]; simp only [sco, mul_sum, sum_mul]; sg p _h; sg t _h
  --> p : ℕ;  _h✝ : p ∈ rg n;  t : Fin 9 → ℕ;  _h : t ∈ TS 9 n
  --> ⊢ (↑n)⁻¹ * (C (update t i p) * (g (update t i p i) (x i) * rst u i (update t i p) x)) = (↑n)⁻¹ * (C (update t i p) * rst u i t x) * g p (x i)
  rw [update_self, show rst u i (update t i p) x = rst u i t x from prod_congr rfl fun l m => by simp [ne_of_mem_erase m]]; /-> ⊢ (↑n)⁻¹ * (C (update t i p) * (g p (x i) * rst u i t x)) = … -/ ring
lemma sco_O1 (n u i h C x p) : sco n u i (O1 n h i C) x p = ∑ r ∈ rg n, h p r*sco n u i C x r := by
  simp only [sco, O1, update_self, update_idem, mul_sum, sum_mul]; rw [sum_comm]; /-> ⊢ ∑ y ∈ rg n, ∑ x_1 ∈ TS 9 n, (↑n)⁻¹ * (h p y * C (update x_1 i y) * rst u i x_1 x) = ∑ x_1 ∈ rg n, ∑ i_1 ∈ TS 9 n, h p x_1 * ((↑n)⁻¹ * (C (update i_1 i x_1) * rst u i i_1 x)) -/ sr
lemma TF_sl (n u i C x z) : TF n u C (update x i z) = ∑ p ∈ rg n, sco n u i C x p*u p z := by
  rw [TF_TG n u i, TG_sl]; /-> ⊢ ∑ p ∈ rg n, sco n u i C (update x i z) p * u p (update x i z i) = ∑ p ∈ rg n, sco n u i C x p * u p z -/ simp only [update_self, sco, show ∀ t, rst u i t (update x i z) = rst u i t x from fun t => prod_congr rfl fun l m => by simp [ne_of_mem_erase m]]
lemma TF_sum {ι} (n u x) (s : Finset ι) (C : ι → Te) : TF n u (fun t => ∑ i ∈ s, C i t) x = ∑ i ∈ s, TF n u (C i) x := by simp only [TF, sum_mul]; /-> ⊢ ∑ x_1 ∈ TS 9 n, ∑ i ∈ s, C i x_1 * pro u x_1 x = ∑ i ∈ s, ∑ t ∈ TS 9 n, C i t * pro u t x -/ exact sum_comm
lemma TF_cm (n u x) (a : ℝ) {C D : Te} (h : ∀ t ∈ TS 9 n, C t = a*D t) : TF n u C x = a*TF n u D x := by simp only [TF, mul_sum]; sg t m; rw [h t m]; /-> t : Fin 9 → ℕ;  m : t ∈ TS 9 n  ⊢ a * D t * pro u t x = a * (D t * pro u t x) -/ ring
lemma TF_ld {n} {u : Fam} (g : Fin 9 → Fam) (C) {x v : Cf} (h : ∀ i, ∀ p < n, LD (u p) (x i) (v i) (g i p (x i))) : LD (TF n u C) x v (∑ i, TG n u (g i) i C x) := by
  simp only [TG]; rw [sum_comm]; simp only [← mul_sum]; refine LD.sum _ fun t m => LD.cm ⟨?_⟩ _
  --> t : Fin 9 → ℕ;  m : t ∈ TS 9 n
  --> ⊢ HasDerivAt (fun t_1 => pro u t (x + t_1 • v)) (∑ i, g i (t i) (x i) * rst u i t x) 0
  exact (HasDerivAt.fun_finsetProd fun i _ => (h i _ (mTS.1 m i)).1).congr_deriv (by simp [rst, mul_comm])
abbrev Sm (f : Cf → ℝ) := ContDiff ℝ (⊤ : ℕ∞) f
lemma smd {f} (h : Sm f) (x) : DifferentiableAt ℝ f x := h.differentiable (by simp) x
lemma TF_sm (n) {u : Fam} (h : ∀ p, ContDiff ℝ (⊤ : ℕ∞) (u p)) (C) : Sm (TF n u C) :=
  ContDiff.sum fun t _ => contDiff_const.mul (contDiff_prod fun i _ => (h _).comp (contDiff_apply _ _ i))
lemma pro_sw (u t i j x) : pro u (t ∘ Equiv.swap i j) x = pro u t (x ∘ Equiv.swap i j) := by rw [pro, ← Equiv.prod_comp (Equiv.swap i j)]; /-> ⊢ ∏ i_1, u ((t ∘ ⇑(Equiv.swap i j)) ((Equiv.swap i j) i_1)) (x ((Equiv.swap i j) i_1)) = pro u t (x ∘ ⇑(Equiv.swap i j)) -/ simp [pro]
lemma sum_sw (n) (i j : Fin 9) (f : Te) : ∑ t ∈ TS 9 n, f (t ∘ Equiv.swap i j) = ∑ t ∈ TS 9 n, f t := by
  refine sum_nbij' (· ∘ Equiv.swap i j) (· ∘ Equiv.swap i j) ?_ ?_ ?_ ?_ ?_ <;> simp +contextual [mTS, comp_def]
lemma sw2 {α} (t : Fin 9 → α) (i j) : (t ∘ Equiv.swap i j) ∘ Equiv.swap i j = t := by ext; /-> ⊢ ((t ∘ ⇑(Equiv.swap i j)) ∘ ⇑(Equiv.swap i j)) x✝ = t x✝ -/ simp
lemma TF_sw (n u C i j x) : TF n u C (x ∘ Equiv.swap i j) = TF n u (fun t => C (t ∘ Equiv.swap i j)) x := by rw [TF, ← sum_sw n i j]; /-> ⊢ ∑ t ∈ TS 9 n, C (t ∘ ⇑(Equiv.swap i j)) * pro u (t ∘ ⇑(Equiv.swap i j)) (x ∘ ⇑(Equiv.swap i j)) = … -/ simp only [TF, pro_sw, sw2]
def Dp (i : Fin 9) (a : Fin 3) (f : Cf → ℝ) (x : Cf) := fderiv ℝ f x (Pi.single i (ee a))
def k1f (i : Fin 9) (f : Cf → ℝ) (x : Cf) := 2⁻¹*∑ a, Dp i a f x*Dp i a f x-22*(‖x i‖⁻¹*(f x*f x))
def Vp (x : Cf) := coulomb nuclei x+nuclearRepulsion nuclei
lemma en_split (f x) : kinetic (fun _ => 1) f x+Vp x*f x^2 = ∑ i, k1f i f x+2⁻¹*SJ fun i j => kr 0 (x i) (x j)*(f x*f x) := by
  have z : (!₂[0, 0, 0] : Space) = 0 := by ext i; /-> i : Fin 3  ⊢ !₂[0, 0, 0].ofLp i = WithLp.ofLp 0 i -/ fin_cases i <;> rfl
  have : SJ (fun i j => kr 0 (x i) (x j)*(f x*f x)) = 2*∑ i, ∑ j ∈ Iio i, kr 0 (x i) (x j)*(f x*f x) := by
    rw [two_mul]; nth_rw 1 [sum_comm' (t' := univ) (s' := Ioi) (by simp)]; rw [← sum_add_distrib]; sg i _h; simp only [kr_c 0 _ (x i)]
    --> i : Fin 9;  _h : i ∈ univ
    --> ⊢ ∑ x_1 ∈ univ.erase i, kr 0 (x i) (x x_1) * (f x * f x) = ∑ x_1 > i, kr 0 (x i) (x x_1) * (f x * f x) + ∑ x_1 < i, kr 0 (x i) (x x_1) * (f x * f x)
    rw [← sum_union (disjoint_Ioi_Iio i)]; refine sum_congr ?_ fun _ _ => rfl; ext; simp; /-> ⊢ ¬a✝ = i ↔ ¬i = a✝ -/ omega
  rw [this, inv_mul_cancel_left₀ two_ne_zero]; simp only [Vp, coulomb, kinetic, nuclei, z, nuclearRepulsion, List.map, List.sum_cons, List.sum_nil, add_zero, sub_zero, sum_mul, ← sum_add_distrib]; sg i _h
  --> i : Fin 9;  _h : i ∈ univ
  --> ⊢ ∑ x_1, (fderiv ℝ f x) (Pi.single i (EuclideanSpace.single x_1 1)) ^ 2 / (2 * 1) + (∑ j < i, 1 / ‖x i - x j‖ - 22 / ‖x i‖) * f x ^ 2 = k1f i f x + ∑ j < i, kr 0 (x i) (x j) * (f x * f x)
  simp only [k1f, Fin.sum_univ_three, Dp, ee, kr, if_true, ← sum_mul]; ring
def Tn (a : Fin 3) (f : Cf → ℝ) (x : Cf) := fderiv ℝ f x fun i => rot a (x i)
lemma hom_iff (f : Cf → ℝ) : HasOrbitalMomentum 1 f ↔ ∀ x, ∑ a, Tn a (Tn a f) x = -2*f x := by
  simp only [HasOrbitalMomentum, Fin.sum_univ_three, show -(((1:ℕ):ℝ)*((1:ℕ)+1)) = -2 by norm_num]; /-> ⊢ (∀ (x : Fin 9 → Space), turn 0 1 (turn 0 1 f) x + turn 1 2 (turn 1 2 f) x + turn 2 0 (turn 2 0 f) x = -2 * f x) ↔ ∀ (x : Cf), Tn 0 (Tn 0 f) x + Tn 1 (Tn 1 f) x + Tn 2 (Tn 2 f) x = -2 * f x -/ rfl
lemma Tn_eq (a f x) : Tn a f x = ∑ i, (x i a*Dp i (a+1) f x-x i (a+1)*Dp i a f x) := by
  simp only [Dp, ← smul_eq_mul, ← map_smul, ← map_sub, ← map_sum, Tn]; congr 1; ext i k
  --> i : Fin 9;  k : Fin 3
  --> ⊢ (rot a (x i)).ofLp k = ((∑ x_1, ((x x_1).ofLp a • Pi.single x_1 (ee (a + 1)) - (x x_1).ofLp (a + 1) • Pi.single x_1 (ee a))) i).ofLp k
  simp [Pi.single_apply, rot, ee, Finset.sum_apply]
lemma Dp_sm {f} (h : Sm f) (i a) : Sm (Dp i a f) := (h.fderiv_right (by simp)).clm_apply contDiff_const
lemma Tn_sm {f} (h : Sm f) (a) : Sm (Tn a f) := by
  rw [funext (Tn_eq a f)]; /-> ⊢ Sm fun x => ∑ i, ((x i).ofLp a * Dp i (a + 1) f x - (x i).ofLp (a + 1) * Dp i a f x) -/ exact ContDiff.sum fun i _ => ((by fun_prop : ContDiff ℝ _ fun x : Cf => x i a).mul (Dp_sm h _ _)).sub ((by fun_prop : ContDiff ℝ _ fun x : Cf => x i (a+1)).mul (Dp_sm h _ _))
lemma fd_mul {f g} (h : Sm f) (k : Sm g) (x v) : fderiv ℝ (fun x => f x*g x) x v = fderiv ℝ f x v*g x+f x*fderiv ℝ g x v := ((ldF (smd h x)).mul (ldF (smd k x))).fd (smd (h.mul k) x)
def nu (u : ℕ) (S : Finset ℕ) := ∏ x ∈ S, 1/hn (om u (x/2))
lemma Wo_sy (u) : Sy (Wo u) := fun r s p q => by simp only [Wo, and_comm, or_comm, mul_comm (lm _ (om u r) _), add_comm (if q = s then _ else _)]
def ov (u : ℕ) : Fam := fun p x => 1/hn (om u p)*ob u p x
lemma TF_nu (u n) (c : FV) : TF n (ob u) (Am fun S => nu u S*c S) = TF n (ov u) (Am c) := by
  ext x; sg t _h; rw [Am_mul _ _ (fun t => ∏ i, 1/hn (om u (t i))) t fun i => by rw [nu, St, prod_image i.injOn]; /-> x : Cf;  t : Fin 9 → ℕ;  _h : t ∈ TS 9 n;  i : Injective (so t)  ⊢ ∏ x, 1 / hn (om u (so t x / 2)) = ∏ i, 1 / hn (om u (t i)) -/ simp only [so_d]]
  --> x : Cf;  t : Fin 9 → ℕ;  _h : t ∈ TS 9 n
  --> ⊢ (∏ i, 1 / hn (om u (t i))) * Am c t * pro (ob u) t x = Am c t * pro (ov u) t x
  simp only [pro, ov, prod_mul_distrib]; /-> ⊢ (∏ i, 1 / hn (om u (t i))) * Am c t * ∏ i, ob u (t i) (x i) = Am c t * ((∏ i, 1 / hn (om u (t i))) * ∏ i, ob u (t i) (x i)) -/ ring
variable (F : Facts) {u : ℕ} (hu : u < 3)
include F hu
lemma ob_ON : ON (no u) (ob u) := ⟨fun p _ => (ob_cd u p).continuous, fun _ h => (ob_ni F hu h).b, fun _ h _ k => ob_on F hu h k⟩
lemma pro_neg {t : Tu} (h : ∀ i, t i < no u) (x) : pro (ob u) t (-x) = (-1)^(∑ i, ol u (t i))*pro (ob u) t x := by
  simp only [pro, Pi.neg_apply, ob_neg F hu (h _), prod_mul_distrib, prod_pow_eq_pow_sum]
lemma TF_L2 {c} (h : ∀ d, H2 (2*no u) (2*no u) (wa u 1) d c = 0) (x) : ∑ a, Tn a (Tn a (TF (no u) (ov u) (Am c))) x = (if u < 2 then -2 else 0)*TF (no u) (ov u) (Am c) x := by
  have T (a : Fin 3) (C) : Tn a (TF (no u) (ov u) C) = TF (no u) (ov u) fun t => ∑ i, O1 (no u) (fun p r => lo u a r p) i C t := by
    ext x; rw [Tn, (TF_ld (u := ov u) (fun _ p x => ∑ q ∈ rg (no u), lo u a p q*ov u q x) C fun i p m => ob_turn F hu m a (x i)).fd (smd (TF_sm _ (fun p => contDiff_const.mul (ob_cd u p)) _) x), TF_sum]
    --> ⊢ ∑ i, TG (no u) (ov u) (fun p x => ∑ q ∈ rg (no u), lo u (↑a) p q * ov u q x) i C x = ∑ i, TF (no u) (ov u) (O1 (no u) (fun p r => lo u (↑a) r p) i C) x
    sg i _h; simp only [TF_TG _ _ i, TG_sl, sco_O1, mul_sum, sum_mul]; rw [sum_comm]; /-> i : Fin 9;  _h : i ∈ univ  ⊢ ∑ y ∈ rg (no u), ∑ x_1 ∈ rg (no u), sco (no u) (ov u) i C x x_1 * (lo u (↑a) x_1 y * ov u y (x i)) = ∑ x_1 ∈ rg (no u), ∑ i_1 ∈ rg (no u), lo u (↑a) i_1 x_1 * sco (no u) (ov u) i C x i_1 * ov u x_1 (x i) -/ sr
  simp only [T]; rw [← TF_sum]; refine TF_cm _ _ _ _ fun t m => ?_
  --> t : Fin 9 → ℕ;  m : t ∈ TS 9 (no u)
  --> ⊢ ∑ i, ∑ i_1, O1 (no u) (fun p r => lo u (↑i) r p) i_1 (fun t => ∑ i_2, O1 (no u) (fun p r => lo u (↑i) r p) i_2 (Am c) t) t = (if u < 2 then -2 else 0) * Am c t
  have z := OO_zero m (Wo_sy u) h; generalize Am c = C at *
  --> C : Te;  z : OO (no u) (Wo u) C t = 0
  --> ⊢ ∑ i, ∑ i_1, O1 (no u) (fun p r => lo u (↑i) r p) i_1 (fun t => ∑ i_2, O1 (no u) (fun p r => lo u (↑i) r p) i_2 C t) t = (if u < 2 then -2 else 0) * C t
  have : Wo u = fun r s p q => 18*(∑ a : Fin 3, lo u a r p*lo u a s q)+9*(((if q = s then l2 u r p else 0)+(if p = r then l2 u s q else 0))/8)+if p = r ∧ q = s then (if u < 2 then 1/2 else 0) else 0 := by
    ext r s p q; rw [Wo, add_assoc, sum_range]; refine congrArg₂ _ ?_ ?_
    --> r s p q : ℕ
    --> ⊢ (if «on» u r = «on» u p ∧ «on» u s = «on» u q then 18 * ∑ i, lm (↑i) (om u r) (om u p) * lm (↑i) (om u s) (om u q) else 0) = …
    · by_cases a : «on» u r = «on» u p <;> by_cases b : «on» u s = «on» u q <;> simp [lo, a, b]
    --> r s p q : ℕ
    --> ⊢ (if p = r ∨ q = s then 9 * … / 8 + … else 0) = 9 * (((if q = s then l2 u r p else 0) + if p = r then l2 u s q else 0) / 8) + if p = r ∧ q = s then if u < 2 then 1 / 2 else 0 else 0
    · by_cases a : p = r <;> by_cases b : q = s <;> simp [a, b] <;> ring
  rw [this, OO_add, OO_add, OO_cm, OO_cm, OO_id m, OO_fold m fun p r => l2 u r p] at z
  --> z : 18 * OO (no u) (fun r s p q => ∑ a, lo u (↑a) r p * lo u (↑a) s q) C t + 9 * (2 * ∑ i, O1 (no u) (fun p r => l2 u r p) i C t) + (72 * if u < 2 then 1 / 2 else 0) * C t = 0
  trans OO (no u) (fun r s p q => ∑ a : Fin 3, lo u a r p*lo u a s q) C t+∑ i, O1 (no u) (fun p r => l2 u r p) i C t
  swap; /-> ⊢ OO (no u) (fun r s p q => ∑ a, lo u (↑a) r p * lo u (↑a) s q) C t + ∑ i, O1 (no u) (fun p r => l2 u r p) i C t = (if u < 2 then -2 else 0) * C t -/ split_ifs at z ⊢ <;> linarith
  --> ⊢ … = OO (no u) (fun r s p q => ∑ a, lo u (↑a) r p * lo u (↑a) s q) C t + ∑ i, O1 (no u) (fun p r => l2 u r p) i C t
  rw [sum_comm, OO, SJ, ← sum_add_distrib]; sg i k; simp only [O1, mul_sum, ← sum_comm (s := (univ : Finset (Fin 9)))]; rw [← sum_erase_add _ _ k]; refine congrArg₂ _ ?_ ?_
  --> i : Fin 9;  k : i ∈ univ
  --> ⊢ ∑ x ∈ univ.erase i, ∑ y, ∑ y_1 ∈ rg (no u), ∑ i_1 ∈ rg (no u), lo u (↑y) y_1 (t i) * (lo u (↑y) i_1 (update t i y_1 x) * C (update (update t i y_1) x i_1)) = ∑ j ∈ univ.erase i, O2 (no u) … i j C t
  · sg j l; simp only [O2, update_of_ne (ne_of_mem_erase l), sum_mul, ← sum_comm (s := (univ : Finset (Fin 3)))]; /-> j : Fin 9;  l : j ∈ univ.erase i  ⊢ ∑ x, ∑ x_1 ∈ rg (no u), ∑ x_2 ∈ rg (no u), lo u (↑x) x_1 (t i) * (lo u (↑x) x_2 (t j) * C (update (update t i x_1) j x_2)) = ∑ x, ∑ y ∈ rg (no u), ∑ y_1 ∈ rg (no u), lo u (↑x) y (t i) * lo u (↑x) y_1 (t j) * C (update (update t i y) j y_1) -/ sr
  --> i : Fin 9;  k : i ∈ univ
  --> ⊢ ∑ y, ∑ y_1 ∈ rg (no u), ∑ i_1 ∈ rg (no u), lo u (↑y) y_1 (t i) * (lo u (↑y) i_1 (update t i y_1 i) * C (update (update t i y_1) i i_1)) = ∑ x ∈ rg (no u), l2 u x (t i) * C (update t i x)
  · simp only [l2, sum_range (n := 3), update_self, update_idem, sum_mul, ← sum_comm (s := (univ : Finset (Fin 3)))]; sg a _h; rw [sum_comm]; /-> a : Fin 3;  _h : a ∈ univ  ⊢ ∑ y ∈ rg (no u), ∑ x ∈ rg (no u), lo u (↑a) x (t i) * (lo u (↑a) y x * C (update t i y)) = ∑ y ∈ rg (no u), ∑ i_1 ∈ rg (no u), lo u (↑a) y i_1 * lo u (↑a) i_1 (t i) * C (update t i y) -/ sr
end
noncomputable section
open MeasureTheory Finset
set_option maxHeartbeats 1000000
set_option maxRecDepth 10000
open Numerics
open Function hiding onFun
local notation "rg" => Finset.range
attribute [local irreducible] TS
def Spn (n : ℕ) (u : Fam) (f : Space → ℝ) := ∃ a : ℕ → ℝ, ∀ x, f x = ∑ p ∈ rg n, a p*u p x
lemma ext1 {n u f} (U : ON n u) (c : Continuous f) (b : Bd 0 f) : ∃ m v, n ≤ m ∧ (∀ p < n, v p = u p) ∧ ON m v ∧ Spn m v f := by
  let a (p) := ∫ x, f x*u p x
  let g (x) := f x-∑ p ∈ rg n, a p*u p x
  have gc : Continuous g := c.sub (continuous_finsetSum _ fun p m => (U.c p (mr m)).const_mul _)
  have gb : Bd 0 g := b.sub (Bd.sum _ fun p m => (U.b p (mr m)).cm _)
  by_cases z : ∀ x, g x = 0; /-> z : ∀ (x : Space), g x = 0 -/ exact ⟨n, u, le_rfl, fun _ _ => rfl, U, a, fun x => sub_eq_zero.1 (z x)⟩
  --> z : ¬∀ (x : Space), g x = 0
  obtain ⟨x, z⟩ := not_forall.1 z
  --> x : Space;  z : ¬g x = 0
  have P : 0 < ∫ x, g x*g x := integral_pos_of_integrable_nonneg_nonzero (x := x) (gc.mul gc) (gb.mul gb).int (fun x => mul_self_nonneg _) (mul_ne_zero z z)
  obtain ⟨s, s0, e⟩ : ∃ s : ℝ, 0 < s ∧ s^2 = ∫ x, g x*g x := ⟨√_, Real.sqrt_pos.2 P, Real.sq_sqrt P.le⟩
  have o {q} (h : q < n) : HI (fun x => s⁻¹*g x*u q x) 0 := (((hi (b.mul (U.b q h)).int).sub (HI.sum (rg n) fun p m => (U.o p (mr m) q h).cm (a p))).cm s⁻¹).cg (fun x => by simp only [g, mul_assoc, sub_mul, sum_mul]) (by simp [h, a])
  refine ⟨n+1, fun p => if p < n then u p else fun x => s⁻¹*g x, by omega, fun p h => if_pos h, ⟨fun p _ => ?_, fun p _ => ?_, fun p h q k => ?_⟩, fun p => if p < n then a p else s, fun x => ?_⟩
  --> p : ℕ;  x✝ : p < n + 1  ⊢ Continuous (if p < n then u p else fun x => s⁻¹ * g x)
  · split_ifs with h; /-> h : p < n  ⊢ Continuous (u p) -/ exacts [U.c p h, gc.const_mul _]
  --> p : ℕ;  x✝ : p < n + 1  ⊢ Bd 0 (if p < n then u p else fun x => s⁻¹ * g x)
  · split_ifs with h; /-> h : p < n  ⊢ Bd 0 (u p) -/ exacts [U.b p h, gb.cm _]
  --> p : ℕ;  h : p < n + 1;  q : ℕ;  k : q < n + 1
  --> ⊢ HI (fun x => (if p < n then u p else fun x => s⁻¹ * g x) x * (if q < n then u q else fun x => s⁻¹ * g x) x) (if p = q then 1 else 0)
  · by_cases x : p < n <;> by_cases y : q < n <;> simp only [x, y, if_true, if_false]
    --> z : ¬g x✝ = 0;  x : p < n;  y : q < n  ⊢ HI (fun x => u p x * u q x) (if p = q then 1 else 0)
    · exact U.o p x q y
    --> z : ¬g x✝ = 0;  x : p < n;  y : ¬q < n  ⊢ HI (fun x => u p x * (s⁻¹ * g x)) (if p = q then 1 else 0)
    · exact (o x).cg (fun _ => by ring) (if_neg (by omega))
    --> z : ¬g x✝ = 0;  x : ¬p < n;  y : q < n  ⊢ HI (fun x => s⁻¹ * g x * u q x) (if p = q then 1 else 0)
    · exact (o y).cg (fun _ => rfl) (if_neg (by omega))
    --> z : ¬g x✝ = 0;  x : ¬p < n;  y : ¬q < n
    --> ⊢ HI (fun x => s⁻¹ * g x * (s⁻¹ * g x)) (if p = q then 1 else 0)
    · exact ((hi (gb.mul gb).int).cm (s⁻¹^2)).cg (fun _ => by ring) (by rw [if_pos (by omega), ← e]; /-> ⊢ 1 = s⁻¹ ^ 2 * s ^ 2 -/ field_simp)
  --> z : ¬g x✝ = 0
  --> ⊢ f x = ∑ p ∈ rg (n + 1), (fun p => if p < n then a p else s) p * (fun p => if p < n then u p else fun x => s⁻¹ * g x) p x
  · rw [sum_range_succ, scg (g := fun p => a p*u p x) fun p m => by simp [mr m]]; /-> ⊢ f x = ∑ i ∈ rg n, a i * u i x + (fun p => if p < n then a p else s) n * … n x -/ simp [s0.ne', g]
lemma extL {n u} (U : ON n u) (l : List (Space → ℝ)) (h : ∀ f ∈ l, Continuous f ∧ Bd 0 f) : ∃ m v, n ≤ m ∧ (∀ p < n, v p = u p) ∧ ON m v ∧ ∀ f ∈ l, Spn m v f := by
  induction l with
  --> h : ∀ f ∈ [], Continuous f ∧ Bd 0 f
  --> ⊢ ∃ m v, n ≤ m ∧ (∀ p < n, v p = u p) ∧ ON m v ∧ ∀ f ∈ [], Spn m v f
  | nil => exact ⟨n, u, le_rfl, fun _ _ => rfl, U, by simp⟩
  | cons f l ih =>
    --> f : Space → ℝ
    --> ih : (∀ f ∈ l, Continuous f ∧ Bd 0 f) → ∃ m v, n ≤ m ∧ (∀ p < n, v p = u p) ∧ ON m v ∧ ∀ f ∈ l, Spn m v f
    --> h : ∀ f_1 ∈ f :: l, Continuous f_1 ∧ Bd 0 f_1
    --> ⊢ ∃ m v, n ≤ m ∧ (∀ p < n, v p = u p) ∧ ON m v ∧ ∀ f_1 ∈ f :: l, Spn m v f_1
    simp only [List.forall_mem_cons] at h ⊢
    --> h : (Continuous f ∧ Bd 0 f) ∧ ∀ x ∈ l, Continuous x ∧ Bd 0 x
    --> ⊢ ∃ m v, n ≤ m ∧ (∀ p < n, v p = u p) ∧ ON m v ∧ Spn m v f ∧ ∀ x ∈ l, Spn m v x
    obtain ⟨m, v, a, b, V, c⟩ := ih h.2; obtain ⟨k, w, d, e, W, s⟩ := ext1 V h.1.1 h.1.2
    --> m : ℕ;  v : Fam;  a : n ≤ m;  b : ∀ p < n, v p = u p;  V : ON m v;  c : ∀ f ∈ l, Spn m v f;  k : ℕ
    --> w : Fam;  d : m ≤ k;  e : ∀ p < m, w p = v p;  W : ON k w;  s : Spn k w f
    refine ⟨k, w, a.trans d, fun p x => (e p (by omega)).trans (b p x), W, s, fun g y => ?_⟩
    --> g : Space → ℝ;  y : g ∈ l  ⊢ Spn k w g
    obtain ⟨z, r⟩ := c g y; refine ⟨fun p => if p < m then z p else 0, fun x => ?_⟩
    --> z : ℕ → ℝ;  r : ∀ (x : Space), g x = ∑ p ∈ rg m, z p * v p x;  x : Space
    --> ⊢ g x = ∑ p ∈ rg k, (fun p => if p < m then z p else 0) p * w p x
    simp only [r, ite_mul, zero_mul, sum_lt d]; sg p x; /-> p : ℕ;  x : p ∈ rg m  ⊢ z p * v p x✝ = z p * w p x✝ -/ rw [e p (mr x)]
def coef (u : Fam) (ψ : Cf → ℝ) : Te := fun t => ∫ x, ψ x*pro u t x
section
variable {ψ : Cf → ℝ} (S : Sm ψ) (K : HasCompactSupport ψ) {n : ℕ} {u : Fam}
include S K
lemma ik {g} (h : Continuous g) : Integrable fun x => ψ x*g x := (S.continuous.mul h).integrable_of_hasCompactSupport K.mul_right
lemma icoef (U : ON n u) (D) : HI (fun x => ψ x*TF n u D x) (tp n (coef u ψ) D) :=
  (HI.sum (TS 9 n) fun t m => (hi (ik S K (U.cp m))).cm (D t)).cg (fun x => by rw [TF, mul_sum]; sr) (tp_c ..)
lemma dense (U : ON n u) {ε : ℝ} (he : 0 < ε) : ∃ m v, n ≤ m ∧ (∀ p < n, v p = u p) ∧ ON m v ∧ (∫ x, ψ x*ψ x)-ε ≤ tp m (coef v ψ) (coef v ψ) := by
  obtain ⟨R, R0, hR⟩ := K.exists_pos_le_norm
  --> R : ℝ;  R0 : 0 < R;  hR : ∀ (x : Cf), R ≤ ‖x‖ → ψ x = 0
  let χ : ContDiffBump (0 : Space) := ⟨R, R+1, R0, by linarith⟩
  let X (x : Cf) := ∏ i, χ (x i)
  have b := bdC χ.continuous χ.hasCompactSupport
  --> b : Bd 0 ↑χ
  have I := HI.pi (k := 9) fun _ => hi (b.mul b).int
  --> I : HI (fun x => ∏ i, ↑χ (x i) * ↑χ (x i)) (∏ i, ∫ (x : Space), ↑χ x * ↑χ x)
  generalize (∏ _i : Fin 9, ∫ x, χ x*χ x) = V at I
  --> V : ℝ;  I : HI (fun x => ∏ i, ↑χ (x i) * ↑χ (x i)) V
  obtain ⟨d, d0, hd⟩ := exists_pos_mul_lt he V
  --> d : ℝ;  d0 : 0 < d;  hd : V * d < ε
  let P : Submonoid C(Cf, ℝ) := ⟨⟨{g | ∃ f : Fin 9 → C(Space, ℝ), ∀ x, g x = ∏ i, f i (x i)}, fun ⟨f, a⟩ ⟨g, b⟩ => ⟨f*g, by simp [a, b, prod_mul_distrib]⟩⟩, 1, by simp⟩
  obtain ⟨g, m, hg⟩ := ContinuousMap.exists_mem_subalgebra_near_continuous_of_isCompact_of_separatesPoints (A := Algebra.adjoin ℝ (P : Set C(Cf, ℝ))) (fun x y e => by
    --> x y : Cf;  e : x ≠ y  ⊢ ∃ f ∈ (fun f => ⇑f) '' ↑(Algebra.adjoin ℝ ↑P), f x ≠ f y
    obtain ⟨i, e⟩ := ne_iff.1 e
    --> i : Fin 9;  e : x i ≠ y i
    refine ⟨_, ⟨⟨fun z => dist (z i) (y i), by fun_prop⟩, Algebra.subset_adjoin ⟨fun l => if l = i then ⟨fun z => dist z (y i), by fun_prop⟩ else 1, fun z => ?_⟩, rfl⟩, by simpa⟩
    --> z : Cf
    --> ⊢ { toFun := fun z => dist (z i) (y i), continuous_toFun := ⋯ } z = ∏ i_1, ((fun l => if l = i then { toFun := fun z => dist z (y i), continuous_toFun := ⋯ } else 1) i_1) (z i_1)
    rw [Fintype.prod_eq_single i] <;> simp +contextual) ⟨ψ, S.continuous⟩ (isCompact_closedBall 0 (R+1)) (Real.sqrt_pos.2 d0)
  --> g : C(Cf, ℝ);  m : g ∈ Algebra.adjoin ℝ ↑P
  --> hg : ∀ x ∈ Metric.closedBall 0 (R + 1), ‖g x - { toFun := ψ, continuous_toFun := ⋯ } x‖ < √d
  rw [← Subalgebra.mem_toSubmodule, Algebra.adjoin_eq_span, Submonoid.closure_eq] at m
  --> m : g ∈ Submodule.span ℝ ↑P
  obtain ⟨l, a, H⟩ : ∃ l : List (Space → ℝ), (∀ f ∈ l, Continuous f ∧ Bd 0 f) ∧ ∀ m v, (∀ f ∈ l, Spn m v f) → ∃ C, ∀ x, X x*g x = TF m v C x := by
    clear hg; induction m using Submodule.span_induction with
    --> ⊢ ∃ l, (∀ f ∈ l, Continuous f ∧ Bd 0 f) ∧ ∀ (m : ℕ) (v : Fam), (∀ f ∈ l, Spn m v f) → ∃ C, ∀ (x : Cf), X x * 0 x = TF m v C x
    | zero => exact ⟨[], by simp, fun _ _ _ => ⟨0, by simp [TF]⟩⟩
    | add f g _ _ p q =>
      --> f : C(Cf, ℝ);  hx✝ : f ∈ Submodule.span ℝ ↑P
      --> p : ∃ l, (∀ f ∈ l, Continuous f ∧ Bd 0 f) ∧ ∀ (m : ℕ) (v : Fam), (∀ f ∈ l, Spn m v f) → ∃ C, ∀ (x : Cf), X x * f x = TF m v C x
      --> q : ∃ l, (∀ f ∈ l, Continuous f ∧ Bd 0 f) ∧ ∀ (m : ℕ) (v : Fam), (∀ f ∈ l, Spn m v f) → ∃ C, ∀ (x : Cf), X x * g x = TF m v C x
      --> ⊢ ∃ l, (∀ f ∈ l, Continuous f ∧ Bd 0 f) ∧ ∀ (m : ℕ) (v : Fam), (∀ f ∈ l, Spn m v f) → ∃ C, ∀ (x : Cf), X x * (f + g) x = TF m v C x
      obtain ⟨l, a, p⟩ := p; obtain ⟨k, b, q⟩ := q; use l++k; simp only [List.forall_mem_append]; refine ⟨⟨a, b⟩, fun m v h => ?_⟩
      --> l : List (Space → ℝ);  a : ∀ f ∈ l, Continuous f ∧ Bd 0 f
      --> p : ∀ (m : ℕ) (v : Fam), (∀ f ∈ l, Spn m v f) → ∃ C, ∀ (x : Cf), X x * f x = TF m v C x
      --> k : List (Space → ℝ);  b : ∀ f ∈ k, Continuous f ∧ Bd 0 f
      --> q : ∀ (m : ℕ) (v : Fam), (∀ f ∈ k, Spn m v f) → ∃ C, ∀ (x : Cf), X x * g x = TF m v C x;  m : ℕ
      --> v : Fam;  h : (∀ x ∈ l, Spn m v x) ∧ ∀ x ∈ k, Spn m v x
      obtain ⟨C, p⟩ := p m v h.1; obtain ⟨D, q⟩ := q m v h.2; /-> C : Te;  p : ∀ (x : Cf), X x * f x = TF m v C x;  D : Te;  q : ∀ (x : Cf), X x * g x = TF m v D x -/ exact ⟨C+D, by simp [mul_add, p, q, TF, add_mul, sum_add_distrib]⟩
    | smul c f _ p =>
      --> c : ℝ;  f : C(Cf, ℝ);  hx✝ : f ∈ Submodule.span ℝ ↑P
      --> p : ∃ l, (∀ f ∈ l, Continuous f ∧ Bd 0 f) ∧ ∀ (m : ℕ) (v : Fam), (∀ f ∈ l, Spn m v f) → ∃ C, ∀ (x : Cf), X x * f x = TF m v C x
      --> ⊢ ∃ l, (∀ f ∈ l, Continuous f ∧ Bd 0 f) ∧ ∀ (m : ℕ) (v : Fam), (∀ f ∈ l, Spn m v f) → ∃ C, ∀ (x : Cf), X x * (c • f) x = TF m v C x
      obtain ⟨l, a, p⟩ := p; refine ⟨l, a, fun m v h => ?_⟩; obtain ⟨C, p⟩ := p m v h
      --> l : List (Space → ℝ);  a : ∀ f ∈ l, Continuous f ∧ Bd 0 f
      --> p✝ : ∀ (m : ℕ) (v : Fam), (∀ f ∈ l, Spn m v f) → ∃ C, ∀ (x : Cf), X x * f x = TF m v C x;  m : ℕ
      --> v : Fam;  h : ∀ f ∈ l, Spn m v f;  C : Te;  p : ∀ (x : Cf), X x * f x = TF m v C x
      exact ⟨fun t => c*C t, fun x => by rw [TF_cm _ _ _ c fun _ _ => rfl, ← p]; simp; /-> x : Cf  ⊢ X x * (c * f x) = c * (X x * f x) -/ ring⟩
    | mem g h =>
      --> h : g ∈ ↑P
      obtain ⟨f, e⟩ := h; use List.ofFn fun i x => χ x*f i x; simp only [List.forall_mem_ofFn_iff]
      --> f : Fin 9 → C(Space, ℝ);  e : ∀ (x : Cf), g x = ∏ i, (f i) (x i)
      --> ⊢ (∀ (j : Fin 9), (Continuous fun x => ↑χ x * (f j) x) ∧ Bd 0 fun x => ↑χ x * (f j) x) ∧ ∀ (m : ℕ) (v : Fam), (∀ (j : Fin 9), Spn m v fun x => ↑χ x * (f j) x) → …
      refine ⟨fun i => ⟨χ.continuous.mul (f i).2, bdC (χ.continuous.mul (f i).2) χ.hasCompactSupport.mul_right⟩, fun m v h => ?_⟩
      --> m : ℕ;  v : Fam;  h : ∀ (j : Fin 9), Spn m v fun x => ↑χ x * (f j) x
      choose a h using h; refine ⟨fun t => ∏ i, a i (t i), fun x => ?_⟩
      --> a : Fin 9 → ℕ → ℝ
      --> h : ∀ (j : Fin 9) (x : Space), (fun x => ↑χ x * (f j) x) x = ∑ p ∈ rg m, a j p * v p x;  x : Cf
      --> ⊢ X x * g x = TF m v (fun t => ∏ i, a i (t i)) x
      simp only [X, e, ← prod_mul_distrib, h, prod_univ_sum, TF, pro, TS]
  obtain ⟨m, v, x, y, W, z⟩ := extL U l a; obtain ⟨C, e⟩ := H m v z
  --> m : ℕ;  v : Fam;  x : n ≤ m;  y : ∀ p < n, v p = u p;  W : ON m v;  z : ∀ f ∈ l, Spn m v f;  C : Te
  --> e : ∀ (x : Cf), X x * g x = TF m v C x
  refine ⟨m, v, x, y, W, ?_⟩
  --> ⊢ (∫ (x : Cf), ψ x * ψ x) - ε ≤ tp m (coef v ψ) (coef v ψ)
  have := ((I.cm d).sub (((hi (ik S K S.continuous)).sub ((icoef S K W C).cm 2)).add (W.i0 C C))).nn fun x => by
    --> x : Fin 9 → Space
    --> ⊢ 0 ≤ d * ∏ i, ↑χ (x i) * ↑χ (x i) - (ψ x * ψ x - 2 * (ψ x * TF m v C x) + TF m v C x * TF m v C x)
    have p : X x*ψ x = ψ x := by
      by_cases h : R ≤ ‖x‖; /-> h : R ≤ ‖x‖ -/ simp [hR x h]
      --> h : ¬R ≤ ‖x‖
      rw [show X x = 1 from prod_eq_one fun i _ => χ.one_of_mem_closedBall (by simpa using (norm_le_pi_norm x i).trans (not_le.1 h).le), one_mul]
    have q : 0 ≤ X x^2*(d-(g x-ψ x)^2) := by
      by_cases h : ‖x‖ ≤ R+1
      --> h : ‖x‖ ≤ R + 1
      · have := hg x (by simpa); rw [Real.lt_sqrt (by simp)] at this; simp at this; /-> this : (g x - ψ x) ^ 2 < d -/ exact mul_nonneg (sq_nonneg _) (by linarith)
      --> h : ¬‖x‖ ≤ R + 1
      rw [pi_norm_le_iff_of_nonempty] at h; push Not at h; obtain ⟨i, h⟩ := h
      --> i : Fin 9;  h : R + 1 < ‖x i‖
      simp [show X x = 0 from prod_eq_zero (mem_univ i) (χ.zero_of_le_dist (by simpa using h.le))]
    rw [← e, prod_mul_distrib, ← p]; /-> ⊢ 0 ≤ d * ((∏ x_1, ↑χ (x x_1)) * ∏ x_1, ↑χ (x x_1)) - (X x * ψ x * (X x * ψ x) - 2 * (X x * ψ x * (X x * g x)) + X x * g x * (X x * g x)) -/ exact q.trans_eq (by simp only [X]; /-> ⊢ (∏ i, ↑χ (x i)) ^ 2 * (d - (g x - ψ x) ^ 2) = d * ((∏ i, ↑χ (x i)) * ∏ i, ↑χ (x i)) - ((∏ i, ↑χ (x i)) * ψ x * ((∏ i, ↑χ (x i)) * ψ x) - 2 * ((∏ i, ↑χ (x i)) * ψ x * ((∏ i, ↑χ (x i)) * g x)) + (∏ i, ↑χ (x i)) * g x * ((∏ i, ↑χ (x i)) * g x)) -/ ring)
  --> this : 0 ≤ d * V - ((∫ (x : Cf), ψ x * ψ x) - 2 * tp m (coef v ψ) C + tp m C C)
  have t := sum_le_sum (s := TS 9 m) fun t _ => two_mul_le_add_sq (coef v ψ t) (C t)
  --> t : ∑ i ∈ TS 9 m, 2 * coef v ψ i * C i ≤ ∑ i ∈ TS 9 m, (coef v ψ i ^ 2 + C i ^ 2)
  simp only [sq, mul_assoc, sum_add_distrib, ← mul_sum] at t; unfold tp at *; /-> this : 0 ≤ d * V - ((∫ (x : Cf), ψ x * ψ x) - 2 * ∑ t ∈ TS 9 m, coef v ψ t * C t + ∑ t ∈ TS 9 m, C t * C t);  t : 2 * ∑ i ∈ TS 9 m, coef v ψ i * C i ≤ ∑ x ∈ TS 9 m, coef v ψ x * coef v ψ x + ∑ x ∈ TS 9 m, C x * C x  ⊢ (∫ (x : Cf), ψ x * ψ x) - ε ≤ ∑ t ∈ TS 9 m, coef v ψ t * coef v ψ t -/ linarith
lemma idom {k : Cf → ℝ} (h : Integrable fun x => k x*∏ l, ga 1 (x l)) : Integrable fun x => k x*(ψ x*ψ x) := by
  have p (x : Cf) : ∏ l, ga 1 (x l) ≠ 0 := by unfold ga; /-> ⊢ ∏ l, Real.exp (-1 * ‖x l‖ ^ 2) ≠ 0 -/ positivity
  have c : Continuous fun x => ψ x*(ψ x/∏ l, ga 1 (x l)) := S.continuous.mul (S.continuous.div (by unfold ga; fun_prop) p)
  obtain ⟨C, b⟩ := K.mul_right.exists_bound_of_continuous c
  --> C : ℝ;  b : ∀ (x : Cf), ‖(ψ * fun x => ψ x / ∏ l, ga 1 (x l)) x‖ ≤ C
  exact (h.mul_bdd c.aestronglyMeasurable (.of_forall b)).congr (.of_forall fun x => by have := p x; dsimp only; /-> x : Cf;  this : ∏ l, ga 1 (x l) ≠ 0  ⊢ (k x * ∏ l, ga 1 (x l)) * (ψ x * (ψ x / ∏ l, ga 1 (x l))) = k x * (ψ x * ψ x) -/ field_simp)
lemma ik1 (i) : Integrable (k1f i ψ) := by
  have b := gaB one_pos
  --> b : Bd 0 (ga 1)
  refine ((integrable_finsetSum _ fun a _ => ik (Dp_sm S i a) (K.fderiv_apply ℝ _) (Dp_sm S i a).continuous).const_mul _).sub ((idom S K ?_).const_mul _)
  --> ⊢ Integrable (fun x => ‖x i‖⁻¹ * ∏ l, ga 1 (x l)) volume
  exact ((HI.pi1 (fun _ => hi b.int) i (hi b.dr.int)).cg (fun x => by rw [← mul_prod_erase _ _ (mem_univ i), mul_assoc]) rfl).1
lemma ik2 {i j : Fin 9} (h : i ≠ j) : Integrable fun x : Cf => kr 0 (x i) (x j)*(ψ x*ψ x) :=
  have b := gaB one_pos
  idom S K (HI.pi2 (fun _ => hi b.int) h (hi (krI 0 b b))).1
lemma ien : HI (fun x => kinetic (fun _ => 1) ψ x+Vp x*ψ x^2) ((∑ i, ∫ x, k1f i ψ x)+2⁻¹*SJ fun i j => ∫ x : Cf, kr 0 (x i) (x j)*(ψ x*ψ x)) :=
  ((HI.sum _ fun i _ => hi (ik1 S K i)).add ((HI.sum _ fun i _ => HI.sum _ fun j m => hi (ik2 S K (ne_of_mem_erase m).symm)).cm _)).cg (en_split ψ) rfl
lemma low1 (F : Facts) (U : ON n u) (hn : M ≤ n) (hu : ∀ p < M, u p = ob 2 p) {B : ℝ} (B0 : 0 < B) (hB : ∑ i ∈ rg M, ∑ j ∈ rg M, h1 i j^2 ≤ B^2) (i) :
    tp n (coef u ψ) (O1 n h1 i (coef u ψ))+B*tp n (coef u ψ) (coef u ψ) ≤ (∫ x, k1f i ψ x)+(MU+B)*∫ x, ψ x*ψ x := by
  let C := coef u ψ
  have I := (((hi (ik1 S K i)).add ((hi (ik S K S.continuous)).cm (MU+B))).add ((U.i0 C (O1 n h1 i C)).sub ((icoef S K U (O1 n h1 i C)).cm 2))).add (((U.i0 C C).sub ((icoef S K U C).cm 2)).cm B)
  --> I : HI (fun x => k1f i ψ x + (MU + B) * (ψ x * ψ x) + (TF n u C x * TF n u (O1 n h1 i C) x - 2 * (ψ x * TF n u (O1 n h1 i C) x)) + B * (TF n u C x * TF n u C x - 2 * (ψ x * TF n u C x))) (((∫ (x : Cf), k1f i ψ x) + (MU + B) * ∫ (x : Cf), ψ x * ψ x) + (tp n C (O1 n h1 i C) - 2 * tp n (coef u ψ) (O1 n h1 i C)) + B * (tp n C C - 2 * tp n (coef u ψ) C))
  have J := (fub i I.1).2.symm.trans I.2
  have := le_of_le_of_eq (integral_nonneg fun y => ?_) J; /-> this : 0 ≤ ((∫ (x : Cf), k1f i ψ x) + (MU + B) * ∫ (x : Cf), ψ x * ψ x) + (tp n C (O1 n h1 i C) - 2 * tp n (coef u ψ) (O1 n h1 i C)) + B * (tp n C C - 2 * tp n (coef u ψ) C) -/ linarith
  --> y : Fin 8 → Space
  --> ⊢ 0 y ≤ ∫ (z : Space), k1f i ψ (i.insertNth z y) + (MU + B) * (ψ (i.insertNth z y) * ψ (i.insertNth z y)) + (TF n u C (i.insertNth z y) * TF n u (O1 n h1 i C) (i.insertNth z y) - 2 * (ψ (i.insertNth z y) * TF n u (O1 n h1 i C) (i.insertNth z y))) + B * (TF n u C (i.insertNth z y) * TF n u C (i.insertNth z y) - 2 * (ψ (i.insertNth z y) * TF n u C (i.insertNth z y)))
  obtain ⟨x, e⟩ : ∃ x : Cf, ∀ z, i.insertNth z y = update x i z := ⟨i.insertNth 0 y, by simp⟩
  simp only [e, TF_sl, sco_O1, Pi.zero_apply]; generalize sco n u i C x = a; clear I J
  --> a : ℕ → ℝ
  --> ⊢ 0 ≤ ∫ (z : Space), k1f i ψ (update x i z) + (MU + B) * (ψ (update x i z) * ψ (update x i z)) + ((∑ p ∈ rg n, a p * u p z) * ∑ x ∈ rg n, (∑ r ∈ rg n, h1 x r * a r) * u x z - 2 * (ψ (update x i z) * ∑ x ∈ rg n, (∑ r ∈ rg n, h1 x r * a r) * u x z)) + B * ((∑ p ∈ rg n, a p * u p z) * ∑ p ∈ rg n, a p * u p z - 2 * (ψ (update x i z) * ∑ p ∈ rg n, a p * u p z))
  let f (z) := ψ (update x i z)
  have sl {g} (s : Sm g) (k : HasCompactSupport g) : Bd 0 fun z => g (update x i z) := bdC (s.continuous.comp (by fun_prop)) (k.comp_isClosedEmbedding (isClosedEmbedding_update x i))
  have l (a z) : LD f z (ee a) (Dp i a ψ (update x i z)) := ⟨(ldF (smd S _)).1.congr_of_eventuallyEq (.of_forall fun t => congrArg ψ (funext fun j => by by_cases e : j = i <;> simp [e]))⟩
  have N : Ni f := .of (sl S K) (fun a => sl (Dp_sm S i a) (K.fderiv_apply ℝ _)) fun a z _ => l a z
  have f2 := hi (N.b.mul N.b).int
  --> f2 : HI (fun x => f x * f x) (∫ (x : Space), f x * f x)
  have q : HI (fun z => k1f i ψ (update x i z)) (qh ⟨f, N⟩ ⟨f, N⟩-9.68*∫ z, f z*f z) :=
    (((HI.sum univ fun a _ => hi ((N.d a).mul (N.d a)).int).cm 2⁻¹).sub ((jin ⟨f, N⟩ ⟨f, N⟩).cm 22)).cg (fun z => by simp only [k1f, Dr, (l _ _).eq, update_self]; rfl) (by simp only [qh, QB_ap, Tk]; /-> ⊢ ((∑ x, ∫ (x_1 : Space), Dr x f x_1 * Dr x f x_1) / 2 + 9.68 * ∫ (x : Space), f x * f x) - 22 * inner ℝ (JJ ⟨f, N⟩) (JJ ⟨f, N⟩) - 9.68 * ∫ (x : Space), f x * f x = (2⁻¹ * ∑ i, ∫ (x : Space), Dr i f x * Dr i f x) - 22 * inner ℝ (JJ ⟨f, N⟩) (JJ ⟨f, N⟩) -/ ring)
  obtain ⟨v, hv⟩ : ∃ v : ℕ → ℝ, ∀ p < n, HI (fun z => u p z*f z) (v p) := ⟨_, fun p h => hi ((U.b p h).mul N.b).int⟩
  have A (a : ℕ → ℝ) : HI (fun z => f z*∑ p ∈ rg n, a p*u p z) (∑ p ∈ rg n, a p*v p) := (HI.sum _ fun p m => (hv p (mr m)).cm (a p)).cg (fun z => by rw [mul_sum]; sr) rfl
  have D (a b : ℕ → ℝ) : HI (fun z => (∑ p ∈ rg n, a p*u p z)*∑ p ∈ rg n, b p*u p z) (∑ p ∈ rg n, a p*b p) := (HI.bil _ _ a b fun p m q k => U.o p (mr m) q (mr k)).cg (fun _ => rfl) (scg fun p m => by simp [mr m])
  refine le_of_le_of_eq ?_ (((q.add (f2.cm _)).add ((D _ _).sub ((A _).cm 2))).add (((D _ _).sub ((A _).cm 2)).cm B)).2.symm
  --> ⊢ 0 ≤ ((qh ⟨f, N⟩ ⟨f, N⟩ - 9.68 * ∫ (z : Space), f z * f z) + (MU + B) * ∫ (x : Space), f x * f x) + (∑ p ∈ rg n, a p * ∑ r ∈ rg n, h1 p r * a r - 2 * ∑ p ∈ rg n, (∑ r ∈ rg n, h1 p r * a r) * v p) + B * (∑ p ∈ rg n, a p * a p - 2 * ∑ p ∈ rg n, a p * v p)
  have o := one_body F ⟨f, N⟩ v fun p h => hu p h ▸ hv p (by omega)
  --> o : QF M h1 v ≤ qh ⟨f, N⟩ ⟨f, N⟩ + (MU - 9.68) * ∫ (x : Space), ↑⟨f, N⟩ x * ↑⟨f, N⟩ x
  have be := ((f2.sub ((A v).cm 2)).add (D v v)).nn fun z => by linarith [sq_nonneg (f z-∑ p ∈ rg n, v p*u p z)]
  --> be : 0 ≤ (∫ (x : Space), f x * f x) - 2 * ∑ p ∈ rg n, v p * v p + ∑ p ∈ rg n, v p * v p
  have fr := frob M M h1 (fun p => a p-v p) (fun p => v p-a p) B0 hB
  --> fr : 2 * ∑ i ∈ rg M, (a i - v i) * ∑ j ∈ rg M, (v j - a j) * h1 i j ≤ B * (∑ i ∈ rg M, (a i - v i) ^ 2 + ∑ j ∈ rg M, (v j - a j) ^ 2)
  simp only [sub_sq_comm (v _)] at fr; grw [sum_le_sum_of_subset_of_nonneg (range_mono hn) fun p _ _ => sq_nonneg (a p-v p)] at fr
  --> fr : … ≤ B * (∑ i ∈ rg n, (a i - v i) ^ 2 + ∑ i ∈ rg n, (a i - v i) ^ 2)
  have r (b : ℕ → ℝ) : ∑ p ∈ rg n, b p*∑ r ∈ rg n, h1 p r*a r = ∑ p ∈ rg M, b p*∑ r ∈ rg M, a r*h1 p r := by
    simp only [← sum_lt hn]; sg p _h; split_ifs with e; swap; /-> p : ℕ;  _h : p ∈ rg n;  e : ¬p < M  ⊢ b p * ∑ r ∈ rg n, h1 p r * a r = 0 -/ simp [h1, e]
    --> p : ℕ;  _h : p ∈ rg n;  e : p < M
    --> ⊢ b p * ∑ r ∈ rg n, h1 p r * a r = b p * ∑ i ∈ rg n, if i < M then a i * h1 p i else 0
    congr 1; sg q _h; split_ifs with e; ring; /-> q : ℕ;  _h : q ∈ rg n;  e : ¬q < M  ⊢ h1 p q * a q = 0 -/ simp [h1, e]
  have s : ∑ p ∈ rg M, a p*∑ r ∈ rg M, v r*h1 p r = ∑ p ∈ rg M, v p*∑ r ∈ rg M, a r*h1 p r := by simp only [mul_sum]; rw [sum_comm]; sg p _h; sg q _h; rw [h1s F]; /-> p : ℕ;  _h✝ : p ∈ rg M;  q : ℕ;  _h : q ∈ rg M  ⊢ a q * (v p * h1 p q) = v p * (a q * h1 p q) -/ ring
  have t : QF M h1 v = ∑ p ∈ rg M, v p*∑ r ∈ rg M, v r*h1 p r := by simp only [QF, mul_sum]; /-> ⊢ ∑ i ∈ rg M, ∑ j ∈ rg M, v i * h1 i j * v j = ∑ x ∈ rg M, ∑ i ∈ rg M, v x * (v i * h1 x i) -/ sr
  simp only [mul_comm (∑ r ∈ rg n, _) (v _), r]
  --> ⊢ 0 ≤ (… + (MU + B) * ∫ (z : Space), f z * f z) + (∑ p ∈ rg M, a p * ∑ r ∈ rg M, a r * h1 p r - 2 * ∑ p ∈ rg M, v p * ∑ r ∈ rg M, a r * h1 p r) + …
  simp only [sq, sub_mul, mul_sub, sum_sub_distrib, mul_comm (v _) (a _)] at fr o
  --> o : QF M h1 v ≤ qh ⟨f, N⟩ ⟨f, N⟩ + ((MU * ∫ (x : Space), f x * f x) - 9.68 * ∫ (x : Space), f x * f x)
  linarith [mul_nonneg B0.le be]
lemma low2 (F : Facts) (U : ON n u) (hn : M ≤ n) (hu : ∀ p < M, u p = ob 2 p) {w} (hw : w < 2) {i j} (d : i ≠ j) {C} (hC : coef u ψ = C) :
    tp n (Cl w C) (O2 n (gd Wg) i j (Cl w C))+2*tp n (Ch w C) (O2 n (gd Wg) i j (Cl w C))+tp n (Ch w C) (O2 n (gd (Wc Wg)) i j (Ch w C))+tp n (Ch w C) (O2 n (gd (Wv we)) i j (Ch w C))+(-2*ETA*tp n C C) ≤ ∫ x : Cf, kr 0 (x i) (x j)*(ψ x*ψ x) := by
  choose! g hg using two_body F hw
  --> g : V2 → V2 → V2
  --> hg : ∀ (l h : V2), (∀ (p q : ℕ), l p q ≠ 0 → lw w p + lw w q ≤ 16) → Q4 M Wg l l + 2 * Q4 M Wg h l + Q4 M (Wc Wg) h h + Q4 M (Wv we) h h - 2 * ETA * (((d2 M) l) l + ((d2 M) h) h) ≤ 2 * ((d2 M) (g l h)) (l + h) - Q4 M (ER 2) (g l h) (g l h)
  let cut (z : V2) : V2 := fun p q => if p < M then if q < M then z p q else 0 else 0
  let D : Te := fun t => cut (g (slc (Cl w C) i j t) (slc (Ch w C) i j t)) (t i) (t j)
  have sD (t) : slc D i j t = cut (g (slc (Cl w C) i j t) (slc (Ch w C) i j t)) := by ext p q; simp only [D]; unfold slc; /-> p q : ℕ  ⊢ (fun t => cut (g (fun p q => Cl w C (u2 t i j p q)) fun p q => Ch w C (u2 t i j p q)) (t i) (t j)) (u2 t i j p q) = cut (g (fun p q => Cl w C (u2 t i j p q)) fun p q => Ch w C (u2 t i j p q)) p q -/ simp only [u2_ok d]
  obtain ⟨W, hW⟩ : ∃ W : W4, ∀ p < n, ∀ q < n, ∀ r < n, ∀ s < n, EI 1 (fun x => u p x*u r x) (fun x => u q x*u s x) (W r s p q) :=
    ⟨_, fun p a q b r c s d => hi (krI 1 ((U.b p a).mul (U.b r c)) ((U.b q b).mul (U.b s d)))⟩
  have c1 (x y) : d2 n (cut x) y = d2 M x y := by simp [d2_ap, cut, sum_lt hn]
  have c2 (x) : Q4 n W (cut x) (cut x) = Q4 M (ER 2) x x := by
    rw [Q4, Q4, c1, d2_ap, d2_ap]; sg p a; sg q b; congr 1; rw [ap4_ap, ← d2_ap, d2_c, c1, d2_c, d2_ap, ap4_ap]; sg r c; sg s d; rw [mem_range] at a b c d
    --> p : ℕ;  a : p < M;  q : ℕ;  b : q < M;  r : ℕ;  c : r < M;  s : ℕ;  d : s < M
    --> ⊢ W r s p q * x r s = ER 2 r s p q * x r s
    rw [← (hW p (by omega) q (by omega) r (by omega) s (by omega)).2, ER, ← (eri_ok F (by omega) a b c d).2, hu p a, hu q b, hu r c, hu s d]
  have I := ((hi (ik2 S K d)).sub ((icoef S K U D).cm 2)).add (U.i2 d hW D D)
  --> I : HI (fun x => kr 0 (x i) (x j) * (ψ x * ψ x) - 2 * (ψ x * TF n u D x) + kr 1 (x i) (x j) * (TF n u D x * TF n u D x)) ((∫ (x : Cf), kr 0 (x i) (x j) * (ψ x * ψ x)) - 2 * tp n (coef u ψ) D + tp n D (O2 n W i j D))
  have := le_of_le_of_eq (integral_nonneg_of_ae ((aeij d).mono fun x e => (amgm (norm_sub_pos_iff.2 e) one_pos (ψ x) (-TF n u D x)).trans_eq (by simp [kr]; ring))) I.2
  --> this : 0 ≤ (∫ (x : Cf), kr 0 (x i) (x j) * (ψ x * ψ x)) - 2 * tp n (coef u ψ) D + tp n D (O2 n W i j D)
  rw [hC, tp_c n C] at this
  --> this : 0 ≤ (∫ (x : Cf), kr 0 (x i) (x j) * (ψ x * ψ x)) - 2 * tp n D C + tp n D (O2 n W i j D)
  have H := sum_le_sum (s := TS 9 n) fun t _ => hg (slc (Cl w C) i j t) (slc (Ch w C) i j t) fun p q z => by
    --> t : Fin 9 → ℕ;  x✝ : t ∈ TS 9 n;  p q : ℕ;  z : slc (Cl w C) i j t p q ≠ 0  ⊢ lw w p + lw w q ≤ 16
    simp [slc, Cl] at z; refine le_trans ?_ z.1
    --> z : lwt w (u2 t i j p q) ≤ 16 ∧ ¬C (u2 t i j p q) = 0  ⊢ lw w p + lw w q ≤ lwt w (u2 t i j p q)
    simpa only [u2_ok d] using! add_le_sum (f := fun l => lw w (u2 t i j p q l)) (by simp) (mem_univ i) (mem_univ j) d
  have m (C) : ∑ t ∈ TS 9 n, d2 M (slc C i j t) (slc C i j t) ≤ n*(n*tp n C C) := by
    rw [avg2 n i j]; refine sum_le_sum fun t _ => ?_; simp only [d2_ap, ← sum_product']
    --> t : Fin 9 → ℕ;  x✝ : t ∈ TS 9 n
    --> ⊢ ∑ x ∈ rg M ×ˢ rg M, slc C i j t x.1 x.2 * slc C i j t x.1 x.2 ≤ ∑ x ∈ rg n ×ˢ rg n, slc C i j t x.1 x.2 * slc C i j t x.1 x.2
    exact sum_le_sum_of_subset_of_nonneg (product_subset_product (range_mono hn) (range_mono hn)) fun _ _ _ => mul_self_nonneg _
  have e (t) : slc (Cl w C) i j t+slc (Ch w C) i j t = slc C i j t := congrArg (slc · i j t) (Clh w C)
  simp only [e, ← c2, ← c1 (g _ _), ← sD] at H
  simp only [← Q4_gd hn] at H; simp only [Q4, ← slc_O2 d, sum_add_distrib, sum_sub_distrib, ← mul_sum, ← avg2] at H
  have n0 : (0:ℝ) < n := by have := (A_i0 F).1; norm_cast; /-> this : 5 < M  ⊢ 0 < n -/ omega
  have k := mul_le_mul_of_nonneg_left (add_le_add (m (Cl w C)) (m (Ch w C))) (A_mu F).2.2.2.2
  --> k : ETA * (∑ t ∈ TS 9 n, ((d2 M) (slc (Cl w C) i j t)) (slc (Cl w C) i j t) + ∑ t ∈ TS 9 n, ((d2 M) (slc (Ch w C) i j t)) (slc (Ch w C) i j t)) ≤ ETA * (↑n * (↑n * tp n (Cl w C) (Cl w C)) + ↑n * (↑n * tp n (Ch w C) (Ch w C)))
  rw [← Clh2 w n C]; apply le_of_mul_le_mul_left _ (mul_pos n0 n0); /-> ⊢ ↑n * ↑n * (… + -2 * ETA * (tp n (Cl w C) (Cl w C) + tp n (Ch w C) (Ch w C))) ≤ ↑n * ↑n * … -/ linarith [mul_nonneg (mul_pos n0 n0).le this]
lemma Tn_int (a) : HI (Tn a ψ) 0 := by
  have h (i) {a b : Fin 3} (e : a ≠ b) : HI (fun x : Cf => x i a*Dp i b ψ x) 0 := by
    have c : Continuous fun x : Cf => x i a := by fun_prop
    have j := ik (Dp_sm S i b) (K.fderiv_apply ℝ _) c
    --> j : Integrable (fun x => Dp i b ψ x * (x i).ofLp a) volume
    have := integral_bilinear_hasLineDerivAt_right_eq_neg_left_of_integrable (μ := volume) (B := ContinuousLinearMap.mul ℝ ℝ) (f := ψ) (f' := Dp i b ψ) (g := fun x : Cf => x i a) (g' := 0) (v := Pi.single i (ee b)) j (by simp) (ik S K c) (fun x _ => (ldF (smd S x)).1) fun x _ => by simpa [HasLineDerivAt, ee_ap, e] using hasDerivAt_const (0:ℝ) (x i a)
    --> this : ∫ (x : Cf), ((ContinuousLinearMap.mul ℝ ℝ) (ψ x)) (0 x) = -∫ (x : Cf), ((ContinuousLinearMap.mul ℝ ℝ) (Dp i b ψ x)) ((x i).ofLp a)
    exact (hi j).cg (fun _ => mul_comm _ _) (.symm (by simpa using this))
  have e : a ≠ a+1 := by revert a; /-> ⊢ ∀ (a : Fin 3), a ≠ a + 1 -/ decide
  exact (HI.sum univ fun i _ => (h i e).sub (h i e.symm)).cg (Tn_eq a ψ) (by simp)
end
lemma Tn_ibp {ψ g} (S : Sm ψ) (K : HasCompactSupport ψ) (G : Sm g) (a) : HI (fun x => Tn a (Tn a ψ) x*g x-ψ x*Tn a (Tn a g) x) 0 := by
  have K' : HasCompactSupport (Tn a ψ) := (K.fderiv ℝ).mono fun x h e => h (by simp [Tn, e])
  refine ((Tn_int ((Tn_sm S a).mul G) K'.mul_right a).sub (Tn_int (S.mul (Tn_sm G a)) K.mul_right a)).cg (fun x => ?_) (by simp)
  --> x : Cf  ⊢ … = Tn a (fun x => Tn a ψ x * g x) x - Tn a (fun x => ψ x * Tn a g x) x
  rw [Tn.eq_1 a fun _ => _*_, Tn.eq_1 a fun _ => _*_, fd_mul (Tn_sm S a) G, fd_mul S (Tn_sm G a)]; simp only [← Tn.eq_1]; /-> ⊢ … = Tn a (Tn a ψ) x * g x + Tn a ψ x * Tn a g x - (Tn a ψ x * Tn a g x + ψ x * Tn a (Tn a g) x) -/ ring
def Sys (w : ℕ) : Particles 9 := (molecule 9 5 nuclei).restrict fun ψ => PureSpin 5 ψ ∧ HasOrbitalMomentum 1 ψ ∧ HasSign (fun r => -r) (-(-1)^w) ψ
lemma lower (F : Facts) {w ψ} (hw : w < 2) (h : (Sys w).IsState ψ) : EL w ≤ (Sys w).energy ψ := by
  obtain ⟨S, K, ⟨Pa, Ps, Om, Sg⟩, N⟩ := h; simp only [sq] at N; have t3 : 2 < 3 := by omega
  --> S : ContDiff ℝ (↑⊤) ψ;  K : HasCompactSupport ψ;  Pa : (molecule 9 5 nuclei).Allowed ψ
  --> Ps : PureSpin 5 ψ;  Om : HasOrbitalMomentum 1 ψ;  Sg : HasSign (fun r => -r) (-(-1) ^ w) ψ
  --> N : ∫ (x : Fin 9 → Space), ψ x * ψ x = 1
  obtain ⟨B, B0, B1', hB⟩ : ∃ B : ℝ, 0 < B ∧ 0 < EL w+9*MU+9*B ∧ ∑ i ∈ rg M, ∑ j ∈ rg M, h1 i j^2 ≤ B^2 := by
    obtain ⟨B, h⟩ := exists_gt (max 1 (max (-(EL w+9*MU)) (∑ i ∈ rg M, ∑ j ∈ rg M, h1 i j^2))); simp only [max_lt_iff] at h
    --> B : ℝ;  h : 1 < B ∧ -(EL w + 9 * MU) < B ∧ ∑ i ∈ rg M, ∑ j ∈ rg M, h1 i j ^ 2 < B
    exact ⟨B, by linarith, by linarith, by nlinarith⟩
  refine le_of_forall_pos_le_add fun ε he => ?_
  --> ε : ℝ;  he : 0 < ε  ⊢ EL w ≤ (Sys w).energy ψ + ε
  obtain ⟨n, u', hn, hu', U', D⟩ := dense S K (ob_ON F t3) (div_pos he B1')
  --> n : ℕ;  u' : Fam;  hn : no 2 ≤ n;  hu' : ∀ p < no 2, u' p = ob 2 p;  U' : ON n u'
  --> D : (∫ (x : Cf), ψ x * ψ x) - ε / (EL w + 9 * MU + 9 * B) ≤ tp n (coef u' ψ) (coef u' ψ)
  let u : Fam := fun p => if p < n then u' p else 0
  have uc (p) : Continuous (u p) := by simp only [u]; split_ifs with h; /-> h : p < n  ⊢ Continuous (u' p) -/ exacts [U'.c p h, continuous_const]
  have U : ON n u := ⟨fun p _ => uc p, fun p h => by simpa only [u, h, if_true] using U'.b p h, fun p h q k => by simpa only [u, h, k, if_true] using U'.o p h q k⟩
  have hu (p) (h : p < M) : u p = ob 2 p := (if_pos (h.trans_le hn)).trans (hu' p h)
  rw [show tp n (coef u' ψ) (coef u' ψ) = tp n (coef u ψ) (coef u ψ) from scg fun t m => by simp only [coef, pro, u, mTS.1 m, if_true], N] at D
  --> D : 1 - ε / (EL w + 9 * MU + 9 * B) ≤ tp n (coef u ψ) (coef u ψ)
  clear_value u
  have I (t) : HI (fun x => ψ x*pro u t x) (coef u ψ t) := hi (ik S K (by unfold pro; /-> t : Tu  ⊢ Continuous fun x => ∏ i, u (t i) (x i) -/ fun_prop))
  have sw (t i j) : HI (fun x => ψ (x ∘ Equiv.swap i j)*pro u t x) (coef u ψ (t ∘ Equiv.swap i j)) := by
    have m : MeasurePreserving fun x : Cf => x ∘ Equiv.swap i j := (volume_measurePreserving_piCongrLeft (fun _ => Space) (Equiv.swap i j)).symm _
    exact ((I _).mp m).cg (fun x => by rw [pro_sw, sw2]) rfl
  have cu {t : Tu} (h : ∀ i, t i < M) : coef u ψ t = coef (ob 2) ψ t := by simp only [coef, pro, hu _ (h _)]
  have f := finite_low F hw hn (C := coef u ψ) (fun i j d e t => (sw t i j).2.symm.trans (((I t).cm (-1)).cg (fun x => by rw [Pa i j d ((spie i j).1 e)]; ring) (by ring)).2)
    (fun j h t => sub_eq_zero.2 ((HI.sum _ fun i _ => sw t i j).cg (fun x => by rw [← sum_mul, ← Ps j h]) rfl).2) (fun t h e => ?_) ?_
  --> f : EE w * tp n (coef u ψ) (coef u ψ) ≤ B1 n h1 (coef u ψ) (coef u ψ) + (B2 n (gd Wg) (Cl w (coef u ψ)) (Cl w (coef u ψ)) + 2 * B2 n (gd Wg) (Ch w (coef u ψ)) (Cl w (coef u ψ)) + B2 n (gd (Wc Wg)) (Ch w (coef u ψ)) (Ch w (coef u ψ)) + B2 n (gd (Wv we)) (Ch w (coef u ψ)) (Ch w (coef u ψ))) / 2
  · have a := sum_le_sum (s := univ) fun i _ => low1 S K F U hn hu B0 hB i
    --> a : ∑ i, (tp n (coef u ψ) (O1 n h1 i (coef u ψ)) + B * tp n (coef u ψ) (coef u ψ)) ≤ ∑ i, ((∫ (x : Cf), k1f i ψ x) + (MU + B) * ∫ (x : Cf), ψ x * ψ x)
    have b : SJ _ ≤ SJ _ := sum_le_sum fun i _ => sum_le_sum fun j m => low2 S K F U hn hu hw (ne_of_mem_erase m).symm rfl
    --> b : (SJ fun i j => tp n (Cl w (coef u ψ)) (O2 n (gd Wg) i j (Cl w (coef u ψ))) + 2 * tp n (Ch w (coef u ψ)) (O2 n (gd Wg) i j (Cl w (coef u ψ))) + tp n (Ch w (coef u ψ)) (O2 n (gd (Wc Wg)) i j (Ch w (coef u ψ))) + tp n (Ch w (coef u ψ)) (O2 n (gd (Wv we)) i j (Ch w (coef u ψ))) + -2 * ETA * tp n (coef u ψ) (coef u ψ)) ≤ SJ fun i j => ∫ (x : Cf), kr 0 (x i) (x j) * (ψ x * ψ x)
    simp only [SJ_add, SJ_cm, SJ_1, sum_add_distrib, sum_const, card_univ, Fintype.card_fin, nsmul_eq_mul, N] at a b
    --> a : ∑ x, tp n (coef u ψ) (O1 n h1 x (coef u ψ)) + ↑9 * (B * tp n (coef u ψ) (coef u ψ)) ≤ (∑ x, ∫ (x_1 : Cf), k1f x ψ x_1) + ↑9 * ((MU + B) * 1)
    --> b : ((((SJ fun i j => …) + 2 * SJ fun i j => …) + SJ fun i j => …) + SJ fun i j => …) + -2 * ETA * (8 * (↑9 * tp n (coef u ψ) (coef u ψ))) ≤ …
    rw [show (Sys w).energy ψ = _ from (ien S K).2]
    --> ⊢ EL w ≤ ((∑ i, ∫ (x : Cf), k1f i ψ x) + 2⁻¹ * SJ fun i j => ∫ (x : Cf), kr 0 (x i) (x j) * (ψ x * ψ x)) + ε
    have c := mul_le_mul_of_nonneg_right D B1'.le; rw [sub_mul, div_mul_cancel₀ _ B1'.ne'] at c
    --> c : 1 * (EL w + 9 * MU + 9 * B) - ε ≤ tp n (coef u ψ) (coef u ψ) * (EL w + 9 * MU + 9 * B)
    simp only [B1, B2, EE] at f; push_cast at a b; /-> a : … + 9 * (B * tp n (coef u ψ) (coef u ψ)) ≤ (∑ x, ∫ (x_1 : Cf), k1f x ψ x_1) + 9 * ((MU + B) * 1);  b : … + -2 * ETA * (8 * (9 * tp n (coef u ψ) (coef u ψ))) ≤ … -/ linarith
  --> t : Tu;  h : ∀ (i : Fin 9), t i < M;  e : (∑ i, ol 2 (t i)) % 2 = w  ⊢ coef u ψ t = 0
  · have : (volume : Measure Cf).IsNegInvariant := ⟨(volume_preserving_pi fun _ : Fin 9 => Measure.measurePreserving_neg (volume : Measure Space)).map_eq⟩
    rw [cu h, ← self_eq_neg, coef, ← integral_neg, ← integral_neg_eq_self]; refine icg fun x => ?_
    --> x : Cf  ⊢ ψ (-x) * pro (ob 2) t (-x) = -(ψ x * pro (ob 2) t x)
    rw [pro_neg F t3 h, show ψ (-x) = _ from Sg x, neg_one_pow_eq_pow_mod_two (∑ i, _), e]; /-> ⊢ -(-1) ^ w * ψ x * ((-1) ^ w * pro (ob 2) t x) = -(ψ x * pro (ob 2) t x) -/ interval_cases w <;> simp
  --> ⊢ tp M (coef u ψ) (Am (de (Dt I0))) = 0
  · obtain ⟨-, b, -, z⟩ := A_i0 F; have k := (bad_ok b).1
    --> b : bad 2 1 I0 = 0;  z : NN 2 1 2 I0 I0 = 0;  k : Ok (2 * no 2) I0
    rw [NN_eq F t3 (by omega) t3 le_rfl b b] at z; simp only [omg, if_true, one_mul] at z; rw [sum_mul_self_eq_zero_iff] at z
    --> z : ∀ i ∈ PS (2 * no 2), rv 2 1 I0 i = 0
    have L := TF_L2 F t3 (c := de (Dt I0)) fun d => by rw [H2_de k le_rfl, ip_ap]; /-> d : FV  ⊢ ∑ S ∈ PS (2 * no 2), d S * rv 2 1 I0 S = 0 -/ exact sum_eq_zero fun S m => by simp [z S m]
    --> L : ∀ (x : Cf), ∑ a, Tn a (Tn a (TF (no 2) (ov 2) (Am (de (Dt I0))))) x = (if 2 < 2 then -2 else 0) * TF (no 2) (ov 2) (Am (de (Dt I0))) x
    rw [← TF_nu] at L
    --> L : ∀ (x : Cf), ∑ a, Tn a (Tn a (TF (no 2) (ob 2) (Am fun S => nu 2 S * de (Dt I0) S))) x = (if 2 < 2 then -2 else 0) * TF (no 2) (ob 2) (Am fun S => nu 2 S * de (Dt I0) S) x
    have := HI.sum univ fun a _ => Tn_ibp S K (TF_sm (no 2) (ob_cd 2) (Am fun S => nu 2 S*de (Dt I0) S)) a
    --> this : HI (fun x => ∑ i, (Tn i (Tn i ψ) x * TF (no 2) (ob 2) (Am fun S => nu 2 S * de (Dt I0) S) x - ψ x * Tn i (Tn i (TF (no 2) (ob 2) (Am fun S => nu 2 S * de (Dt I0) S))) x)) (∑ i, 0)
    simp only [sum_sub_distrib, ← sum_mul, ← mul_sum, L, (hom_iff ψ).1 Om, lt_irrefl, if_false, zero_mul, mul_zero, sub_zero, mul_assoc, sum_const_zero] at this
    --> this : HI (fun x => -2 * (ψ x * TF (no 2) (ob 2) (Am fun S => nu 2 S * de (Dt I0) S) x)) 0
    have e := ((icoef S K (ob_ON F t3) _).cm (-2)).2.symm.trans this.2
    --> e : -2 * tp (no 2) (coef (ob 2) ψ) (Am fun S => nu 2 S * de (Dt I0) S) = 0
    have p : 0 < nu 2 (Dt I0) := prod_pos fun x m => one_div_pos.2 (hn0 F (omb F t3 (by have := mr (k.sub m); /-> x : ℕ;  m : x ∈ Dt I0;  this : x < 2 * no 2  ⊢ x / 2 < no 2 -/ omega)))
    rw [show (fun S => nu 2 S*de (Dt I0) S) = nu 2 (Dt I0)•de (Dt I0) by ext S; simp [de]; grind] at e
    --> e : -2 * tp (no 2) (coef (ob 2) ψ) (Am (nu 2 (Dt I0) • de (Dt I0))) = 0
    simp only [tp, Am, map_smul, smul_eq_mul, mul_left_comm _ (nu _ _), ← mul_sum, mul_eq_zero, p.ne', false_or] at e
    --> e : -2 = 0 ∨ ∑ i ∈ TS 9 (no 2), coef (ob 2) ψ i * (amp (so i)) (de (Dt I0)) = 0
    exact (scg fun t m => by rw [cu (mTS.1 m)]; rfl).trans (e.resolve_left (by norm_num))
end
noncomputable section
open MeasureTheory Finset
set_option maxHeartbeats 1000000
set_option maxRecDepth 10000
open Numerics
open Function hiding onFun
local notation "rg" => Finset.range
attribute [local irreducible] TS amp
lemma allow_mul {w Ψ} (S : Sm Ψ) (h : (Sys w).Allowed Ψ) {θ : ℝ → ℝ} (c : ContDiff ℝ (⊤ : ℕ∞) θ) : (Sys w).Allowed fun x => θ (∑ i, ‖x i‖^2)*Ψ x := by
  obtain ⟨a, b, o, p⟩ := h
  --> a : (molecule 9 5 nuclei).Allowed Ψ;  b : PureSpin 5 Ψ;  o : HasOrbitalMomentum 1 Ψ
  --> p : HasSign (fun r => -r) (-(-1) ^ w) Ψ
  have sw (x : Cf) (i j) : ∑ l, ‖(x ∘ Equiv.swap i j) l‖^2 = ∑ l, ‖x l‖^2 := Equiv.sum_comp _ fun l => ‖x l‖^2
  have s : Sm fun x => θ (∑ i, ‖x i‖^2) := by simp only [nsq, Sm]; /-> ⊢ ContDiff ℝ ↑⊤ fun x => θ (∑ x_1, ((x x_1).ofLp 0 ^ 2 + (x x_1).ofLp 1 ^ 2 + (x x_1).ofLp 2 ^ 2)) -/ fun_prop
  have T {g} (G : Sm g) (a) : Tn a (fun x => θ (∑ i, ‖x i‖^2)*g x) = fun x => θ (∑ i, ‖x i‖^2)*Tn a g x := by
    ext x; have z (i) : LD (fun x : Cf => ‖x i‖^2) x (fun i => rot a (x i)) 0 := ⟨((ldQ (x i) (rot a (x i))).cg (e := 0) (by fin_cases a <;> simp [rot, Fin.sum_univ_three] <;> ring)).1⟩
    --> x : Cf  ⊢ Tn a (fun x => θ (∑ i, ‖x i‖ ^ 2) * g x) x = θ (∑ i, ‖x i‖ ^ 2) * Tn a g x
    rw [Tn, fd_mul s G, ((LD.sum univ fun i _ => z i).comp (c.differentiable (by simp) _).hasDerivAt).fd (smd s x)]; /-> ⊢ ((deriv θ (∑ i, ‖x i‖ ^ 2) * ∑ i, 0) * g x + θ (∑ i, ‖x i‖ ^ 2) * (fderiv ℝ g x) fun i => rot a (x i)) = θ (∑ i, ‖x i‖ ^ 2) * Tn a g x -/ simp [Tn]
  refine ⟨fun i j d e x => ?_, fun j h x => ?_, (hom_iff _).2 fun x => ?_, fun x => ?_⟩
  --> i j : Fin 9;  d : i ≠ j;  e : ↑i < 5 ↔ ↑j < 5;  x : Fin 9 → Space
  --> ⊢ (fun x => θ (∑ i, ‖x i‖ ^ 2) * Ψ x) (x ∘ ⇑(Equiv.swap i j)) = -(fun x => θ (∑ i, ‖x i‖ ^ 2) * Ψ x) x
  · simp only [sw, a i j d e x, mul_neg]
  --> j : Fin 9;  h : 5 ≤ ↑j;  x : Fin 9 → Space
  --> ⊢ (fun x => θ (∑ i, ‖x i‖ ^ 2) * Ψ x) x = ∑ i with ↑i < 5, (fun x => θ (∑ i, ‖x i‖ ^ 2) * Ψ x) (x ∘ ⇑(Equiv.swap i j))
  · simp only [sw, ← mul_sum, ← b j h x]
  --> x : Cf  ⊢ ∑ a, Tn a (Tn a fun x => θ (∑ i, ‖x i‖ ^ 2) * Ψ x) x = -2 * (θ (∑ i, ‖x i‖ ^ 2) * Ψ x)
  · simp only [T S, T (Tn_sm S _), ← mul_sum, (hom_iff _).1 o]; /-> ⊢ θ (∑ i, ‖x i‖ ^ 2) * (-2 * Ψ x) = -2 * (θ (∑ i, ‖x i‖ ^ 2) * Ψ x) -/ ring
  --> x : Fin 9 → Space
  --> ⊢ (fun x => θ (∑ i, ‖x i‖ ^ 2) * Ψ x) ((fun r => -r) ∘ x) = -(-1) ^ w * (fun x => θ (∑ i, ‖x i‖ ^ 2) * Ψ x) x
  · simp only [p x, comp_apply, norm_neg]; /-> ⊢ θ (∑ x_1, ‖x x_1‖ ^ 2) * (-(-1) ^ w * Ψ x) = -(-1) ^ w * (θ (∑ i, ‖x i‖ ^ 2) * Ψ x) -/ ring
lemma kin_e (f : Cf → ℝ) (x) : kinetic (fun _ => 1) f x = ∑ i, ∑ a, Dp i a f x^2/2 := by simp [kinetic, Dp, ee]
lemma normalise {w f} {E : ℝ} (S : Sm f) (K : HasCompactSupport f) (A : (Sys w).Allowed f) (h : ∫ x, kinetic (fun _ => 1) f x+(Vp x-E)*f x^2 < 0) : ∃ ψ, (Sys w).IsState ψ ∧ (Sys w).energy ψ ≤ E := by
  obtain ⟨x, z⟩ : ∃ x, f x ≠ 0 := by by_contra! z; /-> z : ∀ (x : Cf), f x = 0  ⊢ False -/ simp [funext z, kinetic] at h
  have i : Integrable fun x => f x^2 := by simpa only [sq] using ik S K S.continuous
  have P : 0 < ∫ x, f x^2 := integral_pos_of_integrable_nonneg_nonzero (x := x) (S.continuous.pow 2) i (fun x => sq_nonneg _) (pow_ne_zero _ z)
  obtain ⟨s, e⟩ : ∃ s : ℝ, s^2*∫ x, f x^2 = 1 := ⟨(√(∫ x, f x^2))⁻¹, by simp [P.le, P.ne']⟩
  have j := hi (ien S K).1
  --> j : HI (fun x => kinetic (fun x => 1) f x + Vp x * f x ^ 2) (∫ (x : Fin 9 → Space), kinetic (fun x => 1) f x + Vp x * f x ^ 2)
  rw [((j.sub ((hi i).cm E)).cg (g := fun x => kinetic (fun _ => 1) f x+(Vp x-E)*f x^2) (fun x => by ring) rfl).2] at h
  --> h : (∫ (x : Fin 9 → Space), kinetic (fun x => 1) f x + Vp x * f x ^ 2) - E * ∫ (x : Cf), f x ^ 2 < 0
  refine ⟨fun x => s*f x, ⟨contDiff_const.mul S, K.mul_left, allow_mul S A (θ := fun _ => s) contDiff_const, by simpa only [mul_pow, integral_const_mul]⟩, ?_⟩
  --> ⊢ ((Sys w).energy fun x => s * f x) ≤ E
  refine ((j.cm (s^2)).cg (g := fun x => kinetic (fun _ => 1) (fun x => s*f x) x+Vp x*(s*f x)^2) (fun x => ?_) rfl).2.trans_le (by linear_combination s^2*h.le+E*e)
  --> z : f x✝ ≠ 0;  x : Fin 9 → Space
  --> ⊢ kinetic (fun x => 1) (fun x => s * f x) x + Vp x * (s * f x) ^ 2 = s ^ 2 * (kinetic (fun x => 1) f x + Vp x * f x ^ 2)
  simp only [kinetic, fd_mul contDiff_const S]; simp [mul_pow, mul_div_assoc, ← mul_sum]; /-> ⊢ s ^ 2 * ∑ i, ∑ i_1, (fderiv ℝ f x) (Pi.single i (EuclideanSpace.single i_1 1)) ^ 2 / 2 + Vp x * (s ^ 2 * f x ^ 2) = s ^ 2 * (∑ x_1, ∑ x_2, (fderiv ℝ f x) (Pi.single x_1 (EuclideanSpace.single x_2 1)) ^ 2 / 2 + Vp x * f x ^ 2) -/ ring
lemma cutoff {w Ψ} {E : ℝ} (S : Sm Ψ) (A : (Sys w).Allowed Ψ) (i0 : Integrable fun x => Ψ x^2) (i1 : ∀ i a, Integrable fun x => Dp i a Ψ x^2) (h : ∫ x, kinetic (fun _ => 1) Ψ x+(Vp x-E)*Ψ x^2 < 0) : ∃ ψ, (Sys w).IsState ψ ∧ (Sys w).energy ψ ≤ E := by
  have i2 : Integrable fun x => (Vp x-E)*Ψ x^2 := ((Integrable.of_integral_ne_zero h.ne).sub (integrable_finsetSum univ fun i _ => integrable_finsetSum univ fun a _ => (i1 i a).div_const 2)).congr (.of_forall fun x => by simp [kin_e])
  let θ : ContDiffBump (0:ℝ) := ⟨1/2, 1, by norm_num, by norm_num⟩
  let χ (x : Cf) := θ (∑ i, ‖x i‖^2)
  have cs : Sm χ := θ.contDiff.comp (by simp only [nsq]; /-> ⊢ ContDiff ℝ ↑⊤ fun x => ∑ x_1, ((x x_1).ofLp 0 ^ 2 + (x x_1).ofLp 1 ^ 2 + (x x_1).ofLp 2 ^ 2) -/ fun_prop)
  have ck : HasCompactSupport χ := .intro (isCompact_closedBall 0 1) fun x m => θ.zero_of_le_dist (by
    --> x : Cf;  m : x ∉ Metric.closedBall 0 1  ⊢ θ.rOut ≤ dist (∑ i, ‖x i‖ ^ 2) 0
    simp [pi_norm_le_iff_of_nonempty, -not_le] at m; obtain ⟨i, m⟩ := m
    --> i : Fin 9;  m : ¬‖x i‖ ≤ 1
    have := single_le_sum (f := fun i => ‖x i‖^2) (fun _ _ => sq_nonneg _) (mem_univ i)
    --> this : ‖x i‖ ^ 2 ≤ ∑ x_1, ‖x x_1‖ ^ 2
    show 1 ≤ dist _ _; rw [Real.dist_0_eq_abs]; grw [← le_abs_self]; /-> ⊢ 1 ≤ ∑ i, ‖x i‖ ^ 2 -/ nlinarith [not_le.1 m])
  have c1 (x) : χ x^2 ≤ 1 := pow_le_one₀ θ.nonneg θ.le_one
  have c0 : χ 0 = 1 := θ.one_of_mem_closedBall (by simp [θ])
  have ca (s : ℝ) : (Sys w).Allowed fun x => χ (s•x)*Ψ x := by
    simpa [χ, norm_smul, mul_pow, ← mul_sum] using allow_mul S A (θ := fun r => θ (s^2*r)) (θ.contDiff.comp (by fun_prop))
  clear_value χ
  have ss (s : ℝ) : Sm fun x => χ (s•x) := cs.comp (by fun_prop)
  have dc (i a) := (Dp_sm cs i a).continuous; have dp (i a) := (Dp_sm S i a).continuous; have := cs.continuous; have := S.continuous
  --> dc : ∀ (i : Fin 9) (a : Fin 3), Continuous (Dp i a χ)
  --> dp : ∀ (i : Fin 9) (a : Fin 3), Continuous (Dp i a Ψ);  this✝ : Continuous χ;  this : Continuous Ψ
  have b (i a) : ∃ C, ∀ x, Dp i a χ x^2 ≤ C := by
    obtain ⟨C, b⟩ := (ck.fderiv_apply ℝ _).exists_bound_of_continuous (dc i a); /-> C : ℝ;  b : ∀ (x : Cf), ‖(fderiv ℝ χ x) (Pi.single i (ee a))‖ ≤ C -/ exact ⟨C^2, fun x => sq_le_sq.2 ((b x).trans (le_abs_self _))⟩
  choose C b using b
  --> C : Fin 9 → Fin 3 → ℝ;  b : ∀ (i : Fin 9) (a : Fin 3) (x : Cf), Dp i a χ x ^ 2 ≤ C i a
  have ms (s : ℝ) : AEStronglyMeasurable (fun x : Cf => ∑ i, ∑ a, (s*Dp i a χ (s•x)*Ψ x+χ (s•x)*Dp i a Ψ x)^2/2+χ (s•x)^2*((Vp x-E)*Ψ x^2)) volume := by
    have p : Continuous fun x : Cf => ∑ i, ∑ a, (s*Dp i a χ (s•x)*Ψ x+χ (s•x)*Dp i a Ψ x)^2/2 := by fun_prop
    have q : Continuous fun x : Cf => χ (s•x)^2 := by fun_prop
    exact p.aestronglyMeasurable.fun_add (q.aestronglyMeasurable.fun_mul i2.1)
  have ib : Integrable fun x : Cf => ∑ i, ∑ a, (C i a*Ψ x^2+Dp i a Ψ x^2)+‖(Vp x-E)*Ψ x^2‖ := ((HI.sum univ fun i _ => HI.sum univ fun a _ => ((hi i0).cm (C i a)).add (hi (i1 i a))).add (hi i2.norm)).1
  have co : ContinuousAt (fun s : ℝ => ∫ x, ∑ i, ∑ a, (s*Dp i a χ (s•x)*Ψ x+χ (s•x)*Dp i a Ψ x)^2/2+χ (s•x)^2*((Vp x-E)*Ψ x^2)) 0 := by
    refine continuousAt_of_dominated (μ := volume) (F := fun (s : ℝ) (x : Cf) => ∑ i, ∑ a, (s*Dp i a χ (s•x)*Ψ x+χ (s•x)*Dp i a Ψ x)^2/2+χ (s•x)^2*((Vp x-E)*Ψ x^2)) (bound := fun x => ∑ i, ∑ a, (C i a*Ψ x^2+Dp i a Ψ x^2)+‖(Vp x-E)*Ψ x^2‖) (.of_forall ms) ?_ ib (.of_forall fun x => Continuous.continuousAt (by fun_prop))
    --> ⊢ ∀ᶠ (x : ℝ) in nhds 0, ∀ᵐ (a : Cf), ‖∑ i, ∑ a_1, (x * Dp i a_1 χ (x • a) * Ψ a + χ (x • a) * Dp i a_1 Ψ a) ^ 2 / 2 + χ (x • a) ^ 2 * ((Vp a - E) * Ψ a ^ 2)‖ ≤ ∑ i, ∑ a_1, (C i a_1 * Ψ a ^ 2 + Dp i a_1 Ψ a ^ 2) + ‖(Vp a - E) * Ψ a ^ 2‖
    filter_upwards [Icc_mem_nhds (show (-1:ℝ) < 0 by simp) one_pos] with s m; refine .of_forall fun x => ?_; refine norm_add_le_of_le ?_ ?_
    --> s : ℝ;  m : s ∈ Set.Icc (-1) 1;  x : Cf
    --> ⊢ ‖∑ i, ∑ a, (s * Dp i a χ (s • x) * Ψ x + χ (s • x) * Dp i a Ψ x) ^ 2 / 2‖ ≤ ∑ i, ∑ a, (C i a * Ψ x ^ 2 + Dp i a Ψ x ^ 2)
    · rw [Real.norm_of_nonneg (by positivity)]; refine sum_le_sum fun i _ => sum_le_sum fun a _ => ?_
      --> i : Fin 9;  x✝¹ : i ∈ univ;  a : Fin 3;  x✝ : a ∈ univ
      --> ⊢ (s * Dp i a χ (s • x) * Ψ x + χ (s • x) * Dp i a Ψ x) ^ 2 / 2 ≤ C i a * Ψ x ^ 2 + Dp i a Ψ x ^ 2
      have : s^2 ≤ 1 := by nlinarith [m.1, m.2]
      grw [add_sq_le]; simp only [mul_pow]; grw [this, b, c1]; /-> ⊢ 2 * (1 * C i a * Ψ x ^ 2 + 1 * Dp i a Ψ x ^ 2) / 2 ≤ C i a * Ψ x ^ 2 + Dp i a Ψ x ^ 2 -/ linarith
    --> s : ℝ;  m : s ∈ Set.Icc (-1) 1;  x : Cf
    --> ⊢ ‖χ (s • x) ^ 2 * ((Vp x - E) * Ψ x ^ 2)‖ ≤ ‖(Vp x - E) * Ψ x ^ 2‖
    · rw [norm_mul, Real.norm_of_nonneg (sq_nonneg _)]; /-> ⊢ χ (s • x) ^ 2 * ‖(Vp x - E) * Ψ x ^ 2‖ ≤ ‖(Vp x - E) * Ψ x ^ 2‖ -/ grw [c1, one_mul]
  obtain ⟨s, s0, l⟩ := (co.eventually_lt (continuousAt_const (y := 0)) (by simpa [c0, kin_e] using h)).exists_gt
  --> s : ℝ;  s0 : 0 < s
  --> l : ∫ (x : Cf), ∑ i, ∑ a, (s * Dp i a χ (s • x) * Ψ x + χ (s • x) * Dp i a Ψ x) ^ 2 / 2 + χ (s • x) ^ 2 * ((Vp x - E) * Ψ x ^ 2) < 0
  refine normalise ((ss s).mul S) (ck.comp_smul s0.ne').mul_right (ca s) ((icg fun x => ?_).trans_lt l)
  --> x : Fin 9 → Space
  --> ⊢ kinetic (fun x => 1) (fun x => χ (s • x) * Ψ x) x + (Vp x - E) * (χ (s • x) * Ψ x) ^ 2 = ∑ i, ∑ a, (s * Dp i a χ (s • x) * Ψ x + χ (s • x) * Dp i a Ψ x) ^ 2 / 2 + χ (s • x) ^ 2 * ((Vp x - E) * Ψ x ^ 2)
  simp only [kin_e, Dp, fd_mul (ss s) S, fderiv_comp_smul]; simp; /-> ⊢ (Vp x - E) * (χ (s • x) * Ψ x) ^ 2 = χ (s • x) ^ 2 * ((Vp x - E) * Ψ x ^ 2) -/ ring
lemma pure_of {n C} (A : Anti C) (h : ∀ t ∈ TS 9 n, ∑ j : Fin 9 with 5 ≤ j.val, Fj C j t = 0) (j : Fin 9) (hj : 5 ≤ j.val) : ∀ t ∈ TS 9 n, Fj C j t = 0 := by
  have k (j : Fin 9) (hj : 5 ≤ j.val) : ∑ t ∈ TS 9 n, Fj C j t*Fj C j t = 6*∑ t ∈ TS 9 n, C t*Fj C j t := by
    have s (i) (m : i ∈ univ.filter fun i : Fin 9 => i.val < 5) (t) : Fj C j (t ∘ Equiv.swap i j) = -Fj C j t := by
      simp only [Fj, ← sum_erase_add _ _ m, sw2]; rw [scg (g := fun l => -C (t ∘ Equiv.swap l j)), sum_neg_distrib]; /-> ⊢ C (t ∘ ⇑(Equiv.swap i j)) - (-∑ x ∈ {i | ↑i < 5}.erase i, C (t ∘ ⇑(Equiv.swap x j)) + C t) = -(C t - (∑ i ∈ {i | ↑i < 5}.erase i, C (t ∘ ⇑(Equiv.swap i j)) + C (t ∘ ⇑(Equiv.swap i j)))) -/ ring
      --> ⊢ ∀ i_1 ∈ {i | ↑i < 5}.erase i, C ((t ∘ ⇑(Equiv.swap i j)) ∘ ⇑(Equiv.swap i_1 j)) = -C (t ∘ ⇑(Equiv.swap i_1 j))
      intro l k; simp at m k; rw [← A l i k.1 (by simp [spi, m, k])]; congr 1; ext z; simp only [comp]; congr 1; simp only [Equiv.swap_apply_def]; /-> l : Fin 9;  m : ↑i < 5;  k : ¬l = i ∧ ↑l < 5;  z : Fin 9  ⊢ (if (if z = l then j else if z = j then l else z) = i then j else if (if z = l then j else if z = j then l else z) = j then i else if z = l then j else if z = j then l else z) = if (if z = l then i else if z = i then l else z) = l then j else if (if z = l then i else if z = i then l else z) = j then l else if z = l then i else if z = i then l else z -/ grind
    conv_lhs => enter [2, t, 1]; rw [Fj]
    --> ⊢ ∑ t ∈ TS 9 n, (C t - ∑ i with ↑i < 5, C (t ∘ ⇑(Equiv.swap i j))) * Fj C j t = 6 * ∑ t ∈ TS 9 n, C t * Fj C j t
    simp only [sub_mul, sum_mul, sum_sub_distrib]; rw [sum_comm, sum_eq_card_nsmul (s := filter _ _) (b := -∑ t ∈ TS 9 n, C t*Fj C j t) fun i m => by rw [← sum_sw n i j]; simp [sw2, s i m], show (univ.filter fun i : Fin 9 => i.val < 5).card = 5 by decide]; simp; /-> ⊢ ∑ x ∈ TS 9 n, C x * Fj C j x + 5 * ∑ t ∈ TS 9 n, C t * Fj C j t = 6 * ∑ t ∈ TS 9 n, C t * Fj C j t -/ ring
  rw [← sum_mul_self_eq_zero_iff]
  --> ⊢ ∑ i ∈ TS 9 n, Fj C j i * Fj C j i = 0
  refine (sum_eq_zero_iff_of_nonneg (s := univ.filter fun j : Fin 9 => 5 ≤ j.val) (f := fun j => ∑ t ∈ TS 9 n, Fj C j t*Fj C j t) fun _ _ => sum_nonneg fun _ _ => mul_self_nonneg _).1 ?_ j (by simpa)
  --> ⊢ ∑ i with 5 ≤ ↑i, ∑ t ∈ TS 9 n, Fj C i t * Fj C i t = 0
  rw [scg fun j m => k j (mem_filter.1 m).2, ← mul_sum, sum_comm, sum_eq_zero fun t m => by rw [← mul_sum, h t m, mul_zero], mul_zero]
def IU (u) := (rg (nbk u)).sigma fun b => rg (bn u b)
def cU (u : ℕ) (a : ℕ → ℝ) : FV := ∑ z ∈ IU u, a (b0 u z.1+z.2)•de (Dt (b0 u z.1+z.2))
lemma mIU {u z} (h : z ∈ IU u) : z.1 < nbk u ∧ z.2 < bn u z.1 := by simpa [IU] using h
variable (F : Facts) {u : ℕ} (hu : u < 2)
include F hu
lemma okU {z} (h : z ∈ IU u) : Ok (2*no u) (b0 u z.1+z.2) := (bad_ok (A_det F u hu _ (mIU h).1 _ (mIU h).2).1).1
lemma cU_sym {k} (hk : k < 2) (d) : H2 (2*no u) (2*no u) (wa u (k+1)) d (cU u cz) = 0 := by
  rw [cU, H2_sum, IU, sum_sigma]; refine sum_eq_zero fun b m => ?_
  --> b : ℕ;  m : b ∈ rg (nbk u)
  --> ⊢ ∑ s ∈ rg (bn u b), cz (b0 u ⟨b, s⟩.fst + ⟨b, s⟩.snd) * H2 (2 * no u) (2 * no u) (wa u (k + 1)) d (de (Dt (b0 u ⟨b, s⟩.fst + ⟨b, s⟩.snd))) = 0
  have D := A_det F u hu b (mr m); have Y := A_sym F u hu k hk b (mr m)
  --> D : ∀ i < bn u b, bad u 1 (b0 u b + i) = 0 ∧ bad u 2 (b0 u b + i) = 0 ∧ spn (b0 u b + i) = 4 ∧ (∑ j ∈ rg 9, ol u (orb (b0 u b + i) j / 2)) % 2 = 1 - u ∧ ∀ j < i, dif (b0 u b + i) (b0 u b + j) ≠ 0
  --> Y : ∀ i < bn u b, ∑ j ∈ rg (bn u b), Hel u (k + 1) (b0 u b + j) (b0 u b + i) ^ 2 = NN u (k + 1) 2 (b0 u b + i) (b0 u b + i) ∧ ∑ j ∈ rg (bn u b), cz (b0 u b + j) * Hel u (k + 1) (b0 u b + i) (b0 u b + j) = 0
  have B (i) (h : i < bn u b) : bad u (k+1) (b0 u b+i) = 0 := by interval_cases k; /-> hk : 0 < 2;  Y : ∀ i < bn u b, ∑ j ∈ rg (bn u b), Hel u (0 + 1) (b0 u b + j) (b0 u b + i) ^ 2 = NN u (0 + 1) 2 (b0 u b + i) (b0 u b + i) ∧ ∑ j ∈ rg (bn u b), cz (b0 u b + j) * Hel u (0 + 1) (b0 u b + i) (b0 u b + j) = 0  ⊢ bad u (0 + 1) (b0 u b + i) = 0 -/ exacts [(D i h).1, (D i h).2.1]
  have K (i h) := (bad_ok (B i h)).1
  --> K : ∀ i < bn u b, Ok (2 * no u) (b0 u b + i)
  have inj := dif_inj K fun i h => (D i h).2.2.2.2
  --> inj : ∀ a < bn u b, ∀ b_1 < bn u b, Dt (b0 u b + a) = Dt (b0 u b + b_1) → a = b_1
  have si (f : FV) : ∑ S ∈ (rg (bn u b)).image fun j => Dt (b0 u b+j), f S = _ := sum_image fun i x j y => inj i (mr x) j (mr y)
  --> si : ∀ (f : FV), ∑ S ∈ image (fun j => Dt (b0 u b + j)) (rg (bn u b)), f S = ∑ x ∈ rg (bn u b), f (Dt (b0 u b + x))
  have sb : (rg (bn u b)).image (fun j => Dt (b0 u b+j)) ⊆ PS (2*no u) := image_subset_iff.2 fun i h => mem_powerset.2 (K i (mr h)).sub
  trans ∑ i ∈ rg (bn u b), ∑ j ∈ rg (bn u b), d (Dt (b0 u b+j))*(cz (b0 u b+i)*Hel u (k+1) (b0 u b+j) (b0 u b+i))
  swap; rw [sum_comm]; /-> ⊢ ∑ y ∈ rg (bn u b), ∑ x ∈ rg (bn u b), d (Dt (b0 u b + y)) * (cz (b0 u b + x) * Hel u (k + 1) (b0 u b + y) (b0 u b + x)) = 0 -/ exact sum_eq_zero fun j h => by rw [← mul_sum, (Y j (mr h)).2, mul_zero]
  --> ⊢ … = ∑ i ∈ rg (bn u b), ∑ j ∈ rg (bn u b), d (Dt (b0 u b + j)) * (cz (b0 u b + i) * Hel u (k + 1) (b0 u b + j) (b0 u b + i))
  sg i h; have h := mr h; have y := (Y i h).1
  --> i : ℕ;  h✝ : i ∈ rg (bn u b);  h : i < bn u b
  --> y : ∑ j ∈ rg (bn u b), Hel u (k + 1) (b0 u b + j) (b0 u b + i) ^ 2 = NN u (k + 1) 2 (b0 u b + i) (b0 u b + i)
  --> ⊢ cz (b0 u ⟨b, i⟩.fst + ⟨b, i⟩.snd) * H2 (2 * no u) (2 * no u) (wa u (k + 1)) d (de (Dt (b0 u ⟨b, i⟩.fst + ⟨b, i⟩.snd))) = …
  rw [NN_eq F (by omega) (by omega) (by omega) le_rfl (B i h) (B i h), ← sum_sdiff sb, si, scg fun j l => by rw [Hel_eq (K i h) (K j (mr l))]] at y
  --> y : ∑ i_1 ∈ rg (bn u b), rv u (k + 1) (b0 u b + i) (Dt (b0 u b + i_1)) ^ 2 = ∑ x ∈ PS (2 * no u) \ image (fun j => Dt (b0 u b + j)) (rg (bn u b)), omg 2 x * rv u (k + 1) (b0 u b + i) x * rv u (k + 1) (b0 u b + i) x + ∑ x ∈ rg (bn u b), omg 2 (Dt (b0 u b + x)) * rv u (k + 1) (b0 u b + i) (Dt (b0 u b + x)) * rv u (k + 1) (b0 u b + i) (Dt (b0 u b + x))
  simp only [omg, if_true, one_mul, sq, right_eq_add, sum_mul_self_eq_zero_iff] at y
  --> y : ∀ i_1 ∈ PS (2 * no u) \ image (fun j => Dt (b0 u b + j)) (rg (bn u b)), rv u (k + 1) (b0 u b + i) i_1 = 0
  dsimp only; rw [H2_de (K i h) le_rfl, ip_ap, ← sum_sdiff sb, sum_eq_zero fun S l => by rw [y S l, mul_zero], zero_add, si, mul_sum]; sg j l; rw [Hel_eq (K i h) (K j (mr l))]; /-> j : ℕ;  l : j ∈ rg (bn u b)  ⊢ cz (b0 u b + i) * (d (Dt (b0 u b + j)) * rv u (k + 1) (b0 u b + i) (Dt (b0 u b + j))) = d (Dt (b0 u b + j)) * (cz (b0 u b + i) * rv u (k + 1) (b0 u b + i) (Dt (b0 u b + j))) -/ ring
lemma cU_en : H2 (2*no u) (2*no u) (wa u 0) (cU u (cn u)) (cU u (cn u)) < 0 := by
  refine lt_of_eq_of_lt ?_ (A_up F u hu)
  --> ⊢ … = ∑ b ∈ rg (nbk u), ∑ i ∈ rg (bn u b), cn u (b0 u b + i) * hrow u (b0 u b + i)
  have r (J) : hrow u J = ∑ z ∈ IU u, cn u (b0 u z.1+z.2)*Hel u 0 J (b0 u z.1+z.2) := by
    rw [IU, sum_sigma]; sg b _h; refine ite_eq_right_iff.2 fun e => (sum_eq_zero fun i m => ?_).symm
    --> b : ℕ;  _h : b ∈ rg (nbk u);  e : ∑ i ∈ rg (bn u b), (3 - dif (b0 u b + i) J) = 0;  i : ℕ
    --> m : i ∈ rg (bn u b)  ⊢ cn u (b0 u b + i) * Hel u 0 J (b0 u b + i) = 0
    have := sum_eq_zero_iff.1 e i m; /-> this : 3 - dif (b0 u b + i) J = 0 -/ rw [Hel, if_pos (by omega), mul_zero]
  rw [sum_sigma', ← IU]; simp only [r, mul_sum]; rw [sum_comm]; nth_rw 2 [cU]; rw [H2_sum]; sg z m
  --> z : (_ : ℕ) × ℕ;  m : z ∈ IU u
  --> ⊢ cn u (b0 u z.fst + z.snd) * H2 (2 * no u) (2 * no u) (wa u 0) (cU u (cn u)) (de (Dt (b0 u z.fst + z.snd))) = ∑ x ∈ IU u, cn u (b0 u x.fst + x.snd) * (cn u (b0 u z.fst + z.snd) * Hel u 0 (b0 u x.fst + x.snd) (b0 u z.fst + z.snd))
  rw [H2_de (okU F hu m) le_rfl, ip_c, cU, map_sum, mul_sum]; sg y l; rw [map_smul, ip_de (okU F hu l).sub, Hel_eq (okU F hu m) (okU F hu l), smul_eq_mul]; /-> y : (_ : ℕ) × ℕ;  l : y ∈ IU u  ⊢ cn u (b0 u z.fst + z.snd) * (cn u (b0 u y.fst + y.snd) * rv u 0 (b0 u z.fst + z.snd) (Dt (b0 u y.fst + y.snd))) = cn u (b0 u y.fst + y.snd) * (cn u (b0 u z.fst + z.snd) * rv u 0 (b0 u z.fst + z.snd) (Dt (b0 u y.fst + y.snd))) -/ ring
lemma upper : ∃ ψ, (Sys u).IsState ψ ∧ (Sys u).energy ψ ≤ EU u := by
  have h3 : u < 3 := by omega
  have U := ob_ON F h3
  --> U : ON (no u) (ob u)
  have sup (S) (z : cU u (cn u) S ≠ 0) : (spc S 0 = 5 ∧ spc S 1 = 4) ∧ (∑ x ∈ S, ol u (x/2))%2 = 1-u := by
    rw [cU, Finset.sum_apply] at z; obtain ⟨z, m, e⟩ := exists_ne_zero_of_sum_ne_zero z; simp [de] at e
    --> z✝ : ∑ c ∈ IU u, (cn u (b0 u c.fst + c.snd) • de (Dt (b0 u c.fst + c.snd))) S ≠ 0;  z : (_ : ℕ) × ℕ
    --> m : z ∈ IU u;  e : S = Dt (b0 u z.fst + z.snd) ∧ ¬cn u (b0 u z.fst + z.snd) = 0
    have k := okU F hu m; obtain ⟨-, -, a, b, -⟩ := A_det F u hu _ (mIU m).1 _ (mIU m).2
    --> k : Ok (2 * no u) (b0 u z.fst + z.snd);  a : spn (b0 u z.fst + z.snd) = 4
    --> b : (∑ j ∈ rg 9, ol u (orb (b0 u z.fst + z.snd) j / 2)) % 2 = 1 - u
    have c := spc_card S; rw [e.1, spc_1] at c ⊢; rw [k.card] at c; simp only [k.sum, spn] at a c ⊢; /-> a : ∑ i ∈ rg 9, orb (b0 u z.fst + z.snd) i % 2 = 4;  c : spc (Dt (b0 u z.fst + z.snd)) 0 + ∑ i ∈ rg 9, orb (b0 u z.fst + z.snd) i % 2 = 9  ⊢ (spc (Dt (b0 u z.fst + z.snd)) 0 = 5 ∧ ∑ i ∈ rg 9, orb (b0 u z.fst + z.snd) i % 2 = 4) ∧ (∑ i ∈ rg 9, ol u (orb (b0 u z.fst + z.snd) i / 2)) % 2 = 1 - u -/ omega
  have e : cU u (cn u) = fun S => nu u S*cU u cz S := by
    ext S; simp only [cU, Finset.sum_apply, mul_sum]; sg z m; simp only [Pi.smul_apply, de, smul_eq_mul]; split_ifs with e; swap; /-> S : Finset ℕ;  z : (_ : ℕ) × ℕ;  m : z ∈ IU u;  e : ¬S = Dt (b0 u z.fst + z.snd)  ⊢ cn u (b0 u z.fst + z.snd) * 0 = nu u S * (cz (b0 u z.fst + z.snd) * 0) -/ simp
    --> S : Finset ℕ;  z : (_ : ℕ) × ℕ;  m : z ∈ IU u;  e : S = Dt (b0 u z.fst + z.snd)
    --> ⊢ cn u (b0 u z.fst + z.snd) * 1 = nu u S * (cz (b0 u z.fst + z.snd) * 1)
    rw [e, nu, Dt, prod_image (card_image_iff.1 (by rw [← Dt, (okU F hu m).card, card_range])), cn]; /-> ⊢ (cz (b0 u z.fst + z.snd) * ∏ i ∈ rg 9, 1 / hn (om u (orb (b0 u z.fst + z.snd) i / 2))) * 1 = (∏ x ∈ rg 9, 1 / hn (om u (orb (b0 u z.fst + z.snd) x / 2))) * (cz (b0 u z.fst + z.snd) * 1) -/ ring
  have en := cU_en F hu; have sc : Sec _ := fun S z => (sup S z).1
  --> en : H2 (2 * no u) (2 * no u) (wa u 0) (cU u (cn u)) (cU u (cn u)) < 0;  sc : Sec (cU u (cn u))
  have v := TF_nu u (no u) (cU u cz); rw [← e] at v
  --> v : TF (no u) (ob u) (Am (cU u (cn u))) = TF (no u) (ov u) (Am (cU u cz))
  generalize cU u (cn u) = c at *
  --> c : FV
  --> sup : ∀ (S : Finset ℕ), c S ≠ 0 → (spc S 0 = 5 ∧ spc S 1 = 4) ∧ (∑ x ∈ S, ol u (x / 2)) % 2 = 1 - u
  --> e : c = fun S => nu u S * cU u cz S;  en : H2 (2 * no u) (2 * no u) (wa u 0) c c < 0;  sc : Sec c
  --> v : TF (no u) (ob u) (Am c) = TF (no u) (ov u) (Am (cU u cz))
  have S := TF_sm (no u) (ob_cd u) (Am c)
  --> S : Sm (TF (no u) (ob u) (Am c))
  have al : (Sys u).Allowed (TF (no u) (ob u) (Am c)) := by
    refine ⟨fun i j d e x => ?_, fun j h x => ?_, (hom_iff _).2 fun x => ?_, fun x => ?_⟩
    --> i j : Fin 9;  d : i ≠ j;  e : ↑i < 5 ↔ ↑j < 5;  x : Fin 9 → Space
    --> ⊢ TF (no u) (ob u) (Am c) (x ∘ ⇑(Equiv.swap i j)) = -TF (no u) (ob u) (Am c) x
    · rw [TF_sw]; /-> ⊢ TF (no u) (ob u) (fun t => Am c (t ∘ ⇑(Equiv.swap i j))) x = -TF (no u) (ob u) (Am c) x -/ simp [TF, Am_anti c i j d ((spie i j).2 e)]
    --> j : Fin 9;  h : 5 ≤ ↑j;  x : Fin 9 → Space
    --> ⊢ TF (no u) (ob u) (Am c) x = ∑ i with ↑i < 5, TF (no u) (ob u) (Am c) (x ∘ ⇑(Equiv.swap i j))
    · rw [v]; simp only [TF_sw, ← TF_sum]; sg t m; refine congrArg (·*_) ?_
      --> t : Fin 9 → ℕ;  m : t ∈ TS 9 (no u)
      --> ⊢ Am (cU u cz) t = (fun t => ∑ i with ↑i < 5, Am (cU u cz) (t ∘ ⇑(Equiv.swap i j))) t
      have k (d) : H2 (2*no u) (2*no u) (asy Wsp) d (cU u cz) = 0 := by rw [show asy Wsp = wa u (1+1) by ext; simp [asy, wa, Wk]]; /-> ⊢ H2 (2 * no u) (2 * no u) (wa u (1 + 1)) d (cU u cz) = 0 -/ exact cU_sym F hu one_lt_two d
      have := pure_of (n := no u) (Am_anti (cU u cz)) (fun t m => by have := OO_zero m Wsp_sy k; rw [OO_sp m (Am_anti _)] at this; linarith) j h t m
      --> this : Fj (Am (cU u cz)) j t = 0
      rw [Fj] at this; /-> this : Am (cU u cz) t - ∑ i with ↑i < 5, Am (cU u cz) (t ∘ ⇑(Equiv.swap i j)) = 0 -/ linarith
    --> x : Cf  ⊢ ∑ a, Tn a (Tn a (TF (no u) (ob u) (Am c))) x = -2 * TF (no u) (ob u) (Am c) x
    · rw [v, TF_L2 F h3 (cU_sym F hu two_pos), if_pos hu]
    --> x : Fin 9 → Space
    --> ⊢ TF (no u) (ob u) (Am c) ((fun r => -r) ∘ x) = -(-1) ^ u * TF (no u) (ob u) (Am c) x
    · show TF _ _ _ (-x) = _; simp only [TF, mul_sum]; sg t m; obtain ⟨z, a, b⟩ := Am_z t; rw [b, pro_neg F h3 (mTS.1 m)]
      --> t : Fin 9 → ℕ;  m : t ∈ TS 9 (no u);  z : ℝ;  a : z * z = if Injective (so t) then 1 else 0
      --> b : ∀ (c : FV), Am c t = z * c (St t)
      --> ⊢ z * c (St t) * (((-1) ^ ∑ i, ol u (t i)) * pro (ob u) t x) = -(-1) ^ u * (z * c (St t) * pro (ob u) t x)
      split_ifs at a with i; swap; /-> i : ¬Injective (so t);  a : z * z = 0 -/ simp [mul_self_eq_zero.1 a]
      --> i : Injective (so t);  a : z * z = 1
      by_cases k : c (St t) = 0; /-> k : c (St t) = 0 -/ simp [k]
      --> k : ¬c (St t) = 0
      have := (sup _ k).2; simp only [sum_St i, so_d] at this; rw [neg_one_pow_eq_pow_mod_two, this]; /-> this : (∑ x, ol u (t x)) % 2 = 1 - u  ⊢ z * c (St t) * ((-1) ^ (1 - u) * pro (ob u) t x) = -(-1) ^ u * (z * c (St t) * pro (ob u) t x) -/ interval_cases u <;> simp
  have E2 {p q r s} (a : p < no u) (b : q < no u) (c : r < no u) (d : s < no u) : EI 0 (fun x => ob u p x*ob u r x) (fun x => ob u q x*ob u s x) (ER u r s p q) := by
    have := eri_ok F h3 a b c d; /-> this : EI (u / 2) (fun x => ob u p x * ob u r x) (fun x => ob u q x * ob u s x) (eri u p q r s) -/ rwa [show u/2 = 0 by omega] at this
  have dd (i a x) : Dp i a (TF (no u) (ob u) (Am c)) x = TG (no u) (ob u) (fun p => Dr a (ob u p)) i (Am c) x := by
    have d (p x) := (ob_cd u p).differentiable (by simp) x
    --> d : ∀ (p : ℕ) (x : Space), DifferentiableAt ℝ (ob u p) x
    rw [Dp, (TF_ld (fun l p x => fderiv ℝ (ob u p) x ((Pi.single i (ee a) : Cf) l)) _ fun l p _ => ldF (d p _)).fd (smd S x), Fintype.sum_eq_single i fun l e => by simp [TG, e]]
    --> ⊢ TG (no u) (ob u) (fun p x => (fderiv ℝ (ob u p) x) (Pi.single i (ee a) i)) i (Am c) x = …
    simp [TG, Dr, (d _ _).lineDeriv_eq_fderiv]
  have i0 := U.i0 (Am c) (Am c)
  --> i0 : HI (fun x => TF (no u) (ob u) (Am c) x * TF (no u) (ob u) (Am c) x) (tp (no u) (Am c) (Am c))
  have i1 (i a) := U.i1 i (fun p x q y => hi (((ob_ni F h3 x).d a).mul ((ob_ni F h3 y).d a)).int) (Am c) (Am c)
  --> i1 : ∀ (i : Fin 9) (a : Fin 3), HI (fun x => TG (no u) (ob u) (fun p => Dr a (ob u p)) i (Am c) x * TG (no u) (ob u) (fun q => Dr a (ob u q)) i (Am c) x) (tp (no u) (Am c) (O1 (no u) (fun p q => ∫ (x : Space), Dr a (ob u p) x * Dr a (ob u q) x) i (Am c)))
  have i2 (i) := U.i1 i (fun p x q y => hi ((ob_ni F h3 x).b.mul (ob_ni F h3 y).b.dr).int) (Am c) (Am c)
  --> i2 : ∀ (i : Fin 9), HI (fun x => TG (no u) (ob u) (ob u) i (Am c) x * TG (no u) (ob u) (fun q x => ‖x‖⁻¹ * ob u q x) i (Am c) x) (tp (no u) (Am c) (O1 (no u) (fun p q => ∫ (x : Space), ob u p x * (‖x‖⁻¹ * ob u q x)) i (Am c)))
  have i3 (i) := U.i1 i (fun p x q y => hi ((ob_ni F h3 x).b.mul (ob_ni F h3 y).b).int) (Am c) (Am c)
  --> i3 : ∀ (i : Fin 9), HI (fun x => TG (no u) (ob u) (ob u) i (Am c) x * TG (no u) (ob u) (ob u) i (Am c) x) (tp (no u) (Am c) (O1 (no u) (fun p q => ∫ (x : Space), ob u p x * ob u q x) i (Am c)))
  have i4 (i) : HI (fun x => k1f i (TF (no u) (ob u) (Am c)) x+9.68*TF (no u) (ob u) (Am c) x^2) (tp (no u) (Am c) (O1 (no u) (Numerics.hu u) i (Am c))) := by
    refine ((((HI.sum univ fun a _ => i1 i a).cm 2⁻¹).sub ((i2 i).cm 22)).add ((i3 i).cm 9.68)).cg (fun x => ?_) ?_
    --> x : Cf
    --> ⊢ … = 2⁻¹ * ∑ i_1, TG (no u) (ob u) (fun p => Dr i_1 (ob u p)) i (Am c) x * TG (no u) (ob u) (fun q => Dr i_1 (ob u q)) i (Am c) x - 22 * (TG (no u) (ob u) (ob u) i (Am c) x * TG (no u) (ob u) (fun q x => ‖x‖⁻¹ * ob u q x) i (Am c) x) + 9.68 * (TG (no u) (ob u) (ob u) i (Am c) x * TG (no u) (ob u) (ob u) i (Am c) x)
    · simp only [k1f, dd, TF_TG _ _ i, sq]; congr 3; rw [mul_left_comm]; congr 1; simp only [TG, mul_sum]; /-> ⊢ ∑ i_1 ∈ TS 9 (no u), ‖x i‖⁻¹ * (Am c i_1 * (ob u (i_1 i) (x i) * rst (ob u) i i_1 x)) = ∑ x_1 ∈ TS 9 (no u), Am c x_1 * (‖x i‖⁻¹ * ob u (x_1 i) (x i) * rst (ob u) i x_1 x) -/ sr
    --> ⊢ tp (no u) (Am c) … = 2⁻¹ * ∑ i_1, tp (no u) (Am c) (O1 (no u) (fun p q => ∫ (x : Space), Dr i_1 (ob u p) x * Dr i_1 (ob u q) x) i (Am c)) - 22 * tp (no u) (Am c) (O1 (no u) (fun p q => ∫ (x : Space), ob u p x * (‖x‖⁻¹ * ob u q x)) i (Am c)) + 9.68 * tp (no u) (Am c) (O1 (no u) (fun p q => ∫ (x : Space), ob u p x * ob u q x) i (Am c))
    simp only [Fin.sum_univ_three, tp, O1, mul_sum, ← sum_add_distrib, ← sum_sub_distrib]; sg t m; sg r k
    --> t : Fin 9 → ℕ;  m : t ∈ TS 9 (no u);  r : ℕ;  k : r ∈ rg (no u)  ⊢ (long)
    rw [← ob_qh F h3 (mTS.1 m i) (mr k), qh, QB_c, real_inner_comm, ← (jin _ _).2]; simp only [QB_ap, Tk, Fin.sum_univ_three, mul_left_comm ‖_‖⁻¹]; ring
  refine cutoff S al (by simpa only [sq] using i0.1) (fun i a => by simpa only [sq, dd] using (i1 i a).1) ?_
  --> ⊢ ∫ (x : Fin 9 → Space), kinetic (fun x => 1) (TF (no u) (ob u) (Am c)) x + (Vp x - EU u) * TF (no u) (ob u) (Am c) x ^ 2 < 0
  have I := ((HI.sum univ fun i _ => i4 i).add ((HI.sum univ fun i _ => HI.sum (univ.erase i) fun j m => U.i2 (ne_of_mem_erase m).symm (fun p a q b r c s d => E2 a b c d) (Am c) (Am c)).cm 2⁻¹)).sub (i0.cm (EU u+9*9.68))
  refine (I.cg (fun x => by rw [sub_mul, ← add_sub_assoc, en_split, sum_add_distrib, SJ]; simp only [sum_const, card_univ, Fintype.card_fin, nsmul_eq_mul]; push_cast; ring) rfl).2.trans_lt ?_
  --> ⊢ ∑ i, tp (no u) (Am c) (O1 (no u) (Numerics.hu u) i (Am c)) + 2⁻¹ * ∑ i, ∑ i_1 ∈ univ.erase i, tp (no u) (Am c) (O2 (no u) (ER u) i i_1 (Am c)) - (EU u + 9 * 9.68) * tp (no u) (Am c) (Am c) < 0
  let X : W4 := fun r s p q => if r < no u ∧ s < no u ∧ p < no u ∧ q < no u then WU u r s p q else 0
  have sy : Sy X := fun r s p q => by
    --> r s p q : ℕ  ⊢ X r s p q = X s r q p
    simp only [X]; refine if_ctx_congr (by tauto) (fun ⟨a, b, c, d⟩ => ?_) fun _ => rfl
    --> sup : ∀ (S : Finset ℕ), c✝ S ≠ 0 → (spc S 0 = 5 ∧ spc S 1 = 4) ∧ (∑ x ∈ S, ol u (x / 2)) % 2 = 1 - u
    --> e : c✝ = fun S => nu u S * cU u cz S;  en : H2 (2 * no u) (2 * no u) (wa u 0) c✝ c✝ < 0;  sc : Sec c✝
    --> v : TF (no u) (ob u) (Am c✝) = TF (no u) (ov u) (Am (cU u cz));  S : Sm (TF (no u) (ob u) (Am c✝))
    --> al : (Sys u).Allowed (TF (no u) (ob u) (Am c✝))
    --> dd : ∀ (i : Fin 9) (a : Fin 3) (x : Cf), Dp i a (TF (no u) (ob u) (Am c✝)) x = TG (no u) (ob u) (fun p => Dr a (ob u p)) i (Am c✝) x
    --> i0 : HI (fun x => TF (no u) (ob u) (Am c✝) x * TF (no u) (ob u) (Am c✝) x) (tp (no u) (Am c✝) (Am c✝))
    --> i1 : ∀ (i : Fin 9) (a : Fin 3), HI (fun x => TG (no u) (ob u) (fun p => Dr a (ob u p)) i (Am c✝) x * TG (no u) (ob u) (fun q => Dr a (ob u q)) i (Am c✝) x) (tp (no u) (Am c✝) (O1 (no u) … i (Am c✝)))
    --> i2 : ∀ (i : Fin 9), HI (fun x => TG (no u) (ob u) (ob u) i (Am c✝) x * TG (no u) (ob u) (fun q x => ‖x‖⁻¹ * ob u q x) i (Am c✝) x) (tp (no u) (Am c✝) (O1 (no u) … i (Am c✝)))
    --> i3 : ∀ (i : Fin 9), HI (fun x => TG (no u) (ob u) (ob u) i (Am c✝) x * TG (no u) (ob u) (ob u) i (Am c✝) x) (tp (no u) (Am c✝) (O1 (no u) … i (Am c✝)))
    --> i4 : ∀ (i : Fin 9), HI (fun x => k1f i (TF (no u) (ob u) (Am c✝)) x + 9.68 * TF (no u) (ob u) (Am c✝) x ^ 2) (tp (no u) (Am c✝) (O1 (no u) (Numerics.hu u) i (Am c✝)))
    --> x✝ : s < no u ∧ r < no u ∧ q < no u ∧ p < no u;  a : s < no u;  b : r < no u;  c : q < no u
    --> d : p < no u  ⊢ WU u r s p q = WU u s r q p
    rw [WU, WU, show eri u p q r s = eri u q p s r from (E2 d c b a).2.symm.trans (E2 c d a b).sw.2]; simp only [and_comm]; /-> ⊢ (eri u q p s r + ((if q = s then Numerics.hu u p r else 0) + if p = r then Numerics.hu u q s else 0) / 8 - if p = r ∧ q = s then (EU u + 9 * 9.68) / 36 else 0) = eri u q p s r + ((if p = r then Numerics.hu u q s else 0) + if q = s then Numerics.hu u p r else 0) / 8 - if p = r ∧ q = s then (EU u + 9 * 9.68) / 36 else 0 -/ ring
  have B := B2_Am sc sy (no u) c
  --> B : B2 (no u) X (Am c) (Am c) = kap * (2 * H2 (2 * no u) (2 * no u) (asy X) c c)
  rw [show H2 _ _ (asy X) c c = H2 (2*no u) (2*no u) (wa u 0) c c from S2_cg fun r s _ _ => S2_cg fun p q _ _ => by
    --> r s : ℕ;  x✝³ : r < s;  x✝² : s < 2 * no u;  p q : ℕ;  x✝¹ : p < q;  x✝ : q < 2 * no u
    --> ⊢ asy X r s p q * ((ip (2 * no u)) (a2 p q c)) (a2 r s c) = wa u 0 r s p q * ((ip (2 * no u)) (a2 p q c)) (a2 r s c)
    have : r/2 < no u ∧ s/2 < no u ∧ p/2 < no u ∧ q/2 < no u := by omega
    simp only [asy, X, this, wa, Wk, hu.ne, and_self, if_true, if_false]] at B
  --> B : B2 (no u) X (Am c) (Am c) = kap * (2 * H2 (2 * no u) (2 * no u) (wa u 0) c c)
  have B' : B2 (no u) X (Am c) (Am c) = B2 (no u) (ER u) (Am c) (Am c)+2*B1 (no u) (Numerics.hu u) (Am c) (Am c)-2*(EU u+9*9.68)*tp (no u) (Am c) (Am c) := by
    simp only [B2_OO, B1, tp]; rw [sum_comm (s := univ), mul_sum, mul_sum, ← sum_add_distrib, ← sum_sub_distrib]; sg t m
    --> t : Fin 9 → ℕ;  m : t ∈ TS 9 (no u)
    --> ⊢ Am c t * OO (no u) X (Am c) t = Am c t * OO (no u) (ER u) (Am c) t + 2 * ∑ x, Am c t * O1 (no u) (Numerics.hu u) x (Am c) t - 2 * (EU u + 9 * 9.68) * (Am c t * Am c t)
    rw [show OO (no u) X (Am c) t = OO (no u) (WU u) (Am c) t from SJ_cg fun i j _ => scg fun r a => scg fun s b => by simp [X, mr a, mr b, mTS.1 m]]
    --> ⊢ Am c t * OO (no u) (WU u) (Am c) t = …
    unfold WU ER; rw [OO_sub, OO_add, OO_fold m, OO_id m, ← mul_sum]; /-> ⊢ Am c t * (OO (no u) (fun r s p q => eri u p q r s) (Am c) t + 2 * ∑ i, O1 (no u) (Numerics.hu u) i (Am c) t - 72 * ((EU u + 9 * 9.68) / 36) * Am c t) = Am c t * OO (no u) (fun r s p q => eri u p q r s) (Am c) t + 2 * (Am c t * ∑ i, O1 (no u) (Numerics.hu u) i (Am c) t) - … -/ ring
  simp only [B2, B1, SJ] at B B'; /-> B : ∑ x, ∑ x_1 ∈ univ.erase x, tp (no u) (Am c) (O2 (no u) X x x_1 (Am c)) = …;  B' : ∑ x, ∑ x_1 ∈ univ.erase x, tp (no u) (Am c) (O2 (no u) X x x_1 (Am c)) = ∑ x, ∑ x_1 ∈ univ.erase x, tp (no u) (Am c) (O2 (no u) (ER u) x x_1 (Am c)) + 2 * ∑ i, tp (no u) (Am c) (O1 (no u) (Numerics.hu u) i (Am c)) - … -/ linarith [mul_neg_of_pos_of_neg kap0 en]
lemma both : EL u ≤ (Sys u).groundEnergy ∧ (Sys u).groundEnergy ≤ EU u := by
  obtain ⟨ψ, a, b⟩ := upper F hu
  --> ψ : (Fin 9 → Space) → ℝ;  a : (Sys u).IsState ψ;  b : (Sys u).energy ψ ≤ EU u
  have l : ∀ e ∈ (Sys u).energy '' {ψ | (Sys u).IsState ψ}, EL u ≤ e := by rintro _ ⟨f, h, rfl⟩; /-> f : (Fin 9 → Space) → ℝ;  h : f ∈ {ψ | (Sys u).IsState ψ}  ⊢ EL u ≤ (Sys u).energy f -/ exact lower F hu h
  exact ⟨le_csInf ⟨_, ψ, a, rfl⟩ l, (csInf_le ⟨_, l⟩ ⟨ψ, a, rfl⟩).trans b⟩
omit hu in
lemma final : EL 1-EU 0 ≤ quantity ∧ quantity ≤ EU 1-EL 0 := by
  have a := both F two_pos; have b := both F one_lt_two
  --> a : EL 0 ≤ (Sys 0).groundEnergy ∧ (Sys 0).groundEnergy ≤ EU 0
  --> b : EL 1 ≤ (Sys 1).groundEnergy ∧ (Sys 1).groundEnergy ≤ EU 1
  rw [show Sys 0 = reference by simp [Sys, reference]] at a; rw [show Sys 1 = states by simp [Sys, states]] at b
  --> a : EL 0 ≤ reference.groundEnergy ∧ reference.groundEnergy ≤ EU 0
  --> b : EL 1 ≤ states.groundEnergy ∧ states.groundEnergy ≤ EU 1
  unfold quantity; /-> ⊢ EL 1 - EU 0 ≤ states.groundEnergy - reference.groundEnergy ∧ states.groundEnergy - reference.groundEnergy ≤ EU 1 - EL 0 -/ constructor <;> linarith
end
theorem main : Facts → Claim (17.93841) ∧ ¬Claim (18.80142) := fun F => by
  --> ⊢ Claim 17.93841 ∧ ¬Claim 18.80142
  have a := final F; have b := A_fin F
  --> a : Numerics.EL 1 - Numerics.EU 0 ≤ quantity ∧ quantity ≤ Numerics.EU 1 - Numerics.EL 0
  --> b : 17.93841 ≤ Numerics.EL 1 - Numerics.EU 0 ∧ Numerics.EU 1 - Numerics.EL 0 < 18.80142
  unfold Claim; /-> ⊢ 17.93841 ≤ quantity ∧ ¬18.80142 ≤ quantity -/ constructor <;> linarith [a.1, a.2, b.1, b.2]
```
